# Susceptibility of an Ising chain with long-range couplings: bounds proved in Lean

## Problem

Spins ±1 on the integers have weight exp((19/100) Σ σ(x) σ(y) / |x − y|^(3/2)), summed over the pairs x < y, which is above the critical temperature. The number is the susceptibility: the sum over all x, including x = 0, of the mean of σ(0) σ(x) on the infinite chain.

## Result

The exact value is between 8.022749711574140401463996039475142739232200455 and 8.022749711574140401463996039478679018652811416. The gap is 4.4e-31 of its size.

## The claim in Lean 4

```lean
import Mathlib

namespace Problem

noncomputable section

def chain (n : ℕ) : Finset ℤ := Finset.Icc (-(n : ℤ)) n

/-- A configuration is given by its set `S` of minus spins. -/
def spin (S : Finset ℤ) (x : ℤ) : ℝ := if x ∈ S then -1 else 1

def coupling (r : ℝ) : ℝ := 19 / 100 / (r * Real.sqrt r)

def weight (n : ℕ) (S : Finset ℤ) : ℝ :=
  Real.exp (∑ x ∈ chain n, ∑ y ∈ chain n,
    if x < y then coupling ((y : ℝ) - x) * spin S x * spin S y else 0)

/-- The susceptibility of `chain n` with free ends, which increases with `n`. -/
def susceptibility (n : ℕ) : ℝ :=
  (∑ S ∈ (chain n).powerset, spin S 0 * (∑ x ∈ chain n, spin S x) * weight n S)
    / ∑ S ∈ (chain n).powerset, weight n S

end

end Problem

noncomputable def value : ℝ :=
  ⨆ n : ℕ, Problem.susceptibility n

def Lower (b : ℝ) : Prop := b ≤ value

def Upper (b : ℝ) : Prop := value ≤ b
```

## Numerical facts for the lower bound

The proof assumes some finite numerical facts, as the proposition `Facts`, with their definitions in the namespace `Numerics`. They were checked in ball arithmetic by a generated program, which isn't shown.

## Proof for the lower bound

Comments that start with `-->` or `/->` are Lean's own output: what is new in the first goal and its hypotheses before the next tactic, apart from very long entries. In them, … is a subterm that hasn't changed since that goal or hypothesis was last shown.

```lean
section -- A.Gen

def Facts.caps (F : Facts) := F.1
def Facts.zero (F : Facts) := F.2.1
def Facts.xa (F : Facts) := F.2.2.1
def Facts.cx (F : Facts) := F.2.2.2.1
def Facts.jobs (F : Facts) := F.2.2.2.2.1
def Facts.levels (F : Facts) := F.2.2.2.2.2.1
def Facts.dots (F : Facts) := F.2.2.2.2.2.2.1
def Facts.loc (F : Facts) := F.2.2.2.2.2.2.2.1

-- Left out here: 32 repetitive declarations (groups, cells, tops, …, dirU).
namespace Numerics
lemma ok_iff {p : Prop} [Decidable p] : (if p then 1 else 0) = 1 ↔ p := by simp
macro "open_ok" h:ident : tactic => `(tactic| simp only [ok_iff, wG_ok, wS_ok, wJ_ok, wL_ok, wC_ok, wD_ok, wE_ok, wW_ok, wP_ok, wV_ok, wR_ok, wM_ok, wQ_ok, dot_ok, dots_ok, loc_ok, seg_ok, segs_ok, strip_ok, group_ok, mass_ok, x_ok, y_ok, w_ok, z_ok, cell_ok, f_ok, h_ok, pair_ok, half_ok, part_ok, link_ok, step_ok, leaf_ok, wU_ok, handles_ok, limb_ok, udot_ok, down_ok, vec_ok] at $h:ident)

end Numerics
end

section -- A.Kernel


/-! What the inner loops compute. -/

open Finset
noncomputable section
namespace Numerics

abbrev Tab := ℕ → ℕ
abbrev Ker := ℕ → ℕ → ℕ → ℕ → ℕ

variable {R : Type} [AddCommMonoid R] {o len T M : Tab} {K : Ker} {n p q qc qd qe qf : ℕ}

lemma sum_blocks (f : ℕ → R) (d n : ℕ) : ∑ i ∈ range (d * n), f i = ∑ a ∈ range n, ∑ b ∈ range d, f (d * a + b) := by
  induction n <;> simp [*, mul_add, sum_range_add]

lemma sum_below {f g : ℕ → R} (H : ∀ i < n, f i = g i) : ∑ i ∈ range n, f i = ∑ i ∈ range n, g i := sum_congr rfl (by simpa)

def Ragged (o len : Tab) : Prop := ∀ p, o p = if p = 0 then 0 else o (p - 1) + len (p - 1)

lemma Ragged.succ (H : Ragged o len) (p : ℕ) : o (p + 1) = o p + len p := H _
lemma Ragged.mono (H : Ragged o len) : Monotone o := monotone_nat_of_le_succ (by simp [H.succ])

lemma Ragged.sum (H : Ragged o len) (f : ℕ → R) (a n : ℕ) :
    ∑ i ∈ range (o (a + n) - o a), f i = ∑ p ∈ range n, ∑ k ∈ range (len (a + p)), f (o (a + p) - o a + k) := by
  induction n with
  --> ⊢ ∑ i ∈ range (o (a + 0) - o a), f i = ∑ p ∈ range 0, ∑ k ∈ range (len (a + p)), f (o (a + p) - o a + k)
  | zero => simp
  --> ih : ∑ i ∈ range (o (a + n) - o a), f i = ∑ p ∈ range n, ∑ k ∈ range (len (a + p)), f (o (a + p) - o a + k)
  --> ⊢ ∑ i ∈ range (o (a + (n + 1)) - o a), f i = ∑ p ∈ range (n + 1), …
  | succ n ih => rw [← add_assoc, H.succ, Nat.sub_add_comm (H.mono (by simp)), sum_range_add, ih, sum_range_succ]

lemma sum_chunks (f : ℕ → R) (n : ℕ) : ∑ k ∈ range n, f k = ∑ o ∈ range ((n + 6) / 7), ∑ k ∈ range (min (n - 7 * o) 7), f (7 * o + k) := by
  have e a b (g : ℕ → R) : ∑ k ∈ range (min a b), g k = ∑ k ∈ range b, if k < a then g k else 0 := by rw [← sum_filter]; congr 1; /-> ⊢ range (min a b) = {a_1 ∈ range b | a_1 < a} -/ grind
  nth_rw 1 [show n = min n (7 * ((n + 6) / 7)) by omega]
  --> ⊢ ∑ k ∈ range (min n (7 * ((n + 6) / 7))), f k = …
  simp only [e, sum_blocks, lt_tsub_iff_left]

def Agree (A T : Tab) (n : ℕ) : Prop := ∀ i < n, A i = T i

lemma Agree.rfl : Agree T T n := fun _ _ => _root_.rfl

def DotOk (K : Ker) (T : Tab) (n : ℕ) : Prop := ∀ v z x, ∀ a < 8, ∀ b < 8, ∀ m ≤ 32,
  (∀ o < lN v, let d := dJ (lJ v + o); sN d ≤ 7 ∧ z + sZ d + sN d ≤ n ∧ 32 * (x + sN d) + m * sX d ≤ 32 * NX) →
  K v (32 * z + 4 * a) (32 * x + 4 * b) m = ∑ o ∈ range (lN v), let d := dJ (lJ v + o); ∑ k ∈ range (sN d), ∑ w ∈ range 4,
    wino (T (32 * (z + (sZ d + k)) + 4 * a + w) + XA (32 * x + (m * sX d + 32 * k) + 4 * b + w))

def WinOk (K : Ker) (T : Tab) (n : ℕ) : Prop := ∀ z x t c, z + 64 * c < 64 * n + 64 ∧ c < 256 ∧ x ≤ CK ∧ t ≤ CT →
  K z x t c % 1152921504606846976 = (∑ k ∈ range c, wterm (T (z + 64 * k)) (TC (t + dK (x + k))) (TC (t + dK (x + k) + 1))) % 1152921504606846976

lemma never : ¬18446744073709551615 + 1 = n0 := by simp [n0]

macro "warm" n:ident : tactic => `(tactic| simp only [$n:ident, dotP, winP, never, false_and, if_false, ite_self, Nat.zero_max])

lemma dot_trunk (F : Facts) (e : K = dotF q qc qd qe qf T ∨ K = dotP qc qd T) (s h : ℕ)
    (H : s < KS ∧ h < 2 ∧ cap (3 * s + 2 * h + 1) = qc ∧ cap 0 = qd) : DotOk K T (nIn s h) := by
  obtain ⟨_, -, c1, c2⟩ := F.caps
  --> left✝ : 32 * NX ≤ cap 0;  c1 : ∀ q < 3 * KS + 2, cap q < 2147483648
  --> c2 : ∀ s < KS, ∀ h < 2, size s 7 ≤ cap (3 * s + 4) ∧ 64 * nD s 0 ≤ cap (3 * s + 2) ∧ 32 * nIn s h ≤ cap (3 * s + 2 * h + 1)
  have := c2 s H.1 h H.2.1; have := c1 0 (by simp); have := c1 (3 * s + 2 * h + 1) (by omega)
  --> this✝¹ : size s 7 ≤ cap (3 * s + 4) ∧ 64 * nD s 0 ≤ cap (3 * s + 2) ∧ 32 * nIn s h ≤ cap (3 * s + 2 * h + 1)
  --> this✝ : cap 0 < 2147483648;  this : cap (3 * s + 2 * h + 1) < 2147483648
  intro v z x a _ b _ m _ G
  --> v z x a : ℕ;  a✝² : a < 8;  b : ℕ;  a✝¹ : b < 8;  m : ℕ;  a✝ : m ≤ 32
  --> G : ∀ o < lN v, have d := dJ (lJ v + o); sN d ≤ 7 ∧ z + sZ d + sN d ≤ nIn s h ∧ 32 * (x + sN d) + m * sX d ≤ 32 * NX
  --> ⊢ K v (32 * z + 4 * a) (32 * x + 4 * b) m = ∑ o ∈ range (lN v), have d := dJ (lJ v + o); ∑ k ∈ range (sN d), ∑ w ∈ range 4, wino (T (32 * (z + (sZ d + k)) + 4 * a + w) + XA (32 * x + (m * sX d + 32 * k) + 4 * b + w))
  obtain rfl : K = dotP qc qd T := e.elim (·.trans (by ext; warm dotF)) id
  --> ⊢ dotP qc qd T v (32 * z + 4 * a) (32 * x + 4 * b) m = …
  warm dotF
  refine sum_below fun o ho => ?_
  --> o : ℕ;  ho : o < lN v  ⊢ (long)
  obtain ⟨_, _, _⟩ := G o ho; have := sN.eq_1 (dJ (lJ v + o))
  --> left✝¹ : sN (dJ (lJ v + o)) ≤ 7;  left✝ : z + sZ (dJ (lJ v + o)) + sN (dJ (lJ v + o)) ≤ nIn s h
  --> right✝ : 32 * (x + sN (dJ (lJ v + o))) + m * sX (dJ (lJ v + o)) ≤ 32 * NX
  --> this : sN (dJ (lJ v + o)) = dJ (lJ v + o) % 256  ⊢ (long)
  refine sum_congr (congrArg _ (by omega)) fun k hk => ?_
  --> k : ℕ;  hk : k ∈ range (sN (dJ (lJ v + o)))  ⊢ (long)
  rw [mem_range] at hk
  --> hk : k < sN (dJ (lJ v + o))  ⊢ (long)
  simp (disch := omega) only [Nat.mod_eq_of_lt, if_pos]
  simp only [sum_range_succ, sum_range_zero, wino]; ring_nf

def dotF_ok (F : Facts) (q qc qd qe qf : ℕ) (e : K = dotF q qc qd qe qf T) := dot_trunk F (.inl e)
def dotP_ok (F : Facts) (qc qd : ℕ) (e : K = dotP qc qd T) := dot_trunk (q := 0) (qe := 0) (qf := 0) F (.inr e)

lemma dotM_ok (F : Facts) (e : cap 0 = qd) (o n : ℕ) (T : Tab) (H : o + 32 * n ≤ p ∧ p < 2 ^ 31 ∧ Agree (fun i => M (o + i)) T (32 * n)) :
    DotOk (fun v z => dotM q qd qc M p v (o + z + 3)) T n := by
  have := F.caps.1; have := F.caps.2.2.1 0 (by simp)
  --> this✝ : 32 * NX ≤ cap 0;  this : cap 0 < 2147483648
  obtain ⟨_, _, H⟩ := H
  --> left✝¹ : o + 32 * n ≤ p;  left✝ : p < 2 ^ 31;  H : Agree (fun i => M (o + i)) T (32 * n)
  intro v z x a _ b _ m _ G
  --> v z x a : ℕ;  a✝² : a < 8;  b : ℕ;  a✝¹ : b < 8;  m : ℕ;  a✝ : m ≤ 32
  --> G : ∀ o < lN v, have d := dJ (lJ v + o); sN d ≤ 7 ∧ z + sZ d + sN d ≤ n ∧ 32 * (x + sN d) + m * sX d ≤ 32 * NX
  --> ⊢ … v (32 * z + 4 * a) (32 * x + 4 * b) m = ∑ o ∈ range (lN v), have d := dJ (lJ v + o); ∑ k ∈ range (sN d), ∑ w ∈ range 4, wino (T (32 * (z + (sZ d + k)) + 4 * a + w) + XA (32 * x + (m * sX d + 32 * k) + 4 * b + w))
  warm dotM
  refine sum_below fun o ho => ?_
  --> left✝¹ : o✝ + 32 * n ≤ p;  H : Agree (fun i => M (o✝ + i)) T (32 * n);  ho : o < lN v  ⊢ (long)
  obtain ⟨_, _, _⟩ := G o ho; have := sN.eq_1 (dJ (lJ v + o))
  --> left✝¹ : sN (dJ (lJ v + o)) ≤ 7;  left✝ : z + sZ (dJ (lJ v + o)) + sN (dJ (lJ v + o)) ≤ n
  --> right✝ : 32 * (x + sN (dJ (lJ v + o))) + m * sX (dJ (lJ v + o)) ≤ 32 * NX
  --> this : sN (dJ (lJ v + o)) = dJ (lJ v + o) % 256  ⊢ (long)
  refine sum_congr (congrArg _ (by omega)) fun k hk => ?_
  --> k : ℕ;  hk : k ∈ range (sN (dJ (lJ v + o)))  ⊢ (long)
  rw [mem_range] at hk
  --> hk : k < sN (dJ (lJ v + o))  ⊢ (long)
  have e (y : ℕ) (_ : 3 ≤ y) : (if y > 3 then y else 3) = y := by split <;> omega
  simp (disch := omega) only [Nat.mod_eq_of_lt, if_pos, e, Nat.add_right_comm _ 3, Nat.add_sub_assoc, ← H _]
  simp (disch := omega) only [sum_range_succ, sum_range_zero, wino, ← H _]; ring_nf

lemma split_eq (w f g : ℕ) : «split» w (TS f) (TS g) = wterm w (TC f) (TC g) := by
  have e p : TS p % 4294967296 = TC p % 1073741824 ∧ TS p / 4294967296 = TC p / 1073741824 % 2147483648 := by rw [TS]; /-> ⊢ (TC p % 1073741824 + TC p / 1073741824 % 2147483648 * 4294967296) % 4294967296 = TC p % 1073741824 ∧ (TC p % 1073741824 + TC p / 1073741824 % 2147483648 * 4294967296) / 4294967296 = TC p / 1073741824 % 2147483648 -/ omega
  simp only [«split», wterm, e]; omega

lemma sum_chunks_mod {f g len : Tab} {m : ℕ} (e : p = (n + 6) / 7) (H : ∀ o < p, len o = min (n - 7 * o) 7 ∧
    g o = (∑ k ∈ range (len o), f (7 * o + k)) % m) : (∑ o ∈ range p, g o) % m = (∑ k ∈ range n, f k) % m := by
  rw [sum_chunks f, ← e, sum_below fun o h => (H o h).1 ▸ (H o h).2, ← sum_nat_mod]

lemma sum_nest {f g : Tab} {m : ℕ} (_ : n < 256) (H : ∀ u < n, f u = g u) : (∑ a ∈ range ((n % 256 + 48) * 335 / 16384 % 8),
    let u := 0 % 512 + a % 8 * 49 % 512; (∑ b ∈ range (min (((n - u) % 256 + 6) * 293 / 2048) 7 % 8),
    let v := u % 512 + b % 8 * 7 % 512; (∑ c ∈ range (min (n - v) 7 % 8), f (v % 512 + c % 8 * 1 % 512)) % m) % m) % m = (∑ k ∈ range n, g k) % m := by
  have e : ∀ n < 256, (n + 6) * 293 / 2048 = (n + 6) / 7 ∧ (n + 48) * 335 / 16384 = ((n + 6) / 7 + 6) / 7 := by decide
  have l (x : ℕ) : min x 7 % 8 = min x 7 := by omega
  rw [Nat.mod_eq_of_lt ‹n < _›, (e n ‹_›).2, Nat.mod_eq_of_lt (b := 8) (by omega), ← sum_chunks_mod (f := g) rfl fun _ _ => ⟨rfl, rfl⟩]
  --> ⊢ (∑ a ∈ range (((n + 6) / 7 + 6) / 7), …) % m = (∑ o ∈ range ((n + 6) / 7), (∑ k ∈ range (min (n - 7 * o) 7), g (7 * o + k)) % m) % m
  refine sum_chunks_mod rfl fun a _ => ⟨rfl, congrArg (· % _) ?_⟩
  --> a : ℕ;  x✝ : a < ((n + 6) / 7 + 6) / 7
  --> ⊢ (∑ b ∈ range (min (((n - (0 % 512 + a % 8 * 49 % 512)) % 256 + 6) * 293 / 2048) 7 % 8), let v := (0 % 512 + a % 8 * 49 % 512) % 512 + b % 8 * 7 % 512; …) = ∑ k ∈ range (min ((n + 6) / 7 - 7 * a) 7), (∑ k_1 ∈ range (min (n - 7 * (7 * a + k)) 7), g (7 * (7 * a + k) + k_1)) % m
  have : a < 6 := by omega
  rw [show 0 % 512 + a % 8 * 49 % 512 = 49 * a by interval_cases a <;> rfl, Nat.mod_eq_of_lt (b := 256) (by omega), (e _ (by omega)).1, l]
  --> ⊢ (∑ b ∈ range (min ((n - 49 * a + 6) / 7) 7), let v := 49 * a % 512 + b % 8 * 7 % 512; …) = …
  refine sum_congr (congrArg _ (by omega)) fun b hb => congrArg (· % _) ?_
  --> b : ℕ;  hb : b ∈ range (min ((n + 6) / 7 - 7 * a) 7)
  --> ⊢ ∑ c ∈ range (min (n - (49 * a % 512 + b % 8 * 7 % 512)) 7 % 8), f ((49 * a % 512 + b % 8 * 7 % 512) % 512 + c % 8 * 1 % 512) = ∑ k ∈ range (min (n - 7 * (7 * a + b)) 7), g (7 * (7 * a + b) + k)
  rw [mem_range, lt_min_iff] at hb
  --> hb : b < (n + 6) / 7 - 7 * a ∧ b < 7
  rw [show 49 * a % 512 + b % 8 * 7 % 512 = 7 * (7 * a + b) by simp (disch := omega) only [Nat.mod_eq_of_lt]; ring, l]
  --> ⊢ ∑ c ∈ range (min (n - 7 * (7 * a + b)) 7), f (7 * (7 * a + b) % 512 + c % 8 * 1 % 512) = …
  exact sum_below fun c _ => by simp (disch := omega) only [Nat.mod_eq_of_lt, mul_one, H]

lemma clamp_eq (h : p ≤ n) : (if p < n then p else n) = p := by split <;> omega

lemma win_trunk (F : Facts) (e : K = winF q qc qd T ∨ K = winP q qc T) (s : ℕ) (H : s < KS ∧ cap (3 * s + 2) = qc) : WinOk K T (nD s 0) := by
  have := (F.caps.2.2.2 s H.1 0 two_pos).2.1; have := F.caps.2.2.1 (3 * s + 2) (by omega)
  --> this✝ : 64 * nD s 0 ≤ cap (3 * s + 2);  this : cap (3 * s + 2) < 2147483648
  obtain rfl : K = winP q qc T := e.elim (·.trans (by ext; warm winF)) id
  --> ⊢ WinOk (winP q qc T) T (nD s 0)
  intro z x t c ⟨_, h, _, _⟩
  --> z x t c : ℕ;  left✝¹ : z + 64 * c < 64 * nD s 0 + 64;  h : c < 256;  left✝ : x ≤ CK;  right✝ : t ≤ CT
  --> ⊢ winP q qc T z x t c % 1152921504606846976 = (∑ k ∈ range c, wterm (T (z + 64 * k)) (TC (t + dK (x + k))) (TC (t + dK (x + k) + 1))) % 1152921504606846976
  warm winF
  have := CK.eq_1; have := CT.eq_1
  --> this✝ : CK = 7228233;  this : CT = 57001472  ⊢ (long)
  rw [clamp_eq (p := x) (by omega), clamp_eq (p := t) (by omega)]
  refine Eq.trans (by simp only [«split»]) <| sum_nest (f := fun u => let b := t % 4294967296 + dK (x % 4294967296 + u % 1024) % 65536
    «split» (T ((if z < qc then z else qc) % 4294967296 + u % 1024 * 64 % 4294967296)) (TS b) (TS (b % 4294967296 + 1))) h fun u _ => ?_
  --> u : ℕ;  x✝ : u < c
  --> ⊢ (let b := t % 4294967296 + dK (x % 4294967296 + u % 1024) % 65536; split (T ((if z < qc then z else qc) % 4294967296 + u % 1024 * 64 % 4294967296)) (TS b) (TS (b % 4294967296 + 1))) = wterm (T (z + 64 * u)) (TC (t + dK (x + u))) (TC (t + dK (x + u) + 1))
  have : dK (x + u) < 65536 := by unfold dK; /-> ⊢ (if x + u < eo NG then dword (eg (x + u)) (x + u) 3 else 0) % 65536 < 65536 -/ omega
  simp (disch := omega) only [split_eq, clamp_eq, Nat.mod_eq_of_lt, mul_comm u]

def winF_ok (F : Facts) (q qc qd : ℕ) (e : K = winF q qc qd T) := win_trunk F (.inl e)
def winP_ok (F : Facts) (q qc : ℕ) (e : K = winP q qc T) := win_trunk (qd := 0) F (.inr e)

lemma winM_ok (o n : ℕ) (T : Tab) (H : o + 64 * n ≤ p ∧ p < 2 ^ 31 ∧ Agree (fun i => M (o + i)) T (64 * n)) :
    WinOk (fun z => winM q M p (o + z)) T n := by
  obtain ⟨_, _, H⟩ := H
  --> left✝¹ : o + 64 * n ≤ p;  left✝ : p < 2 ^ 31;  H : Agree (fun i => M (o + i)) T (64 * n)
  intro z x t c ⟨_, h, _, _⟩
  --> z x t c : ℕ;  left✝¹ : z + 64 * c < 64 * n + 64;  h : c < 256;  left✝ : x ≤ CK;  right✝ : t ≤ CT
  --> ⊢ (fun z => winM q M p (o + z)) z x t c % 1152921504606846976 = (∑ k ∈ range c, wterm (T (z + 64 * k)) (TC (t + dK (x + k))) (TC (t + dK (x + k) + 1))) % 1152921504606846976
  warm winM
  have := CK.eq_1; have := CT.eq_1
  --> this✝ : CK = 7228233;  this : CT = 57001472  ⊢ (long)
  rw [clamp_eq (p := x) (by omega), clamp_eq (p := t) (by omega)]
  refine Eq.trans (by simp only [«split»]) <| sum_nest (f := fun u => let b := t % 4294967296 + dK (x % 4294967296 + u % 1024) % 65536; let f := (o + z) % 4294967296 + u % 1024 * 64 % 4294967296
    «split» (if f < p ∨ max f f < p ∨ max f (f / 2) < p then M f else 0) (TS b) (TS (b % 4294967296 + 1))) h fun u _ => ?_
  --> u : ℕ;  x✝ : u < c
  --> ⊢ (let b := t % 4294967296 + dK (x % 4294967296 + u % 1024) % 65536; let f := (o + z) % 4294967296 + u % 1024 * 64 % 4294967296; split (if f < p ∨ max f f < p ∨ max f (f / 2) < p then M f else 0) (TS b) (TS (b % 4294967296 + 1))) = wterm (T (z + 64 * u)) (TC (t + dK (x + u))) (TC (t + dK (x + u) + 1))
  have : dK (x + u) < 65536 := by unfold dK; omega
  simp (disch := omega) only [split_eq, if_pos, Nat.mod_eq_of_lt, mul_comm u, ← H _, add_assoc o]

def Wf (w : ℕ) : Prop := w % 68719476736 ≤ 67108868 ∧ w / 68719476736 ≤ 67108868

def Wfs (T : Tab) (n : ℕ) : Prop := ∀ i < 32 * n, Wf (T i)

def overs (s h : ℕ) (D : Tab) : ℕ := ∑ t ∈ range (nD s h), ∑ i ∈ range 64, above (D (64 * t + i)) (dB (tD s h + t))

lemma above_eq : above n p = gap n 1152921504606846976 - p := by unfold above gap; /-> ⊢ max n (2305843009213693952 - n) - (1152921504606846976 + p) = n - 1152921504606846976 + (1152921504606846976 - n) - p -/ omega

def Dots (s h c : ℕ) (Z D : Tab) : Prop := Wfs Z (nIn s h) ∧ overs s h D = 0 ∧ ∃ C : Tab,
  (∀ i < 8 * nC s h, ∃ K, DotOk K Z (nIn s h) ∧ C i = stC K (tC s h) c i) ∧
  ∀ i < 64 * nD s h, ∃ K A, DotOk K Z (nIn s h) ∧ Agree A C (8 * nC s h) ∧ D i = stD K A (tD s h) c i

def Mixes (s c u : ℕ) (Y W : Tab) : Prop := ∀ i < 64 * nW s 0, ∃ K, WinOk K Y (nD s 0) ∧ W i = stW K (tW s 0) (tD s 0) u c i

def Adds (s c : ℕ) (D D' V : Tab) : Prop :=
  ∀ i < 64 * nW s 1, ∃ A B, Agree A D (64 * nD s 1) ∧ Agree B D' (64 * nD s 1) ∧ V i = stV A B (tW s 1) c i

def Cuts (c B n m : ℕ) (W Z : Tab) : Prop := ∀ i < 32 * m, ∃ A, Agree A W (64 * n) ∧ Z i = stR A B c i

def Run (s c u : ℕ) (H D D' H' : Tab) : Prop := ∃ Y W Z V, Dots s 0 c H Y ∧ Mixes s c u Y W ∧ Cuts c (tR s 1) (nW s 0) (nR s 1) W Z ∧
  Dots s 1 c Z D ∧ Adds s c D D' V ∧ Cuts c (tR (s + 1) 0) (nW s 1) (nR (s + 1) 0) V H'

lemma limb_le (w v i : ℕ) : limb w v i ≤ 67108868 := by unfold limb; /-> ⊢ (if i = 0 then w / 64 % 67108864 + 2 else if i % 2 = 1 then w / 4294967296 % 67108864 + 2 else w / 64 % 67108864 + (w % 64 + (v / 4503599627370496 + 384 - w % 256) % 256) / 64) ≤ 67108868 -/ split_ifs <;> omega

lemma limbs_eq (a b c d i : ℕ) : limbs a b c d i % 68719476736 = limb a c i ∧ limbs a b c d i / 68719476736 = limb b d i := by
  have := limb_le a c i; unfold limbs; /-> this : limb a c i ≤ 67108868  ⊢ (limb a c i + limb b d i * 68719476736) % 68719476736 = limb a c i ∧ (limb a c i + limb b d i * 68719476736) / 68719476736 = limb b d i -/ omega

lemma Cuts.wfs {c B m : ℕ} (H : Cuts c B n m M T) : Wfs T m := fun i hi => by
  --> ⊢ Wf (T i)
  obtain ⟨A, -, e⟩ := H i hi
  --> A : Tab;  e : T i = stR A B c i
  by_cases h : c < fl (dR (B + i / 32)) <;> simp [e, stR, h, Wf, limbs_eq, limb_le]

end Numerics
end
end

section -- A.Window


/-! Long numbers, from overlapping windows of 60 bits. -/

open Finset
noncomputable section
namespace Numerics

variable {x y w f g n a b e : ℕ} {v v' δ ε t : ℝ}

@[simp] lemma pw_eq : pw n = 2 ^ n := by rw [pw]
@[simp] lemma two_eq : two n = 2 ^ n := by rw [two]
@[simp] lemma inv_eq : inv n = (2 ^ n)⁻¹ := by simp [inv]
@[simp] lemma sgn_eq : sgn a b = a - b := by unfold sgn; split <;> simp (disch := omega) [Nat.cast_sub]
lemma gap_eq : (gap a b : ℝ) = |(a : ℝ) - b| := by rcases le_total a b with h | h <;> simp [gap, h, abs_of_nonneg, abs_of_nonpos]

lemma le_scale (x a b : ℕ) : (x : ℝ) * 2 ^ a / 2 ^ b ≤ scale x a b := by
  rw [div_le_iff₀ (by simp), scale]; norm_cast; split_ifs with h h
  --> h : x = 0  ⊢ x * 2 ^ a ≤ 0 * 2 ^ b
  · simp [h]
  --> h✝ : ¬x = 0;  h : b ≤ a  ⊢ x * 2 ^ a ≤ x * pw (a - b) * 2 ^ b
  · simp [mul_assoc, ← pow_add, h]
  --> h✝ : ¬x = 0;  h : ¬b ≤ a  ⊢ x * 2 ^ a ≤ (x / pw (min (b - a) 63) + 1) * 2 ^ b
  nth_grw 1 [pw_eq, Nat.lt_mul_div_succ x (Nat.two_pow_pos (min (b - a) 63)), mul_comm (2 ^ _), mul_assoc, ← pow_add]
  --> ⊢ (x / 2 ^ min (b - a) 63 + 1) * 2 ^ (min (b - a) 63 + a) ≤ (x / 2 ^ min (b - a) 63 + 1) * 2 ^ b
  gcongr <;> omega

lemma div_add_frac (x n : ℕ) (h : 0 < n) : ∃ r : ℝ, 0 ≤ r ∧ r ≤ 1 - 1 / n ∧ (x / n : ℕ) = x / n - r :=
  ⟨(x % n : ℕ) / n, by positivity, by field_simp; /-> ⊢ ↑(x % n) ≤ ↑n - 1 -/ exact le_sub_iff_add_le.2 (mod_cast Nat.mod_lt x h),
    by field_simp; /-> ⊢ ↑(x / n) * ↑n = ↑x - ↑(x % n) -/ exact eq_sub_of_add_eq (mod_cast Nat.div_add_mod' x n)⟩

def dv (w : ℕ) : ℝ := w - 1152921504606846976

lemma level_eq (h : level a b e < 2 ^ 63) : |dv (level a b e) - (a - b) * 2 ^ (13 * e) / 2 ^ 52| ≤ if e < 4 then 1 / 2 else 0 := by
  have k : b < a + 1152921504606846976 ∧ level a b e ≠ 0 ∧ level a b e = move (a + 1152921504606846976 - b) e := by
    simp only [level] at h ⊢; split_ifs at h ⊢ <;> omega
  rw [show (a - b : ℝ) = dv (a + 1152921504606846976 - b) by simp [dv, k.1.le]; ring, k.2.2]
  --> ⊢ |dv (move (a + 1152921504606846976 - b) e) - dv (a + 1152921504606846976 - b) * 2 ^ (13 * e) / 2 ^ 52| ≤ if e < 4 then 1 / 2 else 0
  replace k := k.2.2 ▸ k.2.1
  --> k : move (a + 1152921504606846976 - b) e ≠ 0
  generalize a + 1152921504606846976 - b = x at k ⊢
  --> x : ℕ;  k : move x e ≠ 0
  --> ⊢ |dv (move x e) - dv x * 2 ^ (13 * e) / 2 ^ 52| ≤ if e < 4 then 1 / 2 else 0
  rcases le_or_gt 9 e with h | h
  --> h : 9 ≤ e
  · simp (disch := omega) only [move, if_neg] at k ⊢; simp at k; /-> k : x = 1152921504606846976 ∧ ¬x = 0  ⊢ |dv (if x = 1152921504606846976 then x else 0) - dv x * 2 ^ (13 * e) / 2 ^ 52| ≤ 0 -/ simp [k.1, dv]
  --> h : e < 9
  obtain ⟨r, _, r1, r2⟩ := div_add_frac (x + 2 ^ (51 - 13 * e)) (2 ^ (52 - 13 * e)) (by simp)
  --> r : ℝ;  left✝ : 0 ≤ r;  r1 : r ≤ 1 - 1 / ↑(2 ^ (52 - 13 * e))
  --> r2 : ↑((x + 2 ^ (51 - 13 * e)) / 2 ^ (52 - 13 * e)) = ↑(x + 2 ^ (51 - 13 * e)) / ↑(2 ^ (52 - 13 * e)) - r
  unfold move at k; unfold move dv; rw [abs_le]
  interval_cases e <;> simp (disch := decide) only [if_pos, if_neg] at k ⊢
  --> h✝ : level a b 0 < 2 ^ 63;  h : 0 < 9;  r1 : r ≤ 1 - 1 / ↑(2 ^ (52 - 13 * 0))
  --> r2 : ↑((x + 2 ^ (51 - 13 * 0)) / 2 ^ (52 - 13 * 0)) = ↑(x + 2 ^ (51 - 13 * 0)) / ↑(2 ^ (52 - 13 * 0)) - r
  --> k : (x + 2251799813685248) / 4503599627370496 + 1152921504606846720 ≠ 0
  --> ⊢ -(1 / 2) ≤ ↑((x + 2251799813685248) / 4503599627370496 + 1152921504606846720) - 1152921504606846976 - (↑x - 1152921504606846976) * 2 ^ (13 * 0) / 2 ^ 52 ∧ ↑((x + 2251799813685248) / 4503599627370496 + 1152921504606846720) - 1152921504606846976 - (↑x - 1152921504606846976) * 2 ^ (13 * 0) / 2 ^ 52 ≤ 1 / 2
  iterate 4 norm_num only at r1 r2; rw [Nat.cast_add, r2]; push_cast; constructor <;> linarith
  --> h✝ : level a b 4 < 2 ^ 63;  h : 4 < 9;  r1 : r ≤ 1 - 1 / ↑(2 ^ (52 - 13 * 4))
  --> r2 : ↑((x + 2 ^ (51 - 13 * 4)) / 2 ^ (52 - 13 * 4)) = ↑(x + 2 ^ (51 - 13 * 4)) / ↑(2 ^ (52 - 13 * 4)) - r
  --> k : x ≠ 0
  --> ⊢ -0 ≤ ↑x - 1152921504606846976 - (↑x - 1152921504606846976) * 2 ^ (13 * 4) / 2 ^ 52 ∧ ↑x - 1152921504606846976 - (↑x - 1152921504606846976) * 2 ^ (13 * 4) / 2 ^ 52 ≤ 0
  · constructor <;> linarith
  --> h✝ : level a b 5 < 2 ^ 63;  h : 5 < 9;  r1 : r ≤ 1 - 1 / ↑(2 ^ (52 - 13 * 5))
  --> r2 : ↑((x + 2 ^ (51 - 13 * 5)) / 2 ^ (52 - 13 * 5)) = ↑(x + 2 ^ (51 - 13 * 5)) / ↑(2 ^ (52 - 13 * 5)) - r
  --> k : (x - 1152780767118491648) * 8192 ≠ 0
  --> ⊢ -0 ≤ ↑((x - 1152780767118491648) * 8192) - 1152921504606846976 - (↑x - 1152921504606846976) * 2 ^ (13 * 5) / 2 ^ 52 ∧ ↑((x - 1152780767118491648) * 8192) - 1152921504606846976 - (↑x - 1152921504606846976) * 2 ^ (13 * 5) / 2 ^ 52 ≤ 0
  all_goals rw [Nat.cast_mul, Nat.cast_sub (Nat.lt_of_sub_ne_zero (left_ne_zero_of_mul k)).le]; push_cast; constructor <;> linarith

def Near (x : ℕ) (v δ : ℝ) : Prop := ∃ W : ℤ, W % 2 ^ 60 = x % 2 ^ 60 ∧ |W - v| ≤ δ

lemma near_self (x : ℕ) : Near x x 0 := ⟨x, by simp⟩

lemma Near.add : Near x v δ → Near y v' ε → Near (x + y) (v + v') (δ + ε)
  | ⟨a, _, h⟩, ⟨b, _, k⟩ => ⟨a + b, by omega, by grw [← h, ← k, ← abs_add_le]; /-> ⊢ |↑(a + b) - (v + v')| ≤ |↑a - v + (↑b - v')| -/ simp [sub_add_sub_comm]⟩

lemma Near.sum {f : Tab} {v δ : ℕ → ℝ} (H : ∀ i < n, Near (f i) (v i) (δ i)) :
    Near (∑ i ∈ range n, f i) (∑ i ∈ range n, v i) (∑ i ∈ range n, δ i) := by
  induction n with
  --> H : ∀ i < 0, Near (f i) (v i) (δ i)
  --> ⊢ Near (∑ i ∈ range 0, f i) (∑ i ∈ range 0, v i) (∑ i ∈ range 0, δ i)
  | zero => simpa using near_self 0
  --> ih : (∀ i < n, Near (f i) (v i) (δ i)) → Near (∑ i ∈ range n, f i) (∑ i ∈ range n, v i) (∑ i ∈ range n, δ i)
  --> H : ∀ i < n + 1, Near (f i) (v i) (δ i)
  --> ⊢ Near (∑ i ∈ range (n + 1), f i) (∑ i ∈ range (n + 1), v i) (∑ i ∈ range (n + 1), δ i)
  | succ n ih => simpa only [sum_range_succ] using (ih fun i _ => H i (by omega)).add (H n (by simp))

lemma Near.mono (H : Near x v δ) (h : x % 1152921504606846976 = y % 1152921504606846976) (e : δ + |v - v'| ≤ ε) : Near y v' ε :=
  let ⟨a, _, k⟩ := H; ⟨a, by omega, by grw [← e, ← k, ← abs_sub_le]⟩

lemma Near.mod (H : Near x v δ) : Near (x % 1152921504606846976) v δ := H.mono (by simp) (by simp)

lemma Near.neg : Near x v δ → Near (1152921504606846976 - x % 1152921504606846976) (-v) δ
  | ⟨a, _, h⟩ => ⟨-a, by omega, by rwa [Int.cast_neg, neg_sub_neg, abs_sub_comm]⟩

lemma near_wterm (hw : |dv w| ≤ 2 ^ 58) (hf : f < 2 ^ 60) (hg : g < 2 ^ 60) (q : ℤ) (ht : |f + 2 ^ 60 * g + 2 ^ 120 * q - t| ≤ 1) :
    Near (wterm w f g) (dv w * t / 2 ^ 60 - 1 / 2) (3 / 4) := by
  have : w < 2 ^ 61 := by rify; /-> ⊢ ↑w < 2 ^ 61 -/ linarith [le_of_abs_le hw, dv.eq_1 w]
  have s (x : ℕ) (_ : x < 2 ^ 61) : x = x % 1073741824 + 2 ^ 30 * (x / 1073741824 % 2147483648) := by omega
  have e : wterm w f g = (w * (f + 2 ^ 60 * g) / 2 ^ 60 + (2 ^ 60 - f)) % 2 ^ 60 := by
    conv in w * _ => rw [s w this, s f (by omega), s g (by omega)]
    --> ⊢ wterm w f g = ((w % 1073741824 + 2 ^ 30 * (w / 1073741824 % 2147483648)) * (f % 1073741824 + 2 ^ 30 * (f / 1073741824 % 2147483648) + 2 ^ 60 * (g % 1073741824 + 2 ^ 30 * (g / 1073741824 % 2147483648))) / 2 ^ 60 + (2 ^ 60 - f)) % 2 ^ 60
    rw [wterm, show ∀ a b c d e f, (a + 2 ^ 30 * b) * (c + 2 ^ 30 * d + 2 ^ 60 * (e + 2 ^ 30 * f)) / 2 ^ 60 =
      (a * c + 2 ^ 30 * (a * d + b * c + 2 ^ 30 * (a * e + b * d + 2 ^ 30 * (a * f + b * e + 2 ^ 30 * (b * f))))) / 2 ^ 30 / 2 ^ 30 by
        intros; rw [Nat.div_div_eq_div_mul]; ring_nf, Nat.add_mul_div_left _ _ (by simp), ← add_assoc (_ / _), Nat.add_mul_div_left _ _ (by simp)]
    omega
  refine ⟨(w * (f + 2 ^ 60 * g) / 2 ^ 60 : ℕ) - f + 2 ^ 60 * (q * (w - 2 ^ 60) - g), by omega, ?_⟩
  --> ⊢ |↑(↑(w * (f + 2 ^ 60 * g) / 2 ^ 60) - ↑f + 2 ^ 60 * (q * (↑w - 2 ^ 60) - ↑g)) - (dv w * t / 2 ^ 60 - 1 / 2)| ≤ 3 / 4
  obtain ⟨r, _, r1, r2⟩ := div_add_frac (w * (f + 2 ^ 60 * g)) (2 ^ 60) (by simp)
  --> r : ℝ;  left✝ : 0 ≤ r;  r1 : r ≤ 1 - 1 / ↑(2 ^ 60)
  --> r2 : ↑(w * (f + 2 ^ 60 * g) / 2 ^ 60) = ↑(w * (f + 2 ^ 60 * g)) / ↑(2 ^ 60) - r
  have := abs_le.1 ((abs_mul ..).trans_le (mul_le_mul hw ht (by simp) (by simp)))
  --> this : -(2 ^ 58 * 1) ≤ dv w * (↑f + 2 ^ 60 * ↑g + 2 ^ 120 * ↑q - t) ∧ dv w * (↑f + 2 ^ 60 * ↑g + 2 ^ 120 * ↑q - t) ≤ 2 ^ 58 * 1
  simp only [Int.cast_add, Int.cast_sub, Int.cast_natCast, r2, abs_le, dv] at this ⊢
  --> this : -(2 ^ 58 * 1) ≤ (↑w - 1152921504606846976) * … ∧ (↑w - 1152921504606846976) * … ≤ 2 ^ 58 * 1
  --> ⊢ -(3 / 4) ≤ ↑(w * (f + 2 ^ 60 * g)) / ↑(2 ^ 60) - r - ↑f + ↑(2 ^ 60 * (q * (↑w - 2 ^ 60) - ↑g)) - ((↑w - 1152921504606846976) * t / 2 ^ 60 - 1 / 2) ∧ ↑(w * (f + 2 ^ 60 * g)) / ↑(2 ^ 60) - r - ↑f + ↑(2 ^ 60 * (q * (↑w - 2 ^ 60) - ↑g)) - ((↑w - 1152921504606846976) * t / 2 ^ 60 - 1 / 2) ≤ 3 / 4
  push_cast at r1 ⊢; /-> r1 : r ≤ 1 - 1 / 1152921504606846976  ⊢ -(3 / 4) ≤ ↑w * (↑f + 1152921504606846976 * ↑g) / 1152921504606846976 - r - ↑f + 1152921504606846976 * (↑q * (↑w - 1152921504606846976) - ↑g) - … ∧ ↑w * (↑f + 1152921504606846976 * ↑g) / 1152921504606846976 - r - ↑f + 1152921504606846976 * (↑q * (↑w - 1152921504606846976) - ↑g) - … ≤ 3 / 4 -/ constructor <;> linarith

lemma near_pterm (hw : |dv w| ≤ 2 ^ 58) (a b : ℕ) : Near (pterm w (a + 319) b) (dv w * 2 ^ a * (2 ^ 200 * 2 ^ 59 / 2 ^ b)) (5 / 4) := by
  suffices ∀ a, Near (pterm w a b) (dv w * (2 ^ a / 2 ^ b) / 2 ^ 60 - 1 / 2) (3 / 4) from
    (this (a + (200 + 119))).mono rfl (by simp only [pow_add]; ring_nf; /-> this : ∀ (a : ℕ), Near (pterm w a b) (dv w * (2 ^ a / 2 ^ b) / 2 ^ 60 - 1 / 2) (3 / 4)  ⊢ 3 / 4 + |-1 / 2| ≤ 5 / 4 -/ norm_num)
  intro a
  have l (p : Prop) [Decidable p] e (h : p → e < 60) : (if p then pw e else 0) < 2 ^ 60 := by
    by_cases a : p
    --> a : p
    · rw [if_pos a, pw_eq]; /-> ⊢ 2 ^ e < 2 ^ 60 -/ exact Nat.pow_lt_pow_right one_lt_two (h a)
    --> a : ¬p
    simp [a]
  rw [pterm]
  --> ⊢ Near (wterm w (if b ≤ a ∧ a < b + 60 then pw (a - b) else 0) (if b + 60 ≤ a ∧ a < b + 120 then pw (a - b - 60) else 0)) … (3 / 4)
  refine near_wterm hw (l _ _ (by omega)) (l _ _ (by omega)) (if a < b + 120 then 0 else 2 ^ (a - b - 120)) ?_
  --> ⊢ |↑… + 2 ^ 60 * ↑… + 2 ^ 120 * ↑(if a < b + 120 then 0 else 2 ^ (a - b - 120)) - 2 ^ a / 2 ^ b| ≤ 1
  split_ifs <;> try omega
  --> h✝² : b ≤ a ∧ a < b + 60;  h✝¹ : ¬(b + 60 ≤ a ∧ a < b + 120);  h✝ : a < b + 120
  --> ⊢ |↑(pw (a - b)) + 2 ^ 60 * ↑0 + 2 ^ 120 * ↑0 - 2 ^ a / 2 ^ b| ≤ 1
  all_goals simp (disch := omega) [pow_sub₀ (2 : ℝ) two_ne_zero]; try field_simp
  --> ⊢ |2 ^ a * (1 - 1) / 2 ^ b| ≤ 1
  all_goals first | rw [abs_of_pos (by positivity), div_le_one (by simp)]; exact pow_le_pow_right₀ one_le_two (by omega) | simp

lemma near_tfield (hw : |dv w| ≤ 2 ^ 58) (x v e : ℕ) :
    Near (wterm w (tfield x v e) (tfield x v (e + 60))) (dv w * (tval x v / 2 ^ e) / 2 ^ 60 - 1 / 2) (3 / 4) := by
  obtain ⟨N, hN⟩ : ∃ N, N = ∑ k ∈ range 6, td x v k * 2 ^ (60 * k) := ⟨_, rfl⟩
  have l k : td x v k < 2 ^ 60 := by unfold td td0 td1 td2 td3 td4 td5; split_ifs <;> omega
  have d k : td x v k = N / 2 ^ (60 * k) % 2 ^ 60 := by
    have := l 0; have := l 1; have := l 2; have := l 3; have := l 4; have := l 5
    --> this✝⁴ : td x v 0 < 2 ^ 60;  this✝³ : td x v 1 < 2 ^ 60;  this✝² : td x v 2 < 2 ^ 60
    --> this✝¹ : td x v 3 < 2 ^ 60;  this✝ : td x v 4 < 2 ^ 60;  this : td x v 5 < 2 ^ 60
    simp [sum_range_succ, pow_mul, -Nat.reduceMul] at hN ⊢
    rcases lt_or_ge k 6 with h | h
    · interval_cases k <;> omega
    rw [Nat.div_eq_of_lt (by grw [← h] <;> omega)]; simp (disch := omega) [td, if_neg]
  have f e : tfield x v e = if tneg x v = 0 then N / 2 ^ e % 2 ^ 60 else 2 ^ 60 - 1 - N / 2 ^ e % 2 ^ 60 := by
    have : ∀ r < 60, ∀ N, N % 2 ^ 60 / 2 ^ r + N / 2 ^ 60 % 2 ^ 60 % 2 ^ r * 2 ^ (60 - r) = N / 2 ^ r % 2 ^ 60 := by
      intro r h N
      --> hN : N✝ = ∑ k ∈ range 6, td x v k * 2 ^ (60 * k)
      --> d : ∀ (k : ℕ), td x v k = N✝ / 2 ^ (60 * k) % 2 ^ 60;  r : ℕ;  h : r < 60
      have e := pow_sub_mul_pow 2 h.le
      --> e : 2 ^ (60 - r) * 2 ^ r = 2 ^ 60
      rw [Nat.mod_mod_of_dvd _ (pow_dvd_pow 2 h.le), ← e, Nat.mod_mul_left_div_self, Nat.mod_mul, Nat.div_div_eq_div_mul]; /-> ⊢ N / 2 ^ r % 2 ^ (60 - r) + N / (2 ^ (60 - r) * 2 ^ r) % 2 ^ r * 2 ^ (60 - r) = N / 2 ^ r % 2 ^ (60 - r) + 2 ^ (60 - r) * (N / (2 ^ r * 2 ^ (60 - r)) % 2 ^ r) -/ ring_nf
    simp only [tfield, pw_eq, d, mul_add_one, pow_add, ← Nat.div_div_eq_div_mul, this (e % 60) (by omega)]
    --> ⊢ (if tneg x v = 0 then N / 2 ^ (60 * (e / 60)) / 2 ^ (e % 60) % 2 ^ 60 else 1152921504606846976 - 1 - N / 2 ^ (60 * (e / 60)) / 2 ^ (e % 60) % 2 ^ 60) = …
    simp [Nat.div_div_eq_div_mul, ← pow_add, Nat.div_add_mod]
  obtain ⟨r, _, r1, r2⟩ := div_add_frac N (2 ^ e) (by simp)
  --> r : ℝ;  left✝ : 0 ≤ r;  r1 : r ≤ 1 - 1 / ↑(2 ^ e);  r2 : ↑(N / 2 ^ e) = ↑N / ↑(2 ^ e) - r
  replace r1 := r1.trans (sub_le_self _ (by simp))
  --> r1 : r ≤ 1
  have f0 := f e; have f1 := f (e + 60)
  --> f0 : tfield x v e = if tneg x v = 0 then N / 2 ^ e % 2 ^ 60 else 2 ^ 60 - 1 - N / 2 ^ e % 2 ^ 60
  --> f1 : tfield x v (e + 60) = if tneg x v = 0 then N / 2 ^ (e + 60) % 2 ^ 60 else 2 ^ 60 - 1 - N / 2 ^ (e + 60) % 2 ^ 60
  rw [pow_add, ← Nat.div_div_eq_div_mul] at f1
  --> f1 : tfield x v (e + 60) = if tneg x v = 0 then N / 2 ^ e / 2 ^ 60 % 2 ^ 60 else 2 ^ 60 - 1 - N / 2 ^ e / 2 ^ 60 % 2 ^ 60
  generalize N / 2 ^ e = Q at *
  --> Q : ℕ;  r2 : ↑Q = ↑N / ↑(2 ^ e) - r
  --> f0 : tfield x v e = if tneg x v = 0 then Q % 2 ^ 60 else 2 ^ 60 - 1 - Q % 2 ^ 60
  --> f1 : tfield x v (e + 60) = if tneg x v = 0 then Q / 2 ^ 60 % 2 ^ 60 else 2 ^ 60 - 1 - Q / 2 ^ 60 % 2 ^ 60
  rify at hN
  --> hN : ↑N = ∑ x_1 ∈ range 6, ↑(td x v x_1) * 2 ^ (60 * x_1)
  simp only [tval, two_eq, ← hN]; clear hN
  --> ⊢ Near … (dv w * ((if tneg x v = 0 then 1 else -1) * ↑N / 2 ^ e) / 2 ^ 60 - 1 / 2) (3 / 4)
  have := near_wterm (f := tfield x v e) (g := tfield x v (e + 60)) (t := (if tneg x v = 0 then 1 else -1) * N / 2 ^ e) hw
  --> this : tfield x v e < 2 ^ 60 → tfield x v (e + 60) < 2 ^ 60 → ∀ (q : ℤ), |↑(tfield x v e) + 2 ^ 60 * ↑(tfield x v (e + 60)) + 2 ^ 120 * ↑q - (if tneg x v = 0 then 1 else -1) * ↑N / 2 ^ e| ≤ 1 → Near (wterm w (tfield x v e) (tfield x v (e + 60))) (dv w * ((if tneg x v = 0 then 1 else -1) * ↑N / 2 ^ e) / 2 ^ 60 - 1 / 2) (3 / 4)
  split_ifs at f0 f1 this ⊢
  --> h✝ : tneg x v = 0;  f0 : tfield x v e = Q % 2 ^ 60;  f1 : tfield x v (e + 60) = Q / 2 ^ 60 % 2 ^ 60
  --> this : tfield x v e < 2 ^ 60 → tfield x v (e + 60) < 2 ^ 60 → ∀ (q : ℤ), |… - 1 * ↑N / 2 ^ e| ≤ 1 → Near … (dv w * (1 * ↑N / 2 ^ e) / 2 ^ 60 - 1 / 2) (3 / 4)
  --> ⊢ Near (wterm w (tfield x v e) (tfield x v (e + 60))) (dv w * (1 * ↑N / 2 ^ e) / 2 ^ 60 - 1 / 2) (3 / 4)
  · have e : (tfield x v e + 2 ^ 60 * tfield x v (e + 60) + 2 ^ 120 * (Q / 2 ^ 120) : ℤ) = Q := by omega
    --> ⊢ Near (wterm w (tfield x v e✝) (tfield x v (e✝ + 60))) (dv w * (1 * ↑N / 2 ^ e✝) / 2 ^ 60 - 1 / 2) (3 / 4)
    exact this (by omega) (by omega) (Q / 2 ^ 120) (by rify at e; rw [e, r2]; /-> e : ↑(tfield x v e✝) + 2 ^ 60 * ↑(tfield x v (e✝ + 60)) + 2 ^ 120 * ↑(↑Q / 2 ^ 120) = ↑Q  ⊢ |↑N / ↑(2 ^ e✝) - r - 1 * ↑N / 2 ^ e✝| ≤ 1 -/ simpa [abs_of_nonneg ‹0 ≤ r›])
  --> h✝ : ¬tneg x v = 0;  f0 : tfield x v e = 2 ^ 60 - 1 - Q % 2 ^ 60
  --> f1 : tfield x v (e + 60) = 2 ^ 60 - 1 - Q / 2 ^ 60 % 2 ^ 60
  --> this : tfield x v e < 2 ^ 60 → tfield x v (e + 60) < 2 ^ 60 → ∀ (q : ℤ), |… - -1 * ↑N / 2 ^ e| ≤ 1 → Near … (dv w * (-1 * ↑N / 2 ^ e) / 2 ^ 60 - 1 / 2) (3 / 4)
  --> ⊢ Near (wterm w (tfield x v e) (tfield x v (e + 60))) (dv w * (-1 * ↑N / 2 ^ e) / 2 ^ 60 - 1 / 2) (3 / 4)
  · have e : (tfield x v e + 2 ^ 60 * tfield x v (e + 60) + 2 ^ 120 * ((-1 - Q) / 2 ^ 120) : ℤ) = -1 - Q := by omega
    --> ⊢ Near (wterm w (tfield x v e✝) (tfield x v (e✝ + 60))) (dv w * (-1 * ↑N / 2 ^ e✝) / 2 ^ 60 - 1 / 2) (3 / 4)
    exact this (by omega) (by omega) ((-1 - Q) / 2 ^ 120) (by rify at e; rw [e, r2]; simp [abs_le, neg_div]; /-> e : ↑(tfield x v e✝) + 2 ^ 60 * ↑(tfield x v (e✝ + 60)) + 2 ^ 120 * ↑((-1 - ↑Q) / 2 ^ 120) = -1 - ↑Q  ⊢ -1 ≤ -1 - (↑N / 2 ^ e✝ - r) + ↑N / 2 ^ e✝ ∧ -1 - (↑N / 2 ^ e✝ - r) + ↑N / 2 ^ e✝ ≤ 1 -/ constructor <;> linarith)

lemma cut (w : Tab) (h0 : 0 ≤ δ) (h1 : δ ≤ 126) (hv : |v| / 2 ^ (26 * n) ≤ 32000 / 1024)
    (H : ∀ p, 2 * p < n → Near (w p) (v / 2 ^ (52 * p) + 144115190223339552) δ) :
    |64 * ∑ r ∈ range n, (limb (w (r / 2)) (w (r / 2 - 1)) r - 33554434 : ℝ) * 2 ^ (26 * r) - v| ≤ δ + 32 := by
  rcases n with _ | n
  --> hv : |v| / 2 ^ (26 * 0) ≤ 32000 / 1024
  --> H : ∀ (p : ℕ), 2 * p < 0 → Near (w p) (v / 2 ^ (52 * p) + 144115190223339552) δ
  --> ⊢ |64 * ∑ r ∈ range 0, (↑(limb (w (r / 2)) (w (r / 2 - 1)) r) - 33554434) * 2 ^ (26 * r) - v| ≤ δ + 32
  · simp at hv ⊢; /-> hv : |v| ≤ 32000 / 1024  ⊢ |v| ≤ δ + 32 -/ linarith
  --> hv : |v| / 2 ^ (26 * (n + 1)) ≤ 32000 / 1024
  --> H : ∀ (p : ℕ), 2 * p < n + 1 → Near (w p) (v / 2 ^ (52 * p) + 144115190223339552) δ
  --> ⊢ |64 * ∑ r ∈ range (n + 1), (↑(limb (w (r / 2)) (w (r / 2 - 1)) r) - 33554434) * 2 ^ (26 * r) - v| ≤ δ + 32
  choose! W hW H using H
  --> W : ℕ → ℤ;  hW : ∀ (p : ℕ), 2 * p < n + 1 → W p % 2 ^ 60 = ↑(w p) % 2 ^ 60
  --> H : ∀ (p : ℕ), 2 * p < n + 1 → |↑(W p) - (v / 2 ^ (52 * p) + 144115190223339552)| ≤ δ
  simp only [abs_le] at H
  --> H : ∀ (p : ℕ), 2 * p < n + 1 → -δ ≤ … ∧ ↑(W p) - (v / 2 ^ (52 * p) + 144115190223339552) ≤ δ
  let rem (r : ℕ) := if r = 0 then W 0 / 64 - 2 ^ 51 - 2 ^ 25 else if r % 2 = 1 then W (r / 2) / 2 ^ 32 - 2 ^ 25 else W (r / 2 - 1) / 2 ^ 58
  have a r (hr : r < n + 1) : limb (w (r / 2)) (w (r / 2 - 1)) r - 33554434 = rem r - 2 ^ 26 * rem (r + 1) := by
    have := hW (r / 2) (by omega)
    --> this : W (r / 2) % 2 ^ 60 = ↑(w (r / 2)) % 2 ^ 60
    obtain ⟨p, rfl | rfl⟩ := r.even_or_odd'
    --> p : ℕ;  hr : 2 * p < n + 1;  this : W (2 * p / 2) % 2 ^ 60 = ↑(w (2 * p / 2)) % 2 ^ 60
    --> ⊢ ↑(limb (w (2 * p / 2)) (w (2 * p / 2 - 1)) (2 * p)) - 33554434 = rem (2 * p) - 2 ^ 26 * rem (2 * p + 1)
    on_goal 1 => rcases p with _ | p
    --> hr : 2 * 0 < n + 1;  this : W (2 * 0 / 2) % 2 ^ 60 = ↑(w (2 * 0 / 2)) % 2 ^ 60
    --> ⊢ ↑(limb (w (2 * 0 / 2)) (w (2 * 0 / 2 - 1)) (2 * 0)) - 33554434 = rem (2 * 0) - 2 ^ 26 * rem (2 * 0 + 1)
    all_goals simp [limb, rem, Nat.mul_add_div, add_assoc] at this ⊢
    --> this : W 0 % 1152921504606846976 = ↑(w 0) % 1152921504606846976
    --> ⊢ ↑(w 0) / 64 % 67108864 + 2 - 33554434 = W 0 / 64 - 2251799813685248 - 33554432 - 67108864 * (W 0 / 4294967296 - 33554432)
    omega; swap; /-> hr : 2 * p + 1 < n + 1;  this : W p % 1152921504606846976 = ↑(w p) % 1152921504606846976  ⊢ ↑(w p) / 4294967296 % 67108864 + 2 - 33554434 = W p / 4294967296 - 33554432 - 67108864 * (W p / 288230376151711744) -/ omega
    --> hr : 2 * (p + 1) < n + 1;  this : W (p + 1) % 1152921504606846976 = ↑(w (p + 1)) % 1152921504606846976
    --> ⊢ ↑(w (p + 1)) / 64 % 67108864 + (↑(w (p + 1)) % 64 + ↑(w p / 4503599627370496 + 384 - w (p + 1) % 256) % 256) / 64 - 33554434 = W p / 288230376151711744 - 67108864 * (W (p + 1) / 4294967296 - 33554432)
    have a := H p (by omega); have b := H (p + 1) (by omega); have := hW p (by omega)
    --> a : -δ ≤ ↑(W p) - (v / 2 ^ (52 * p) + 144115190223339552) ∧ ↑(W p) - (v / 2 ^ (52 * p) + 144115190223339552) ≤ δ
    --> b : -δ ≤ ↑(W (p + 1)) - (v / 2 ^ (52 * (p + 1)) + 144115190223339552) ∧ ↑(W (p + 1)) - (v / 2 ^ (52 * (p + 1)) + 144115190223339552) ≤ δ
    --> this : W p % 2 ^ 60 = ↑(w p) % 2 ^ 60
    rw [mul_add_one, pow_add, ← div_div] at b
    --> b : -δ ≤ ↑(W (p + 1)) - (v / 2 ^ (52 * p) / 2 ^ 52 + 144115190223339552) ∧ ↑(W (p + 1)) - (v / 2 ^ (52 * p) / 2 ^ 52 + 144115190223339552) ≤ δ
    have : -128 * 2 ^ 52 ≤ W p - 2 ^ 52 * (W (p + 1) - 2 ^ 57 - 2 ^ 31) ∧ W p - 2 ^ 52 * (W (p + 1) - 2 ^ 57 - 2 ^ 31) < 128 * 2 ^ 52 := by
      rify; /-> ⊢ -128 * 2 ^ 52 ≤ ↑(W p) - 2 ^ 52 * (↑(W (p + 1)) - 2 ^ 57 - 2 ^ 31) ∧ ↑(W p) - 2 ^ 52 * (↑(W (p + 1)) - 2 ^ 57 - 2 ^ 31) < 128 * 2 ^ 52 -/ constructor <;> linarith
    omega
  have b : rem (n + 1) = 0 := by
    have := H (n / 2) (by omega)
    --> this : -δ ≤ ↑(W (n / 2)) - (v / 2 ^ (52 * (n / 2)) + 144115190223339552) ∧ ↑(W (n / 2)) - (v / 2 ^ (52 * (n / 2)) + 144115190223339552) ≤ δ
    rw [← abs_of_pos (by simp : (0 : ℝ) < 2 ^ (26 * (n + 1))), ← abs_div, abs_le] at hv
    --> hv : -(32000 / 1024) ≤ v / 2 ^ (26 * (n + 1)) ∧ v / 2 ^ (26 * (n + 1)) ≤ 32000 / 1024
    obtain ⟨p, rfl | rfl⟩ := n.even_or_odd' <;> simp [rem, Nat.mul_add_div, add_assoc, sub_eq_zero] at this ⊢ <;>
      rw [Int.ediv_eq_iff_of_pos (by simp)] <;> rify <;> ring_nf at hv this <;> constructor <;> linarith
  rw [sum_below (g := fun r => rem r * (2 : ℝ) ^ (26 * r) - rem (r + 1) * 2 ^ (26 * (r + 1))) fun r hr => by
    --> r : ℕ;  hr : r < n + 1  ⊢ … = ↑(rem r) * 2 ^ (26 * r) - ↑(rem (r + 1)) * 2 ^ (26 * (r + 1))
    have := a r hr; rify at this; rw [this]; ring, sum_range_sub' fun r => rem r * (2 : ℝ) ^ (26 * r), b]
  --> ⊢ |64 * (↑(rem 0) * 2 ^ (26 * 0) - ↑0 * 2 ^ (26 * (n + 1))) - v| ≤ δ + 32
  have c : 64 * rem 0 + 144115190223339552 - 32 ≤ W 0 ∧ W 0 ≤ 64 * rem 0 + 144115190223339552 + 32 := by simp [rem]; /-> ⊢ 64 * (W 0 / 64 - 2251799813685248 - 33554432) + 144115190223339552 ≤ W 0 + 32 ∧ W 0 ≤ 64 * (W 0 / 64 - 2251799813685248 - 33554432) + 144115190223339552 + 32 -/ omega
  have := H 0 (by simp)
  --> this : -δ ≤ ↑(W 0) - (v / 2 ^ (52 * 0) + 144115190223339552) ∧ ↑(W 0) - (v / 2 ^ (52 * 0) + 144115190223339552) ≤ δ
  rify at c; simp [abs_le] at this ⊢; /-> c : 64 * ↑(rem 0) + 144115190223339552 - 32 ≤ ↑(W 0) ∧ ↑(W 0) ≤ 64 * ↑(rem 0) + 144115190223339552 + 32;  this : v + 144115190223339552 ≤ ↑(W 0) + δ ∧ ↑(W 0) ≤ δ + (v + 144115190223339552)  ⊢ -32 ≤ 64 * ↑(rem 0) - v + δ ∧ 64 * ↑(rem 0) ≤ δ + 32 + v -/ constructor <;> linarith

def zv (T : Tab) (t b a : ℕ) : ℝ := fld (T (32 * t + 4 * b + a / 2)) a - 33554434

def long (T t : Tab) (i n b a : ℕ) : ℝ := ∑ r ∈ range n, zv T (t (i + r)) b a * 2 ^ (26 * (i + r))

lemma Cuts.long {c B m N i : ℕ} {W Z t : Tab} (C : Cuts c B n m W Z) (ha : a < 8) (hb : b < 8)
    (ok : ∀ r < N, t (i + r) < m ∧ w + r / 2 < n ∧ wR_ok (dR (B + t (i + r))) f w r = 1) :
    (c < f → long Z t i N b a = 0) ∧ (¬c < f → ∀ v δ : ℝ, 0 ≤ δ → δ ≤ 126 → |v| / 2 ^ (26 * (i + N)) ≤ 32000 / 65536 →
    (∀ p, 2 * p < N → Near (W (64 * (w + p) + (8 * b + a))) (64 * v / 2 ^ (26 * (i + 2 * p)) + 144115190223339552) δ) →
    |long Z t i N b a - v| ≤ (δ + 32) / 64 * 2 ^ (26 * i)) := by
  have e r (hr : r < N) : fld (Z (32 * t (i + r) + 4 * b + a / 2)) a =
      if c < f then 33554434 else limb (W (64 * (w + r / 2) + (8 * b + a))) (W (64 * (w + (r / 2 - 1)) + (8 * b + a))) r := by
    obtain ⟨_, _, h⟩ := ok r hr
    --> left✝¹ : t (i + r) < m;  left✝ : w + r / 2 < n;  h : wR_ok (dR (B + t (i + r))) f w r = 1
    open_ok h; generalize t (i + r) = t at *
    --> ok : ∀ r < N, t✝ (i + r) < m ∧ w + r / 2 < n ∧ wR_ok (dR (B + t✝ (i + r))) f w r = 1;  t : ℕ
    --> left✝ : t < m;  h : fl (dR (B + t)) = f ∧ rI (dR (B + t)) = r ∧ rT (dR (B + t)) = w + r / 2
    --> ⊢ fld (Z (32 * t + 4 * b + a / 2)) a = …
    obtain ⟨A, hA, e⟩ := C (32 * t + 4 * b + a / 2) (by omega)
    --> A : Tab;  hA : Agree A W (64 * n)
    --> e : Z (32 * t + 4 * b + a / 2) = stR A B c (32 * t + 4 * b + a / 2)
    simp only [e, stR, show (32 * t + 4 * b + a / 2) / 32 = t by omega, h, fld]
    by_cases h : c < f <;> simp only [h, if_true, if_false, limbs_eq]
    --> h : c < f
    --> ⊢ (if a % 2 = 0 then 2305843146686201858 % 68719476736 else 2305843146686201858 / 68719476736) = 33554434
    · simp
    --> h : ¬c < f  ⊢ (long)
    by_cases h : r % 2 = 0 ∧ r ≠ 0 <;> split <;> simp (disch := omega) only [if_pos, if_neg, hA _, limb]
    --> h : r % 2 = 0 ∧ r ≠ 0;  h✝ : a % 2 = 0  ⊢ (long)
    all_goals grind only
  refine ⟨fun h => sum_eq_zero fun r hr => by simp [zv, e r (mem_range.1 hr), h], fun h v δ h0 h1 hv H => ?_⟩
  --> h : ¬c < f;  v δ : ℝ;  h0 : 0 ≤ δ;  h1 : δ ≤ 126;  hv : |v| / 2 ^ (26 * (i + N)) ≤ 32000 / 65536
  --> H : ∀ (p : ℕ), 2 * p < N → Near (W (64 * (w + p) + (8 * b + a))) (64 * v / 2 ^ (26 * (i + 2 * p)) + 144115190223339552) δ
  --> ⊢ |Numerics.long Z t i N b a - v| ≤ (δ + 32) / 64 * 2 ^ (26 * i)
  grw [← cut (v := 64 * v / 2 ^ (26 * i)) (n := N) (fun p => W (64 * (w + p) + (8 * b + a))) h0 h1
    (by simp [abs_div]; linear_combination 64 * hv) fun p hp => by convert H p hp using 1; /-> p : ℕ;  hp : 2 * p < N  ⊢ 64 * v / 2 ^ (26 * i) / 2 ^ (52 * p) + 144115190223339552 = 64 * v / 2 ^ (26 * (i + 2 * p)) + 144115190223339552 -/ ring,
    Numerics.long, sum_below fun r hr => by rw [zv, e r hr, if_neg h, mul_add 26, pow_add, mul_left_comm], ← mul_sum]
  --> ⊢ |2 ^ (26 * i) * ∑ i ∈ range N, (↑(limb (W (64 * (w + i / 2) + (8 * b + a))) (W (64 * (w + (i / 2 - 1)) + (8 * b + a))) i) - 33554434) * 2 ^ (26 * i) - v| ≤ |64 * ∑ r ∈ range N, (↑(limb (W (64 * (w + r / 2) + (8 * b + a))) (W (64 * (w + (r / 2 - 1)) + (8 * b + a))) r) - 33554434) * 2 ^ (26 * r) - 64 * v / 2 ^ (26 * i)| / 64 * 2 ^ (26 * i)
  push_cast; generalize (∑ _ ∈ range N, _ : ℝ) = S
  --> S : ℝ  ⊢ |2 ^ (26 * i) * S - v| ≤ |64 * S - 64 * v / 2 ^ (26 * i)| / 64 * 2 ^ (26 * i)
  field_simp; simp [abs_div]; field_simp; /-> ⊢ |2 ^ (26 * i) * S - v| ≤ |2 ^ (26 * i) * S - v| -/ rfl

end Numerics
end
end

section -- A.Dot


/-! Inner products of tiles, and what they add up to. -/

open Finset
noncomputable section
namespace Numerics

variable {T Z D : Tab} {s h c t a b e z x g ka al m n : ℕ} (F : Facts)

lemma le_below {f g : ℕ → ℝ} (H : ∀ i < n, f i ≤ g i) : ∑ i ∈ range n, f i ≤ ∑ i ∈ range n, g i := sum_le_sum (by simpa)

lemma abs_below {f g : ℕ → ℝ} (H : ∀ i < n, |f i| ≤ g i) : |∑ i ∈ range n, f i| ≤ ∑ i ∈ range n, g i :=
  (abs_sum_le_sum_abs ..).trans (le_below H)

def xv (t b a : ℕ) : ℝ := xfld t b a - 33554434
def tdot (T : Tab) (a b z x : ℕ) : ℝ := ∑ e ∈ range 8, zv T z a e * xv x b e
def sdot (T : Tab) (a b z x d : ℕ) : ℝ := ∑ k ∈ range (sN d), tdot T a b (z + (sZ d + k)) (x + (sX d + k))
def lev (T : Tab) (a b z x e : ℕ) : ℝ := ∑ p ∈ range (so_len e), sdot T a b z x (dS (so e + p))

lemma wino_add (_ : z % 2 ^ 36 < 2 ^ 27) (_ : x % 2 ^ 36 < 2 ^ 27) :
    wino (z + x) = (z % 68719476736 + x % 68719476736) * (z / 68719476736 + x / 68719476736) := by
  rw [wino]; /-> ⊢ (z + x) % 4294967296 * ((z + x) / 68719476736) = … -/ apply congrArg₂ <;> omega

lemma abs_sum_inj {ι κ : Type} {S : Finset ι} {U : Finset κ} (φ : ι → κ) {f B : κ → ℝ} {g : ι → ℝ}
    (h0 : ∀ x ∈ S, ∀ y ∈ S, φ x = φ y → x = y) (h1 : ∀ x ∈ S, φ x ∈ U ∧ g x = f (φ x))
    (h2 : ∀ u ∈ U, 0 ≤ B u ∧ ((∃ x ∈ S, φ x = u) ∨ |f u| ≤ B u)) : |∑ x ∈ S, g x - ∑ u ∈ U, f u| ≤ ∑ u ∈ U, B u := by
  classical
  grw [sum_congr rfl (h1 · · |>.2), ← sum_image h0, abs_sub_comm, ← sum_sdiff_eq_sub (by grind), abs_sum_le_sum_abs,
    sum_le_sum (g := B) fun u hu => by simp only [mem_sdiff, mem_image] at hu; /-> u : κ;  hu : u ∈ U ∧ ¬∃ a ∈ S, φ a = u  ⊢ |f u| ≤ B u -/ exact (h2 u hu.1).2.resolve_left hu.2]
  --> ⊢ ∑ i ∈ U \ image φ S, B i ≤ ∑ u ∈ U, B u
  exact sum_le_sum_of_subset_of_nonneg sdiff_subset fun u hu _ => (h2 u hu).1

abbrev Mat := ℕ × ℕ → ℕ × ℕ → ℝ
abbrev states (n : ℕ) := range n ×ˢ range 8

def Xm (s n : ℕ) : Mat := fun p q => xlong s p.1 n q.1 (xeat s (cl s q.1) p.1 n) q.2 p.2
def opd (T : Tab) (s h z ka al n a : ℕ) (p : ℕ × ℕ) : ℝ := long T (z + zrel s h ka al n p.1 ·) (ilo s h al n p.1) (icount s h ka al n p.1) a p.2

lemma st_cases (s : ℕ) : st s = 1 ∨ st s = 2 := by unfold st; /-> ⊢ (if s < KS then 2 else 1) = 1 ∨ (if s < KS then 2 else 1) = 2 -/ split <;> simp

include F

lemma tdot_eq (W : Wfs T n) (hz : z < n) (hx : x < NX) (ha : a < 8) (hb : b < 8) : tdot T a b z x =
    ∑ w ∈ range 4, (wino (T (32 * z + 4 * a + w) + XA (32 * x + 4 * b + w)) : ℝ) - ∑ w ∈ range 4, (wino (T (32 * z + 4 * a + w) + 2305843146686201858) : ℝ)
    - XS (8 * x + b) + 4 * wino (2305843146686201858 + 2305843146686201858) := by
  have z w (_ : w < 4) := (W (32 * z + 4 * a + w) (by omega)).1.trans_lt (c := 2 ^ 27) (by simp)
  --> hz : z✝ < n;  z : ∀ w < 4, T (32 * z✝ + 4 * a + w) % 68719476736 < 2 ^ 27
  --> ⊢ tdot T a b z✝ x = ∑ w ∈ range 4, ↑(wino (T (32 * z✝ + 4 * a + w) + XA (32 * x + 4 * b + w))) - ∑ w ∈ range 4, ↑(wino (T (32 * z✝ + 4 * a + w) + 2305843146686201858)) - ↑(XS (8 * x + b)) + …
  have y w (_ : w < 4) := F.xa.1 (32 * x + 4 * b + w) (by omega)
  --> y : ∀ w < 4, XA (32 * x + 4 * b + w) % 68719476736 < 134217728
  rw [XS, show 4 * (8 * x + b) = 32 * x + 4 * b by ring]
  --> ⊢ tdot T a b z✝ x = … - ↑(∑ w ∈ range 4, wino (2305843146686201858 + XA (32 * x + 4 * b + w))) + …
  have o : 2305843146686201858 % 2 ^ 36 < 2 ^ 27 := by simp
  rw [sum_below fun w h => congrArg (Nat.cast (R := ℝ)) (wino_add (z w h) (y w h)), sum_below fun w h => congrArg (Nat.cast (R := ℝ)) (wino_add (z w h) o),
    sum_below fun w h => wino_add o (y w h), wino_add o o]
  simp [tdot, sum_range_succ, zv, xv, xfld, fld]; ring

lemma xjob_eq (h : sN e ≤ 7) (hx : x + 8 * sN e < 8 * NX + 8) : xjob e x = ∑ k ∈ range (sN e), XS (x + 8 * k) := by
  have : PX x < 2 ^ 63 := by rw [PX]; /-> ⊢ (if x < 8 then 0 else (PX (x - 8) + XS (x - 8)) % 9223372036854775808) < 2 ^ 63 -/ split <;> omega
  suffices ∀ n ≤ sN e, PX (x + 8 * n) = (PX x + ∑ k ∈ range n, XS (x + 8 * k)) % 2 ^ 63 ∧ ∑ k ∈ range n, XS (x + 8 * k) ≤ n * 2 ^ 57 by
    --> this : ∀ n ≤ sN e, PX (x + 8 * n) = (PX x + ∑ k ∈ range n, XS (x + 8 * k)) % 2 ^ 63 ∧ ∑ k ∈ range n, XS (x + 8 * k) ≤ n * 2 ^ 57
    have := this _ le_rfl; rw [xjob]; /-> this : PX (x + 8 * sN e) = (PX x + ∑ k ∈ range (sN e), XS (x + 8 * k)) % 2 ^ 63 ∧ ∑ k ∈ range (sN e), XS (x + 8 * k) ≤ sN e * 2 ^ 57  ⊢ (PX (x + 8 * sN e) + 9223372036854775808 - PX x) % 9223372036854775808 = ∑ k ∈ range (sN e), XS (x + 8 * k) -/ omega
  intro n hn
  --> n : ℕ;  hn : n ≤ sN e
  induction n with
  --> hn : 0 ≤ sN e
  --> ⊢ PX (x + 8 * 0) = (PX x + ∑ k ∈ range 0, XS (x + 8 * k)) % 2 ^ 63 ∧ ∑ k ∈ range 0, XS (x + 8 * k) ≤ 0 * 2 ^ 57
  | zero => simp; /-> ⊢ PX x = PX x % 9223372036854775808 -/ omega
  | succ n ih =>
    --> ih : n ≤ sN e → PX (x + 8 * n) = (PX x + ∑ k ∈ range n, XS (x + 8 * k)) % 2 ^ 63 ∧ ∑ k ∈ range n, XS (x + 8 * k) ≤ n * 2 ^ 57
    --> hn : n + 1 ≤ sN e
    --> ⊢ PX (x + 8 * (n + 1)) = (PX x + ∑ k ∈ range (n + 1), XS (x + 8 * k)) % 2 ^ 63 ∧ ∑ k ∈ range (n + 1), XS (x + 8 * k) ≤ (n + 1) * 2 ^ 57
    have := F.xa.2 (x + 8 * n) (by omega)
    --> this : XS (x + 8 * n) < 144115188075855872
    rw [PX, if_neg (by omega), sum_range_succ, show x + 8 * (n + 1) - 8 = x + 8 * n by omega]; /-> ⊢ (PX (x + 8 * n) + XS (x + 8 * n)) % 9223372036854775808 = (PX x + (∑ x_1 ∈ range n, XS (x + 8 * x_1) + XS (x + 8 * n))) % 2 ^ 63 ∧ ∑ x_1 ∈ range n, XS (x + 8 * x_1) + XS (x + 8 * n) ≤ (n + 1) * 2 ^ 57 -/ omega

lemma lev_eq (he : e < lo NG) : lev T a b z x e = ∑ o ∈ range (lN (dL e)), sdot T a b z x (dJ (lJ (dL e) + o)) := by
  obtain ⟨l, h, -⟩ := F.levels e he
  --> l : wL_ok (dL e) e = 1;  h : so (e + 1) ≤ NSEG
  open_ok l
  --> l : lN (dL e) = jo (so (e + 1)) - jo (so e) ∧ lJ (dL e) = jo (so e)
  rw [Ragged.succ so.eq_1] at l h
  --> h : so e + so_len e ≤ NSEG;  l : lN (dL e) = jo (so e + so_len e) - jo (so e) ∧ lJ (dL e) = jo (so e)
  rw [l.1, l.2, Ragged.sum jo.eq_1]
  --> ⊢ lev T a b z x e = ∑ p ∈ range (so_len e), ∑ k ∈ range (jo_len (so e + p)), sdot T a b z x (dJ (jo (so e) + (jo (so e + p) - jo (so e) + k)))
  refine sum_below fun p _ => ?_
  --> p : ℕ;  x✝ : p < so_len e  ⊢ sdot T a b z x (dS (so e + p)) = …
  rw [sdot, sum_chunks, ← jo_len]
  --> ⊢ ∑ o ∈ range (jo_len (so e + p)), ∑ k ∈ range (min (sN (dS (so e + p)) - 7 * o) 7), tdot T a b (z + (sZ (dS (so e + p)) + (7 * o + k))) (x + (sX (dS (so e + p)) + (7 * o + k))) = …
  refine sum_below fun o ho => ?_
  --> o : ℕ;  ho : o < jo_len (so e + p)
  --> ⊢ … = sdot T a b z x (dJ (jo (so e) + (jo (so e + p) - jo (so e) + o)))
  have := F.jobs _ (by omega) o ho
  --> this : wJ_ok (dJ (jo (so e + p) + o)) (dS (so e + p)) o = 1
  open_ok this
  --> this : sN (dJ (jo (so e + p) + o)) = min (sN (dS (so e + p)) - 7 * o) 7 ∧ sX (dJ (jo (so e + p) + o)) = sX (dS (so e + p)) + 7 * o ∧ sZ (dJ (jo (so e + p) + o)) = sZ (dS (so e + p)) + 7 * o
  simp [sdot, ← add_assoc, Ragged.mono jo.eq_1 (Nat.le_add_right ..), this]

variable (hs : s < NS)
include hs

lemma Dots.bound (H : Dots s h c Z D) (hh : h < 2) (ht : t < nD s h) (he : e < 64) :
    |dv (D (64 * t + e))| ≤ dB (tD s h + t) ∧ |dv (D (64 * t + e))| ≤ 2 ^ 58 := by
  have := sum_eq_zero_iff.1 (sum_eq_zero_iff.1 H.2.1 t (mem_range.2 ht)) e (mem_range.2 he)
  --> this : above (D (64 * t + e)) (dB (tD s h + t)) = 0
  rw [above_eq, Nat.sub_eq_zero_iff_le, ← Nat.cast_le (α := ℝ), gap_eq] at this
  --> this : |↑(D (64 * t + e)) - ↑1152921504606846976| ≤ ↑(dB (tD s h + t))
  have d := F.dots s hs h hh t ht
  --> d : dots_ok s h (tD s h + t) = 1
  open_ok d
  exact ⟨this, this.trans (mod_cast d.1)⟩

lemma Dots.word {f : ℕ} (H : Dots s h c Z D) (hh : h < 2) (ht : t < nD s h) (ha : a < 8) (hb : b < 8)
    (ok : wD_ok (dD (tD s h + t)) f e z m n = 1) (ex : eX (dE (tD s h + t)) = x) : let w := dv (D (64 * t + (8 * b + a)))
    (c < f → w = 0) ∧ (¬c < f → |w - ∑ r ∈ range n, lev Z a b z x (e + r) * 2 ^ (13 * (m + 2 * r)) / 2 ^ 52| ≤ (min n ((5 - m) / 2) : ℕ) / 2) := by
  have B := abs_le.1 (H.bound (e := 8 * b + a) F hs hh ht (by omega)).2
  --> B : -2 ^ 58 ≤ dv (D (64 * t + (8 * b + a))) ∧ dv (D (64 * t + (8 * b + a))) ≤ 2 ^ 58
  replace B : 0 < D (64 * t + (8 * b + a)) ∧ D (64 * t + (8 * b + a)) < 2 ^ 61 := by rw [dv] at B; rify; /-> B : -2 ^ 58 ≤ ↑(D (64 * t + (8 * b + a))) - 1152921504606846976 ∧ ↑(D (64 * t + (8 * b + a))) - 1152921504606846976 ≤ 2 ^ 58  ⊢ 0 < ↑(D (64 * t + (8 * b + a))) ∧ ↑(D (64 * t + (8 * b + a))) < 2 ^ 61 -/ constructor <;> linarith
  obtain ⟨_, B⟩ := B
  --> left✝ : 0 < D (64 * t + (8 * b + a));  B : D (64 * t + (8 * b + a)) < 2 ^ 61
  obtain ⟨W, -, C, hC, H⟩ := H
  --> W : Wfs Z (nIn s h);  C : Tab
  --> hC : ∀ i < 8 * nC s h, ∃ K, DotOk K Z (nIn s h) ∧ C i = stC K (tC s h) c i
  --> H : ∀ i < 64 * nD s h, ∃ K A, DotOk K Z (nIn s h) ∧ Agree A C (8 * nC s h) ∧ D i = stD K A (tD s h) c i
  obtain ⟨K, A, hK, hA, H⟩ := H (64 * t + (8 * b + a)) (by omega)
  --> K : Ker;  A : Tab;  hK : DotOk K Z (nIn s h);  hA : Agree A C (8 * nC s h)
  --> H : D (64 * t + (8 * b + a)) = stD K A (tD s h) c (64 * t + (8 * b + a))
  have d := F.dots s hs h hh t ht
  --> d : dots_ok s h (tD s h + t) = 1
  open_ok d; open_ok ok
  --> ok : fl (dD (tD s h + t)) = f ∧ cE (dD (tD s h + t)) = e ∧ cZ (dD (tD s h + t)) = z ∧ cS (dD (tD s h + t)) = m ∧ cN (dD (tD s h + t)) = n
  have := cN.eq_1 (dD (tD s h + t))
  --> this : cN (dD (tD s h + t)) = dD (tD s h + t) / 144115188075855872 % 8
  generalize hi : 64 * t + (8 * b + a) = i at *
  --> i : ℕ;  hi : 64 * t + (8 * b + a) = i;  left✝ : 0 < D i;  B : D i < 2 ^ 61
  --> H : D i = stD K A (tD s h) c i  ⊢ let w := dv (D i); …
  simp only [stD, show i / 64 = t ∧ i % 8 = a ∧ i / 8 % 8 = b by omega, ok, ex] at H d
  --> H : D i = if c < f then 1152921504606846976 else 1152921504606846976 + ∑ x_1 ∈ range n, level (K (dL (e + x_1)) (32 * z + 4 * a) (32 * x + 4 * b) 32 + 1152921504606846976) (A (8 * (eC (dE (tD s h + t)) + x_1) + a) + CX (8 * (eI (dE (tD s h + t)) + x_1) + b)) (m + 2 * x_1) - 1152921504606846976 * n
  refine ⟨fun h => by simp [H, h, dv], fun hc => ?_⟩
  --> hc : ¬c < f  ⊢ |dv (D i) - …| ≤ ↑(min n ((5 - m) / 2)) / 2
  rw [if_neg hc] at H
  --> H : D i = 1152921504606846976 + ∑ x_1 ∈ range n, level (K (dL (e + x_1)) (32 * z + 4 * a) (32 * x + 4 * b) 32 + 1152921504606846976) (A (8 * (eC (dE (tD s h + t)) + x_1) + a) + CX (8 * (eI (dE (tD s h + t)) + x_1) + b)) (m + 2 * x_1) - 1152921504606846976 * n
  have l (f : Tab) (_ : 1152921504606846976 + ∑ r ∈ range n, f r - 1152921504606846976 * n < 2 ^ 61) r (h : r < n) : f r < 2 ^ 63 := by
    have := single_le_sum_of_canonicallyOrdered (f := f) (mem_range.2 h); /-> this : f r ≤ ∑ j ∈ range n, f j -/ omega
  rw [dv, H, Nat.cast_sub (by omega), ← card_range (min ..), show range (min ..) = {r ∈ range n | m + 2 * r < 4} by ext; simp; /-> ⊢ a✝ < n → (a✝ < (5 - m) / 2 ↔ m + 2 * a✝ < 4) -/ omega,
    div_eq_mul_one_div, ← nsmul_eq_mul (α := ℝ), ← sum_const (1 / 2 : ℝ), sum_filter]
  --> ⊢ |↑(1152921504606846976 + ∑ x_1 ∈ range n, level (K (dL (e + x_1)) (32 * z + 4 * a) (32 * x + 4 * b) 32 + 1152921504606846976) (A (8 * (eC (dE (tD s h + t)) + x_1) + a) + CX (8 * (eI (dE (tD s h + t)) + x_1) + b)) (m + 2 * x_1)) - ↑(1152921504606846976 * n) - 1152921504606846976 - …| ≤ ∑ a ∈ range n, if m + 2 * a < 4 then 1 / 2 else 0
  refine le_of_eq_of_le (congrArg _ ?_) (abs_below fun r hr => level_eq (l _ (B.trans_eq' H) r hr))
  --> ⊢ … = ∑ i ∈ range n, (dv (level (K (dL (e + i)) (32 * z + 4 * a) (32 * x + 4 * b) 32 + 1152921504606846976) (A (8 * (eC (dE (tD s h + t)) + i) + a) + CX (8 * (eI (dE (tD s h + t)) + i) + b)) (m + 2 * i)) - (↑(K (dL (e + i)) (32 * z + 4 * a) (32 * x + 4 * b) 32 + 1152921504606846976) - ↑(A (8 * (eC (dE (tD s h + t)) + i) + a) + CX (8 * (eI (dE (tD s h + t)) + i) + b))) * 2 ^ (13 * (m + 2 * i)) / 2 ^ 52)
  simp [dv, mul_comm (n : ℝ), add_sub_assoc (1152921504606846976 : ℝ)]
  --> ⊢ … = ∑ x_1 ∈ range n, (↑(K (dL (e + x_1)) (32 * z + 4 * a) (32 * x + 4 * b) 32) + 1152921504606846976 - (↑(A (8 * (eC (dE (tD s h + t)) + x_1) + a)) + ↑(CX (8 * (eI (dE (tD s h + t)) + x_1) + b)))) * 2 ^ (13 * (m + 2 * x_1)) / 2 ^ 52
  refine sum_below fun r hr => ?_
  --> r : ℕ;  hr : r < n
  --> ⊢ … = (↑(K (dL (e + r)) (32 * z + 4 * a) (32 * x + 4 * b) 32) + 1152921504606846976 - (↑(A (8 * (eC (dE (tD s h + t)) + r) + a)) + ↑(CX (8 * (eI (dE (tD s h + t)) + r) + b)))) * 2 ^ (13 * (m + 2 * r)) / 2 ^ 52
  obtain ⟨he, _, _, _, _, d⟩ := d.2 r hr
  --> he : e + r < lo NG;  left✝³ : eC (dE (tD s h + t)) + r < nC s h
  --> left✝² : eI (dE (tD s h + t)) + r < xc NG;  left✝¹ : z + sZ (dM (e + r)) ≤ nIn s h
  --> left✝ : x + sX (dM (e + r)) ≤ NX
  --> d : (fl (dC (tC s h + (eC (dE (tD s h + t)) + r))) = f ∧ cE (dC (tC s h + (eC (dE (tD s h + t)) + r))) = e + r ∧ cZ (dC (tC s h + (eC (dE (tD s h + t)) + r))) = z) ∧ fl (dX (eI (dE (tD s h + t)) + r)) = 0 ∧ cE (dX (eI (dE (tD s h + t)) + r)) = e + r ∧ cZ (dX (eI (dE (tD s h + t)) + r)) = x
  obtain ⟨J, hJ, hC⟩ := hC (8 * (eC (dE (tD s h + t)) + r) + a) (by omega)
  --> J : Ker;  hJ : DotOk J Z (nIn s h)
  --> hC : C (8 * (eC (dE (tD s h + t)) + r) + a) = stC J (tC s h) c (8 * (eC (dE (tD s h + t)) + r) + a)
  have l := (F.levels _ he).2.2
  --> l : ∀ o < lN (dL (e + r)), within (dJ (lJ (dL (e + r)) + o)) (dM (e + r)) = 1
  have p := F.cx (8 * (eI (dE (tD s h + t)) + r) + b) (by omega)
  --> p : 0 < CX (8 * (eI (dE (tD s h + t)) + r) + b)
  have := F.caps.2.1
  --> this : 7 ≤ NX
  simp only [within, ok_iff] at l; clear H B ok hi
  --> H : ∀ i < 64 * nD s h, ∃ K A, DotOk K Z (nIn s h) ∧ Agree A C (8 * nC s h) ∧ D i = stD K A (tD s h) c i
  --> l : ∀ o < lN (dL (e + r)), sX (dJ (lJ (dL (e + r)) + o)) + sN (dJ (lJ (dL (e + r)) + o)) ≤ sX (dM (e + r)) ∧ sZ (dJ (lJ (dL (e + r)) + o)) + sN (dJ (lJ (dL (e + r)) + o)) ≤ sZ (dM (e + r)) ∧ sN (dJ (lJ (dL (e + r)) + o)) ≤ 7
  have q y (_ : y < 8) x : (8 * x + y) / 8 = x ∧ (8 * x + y) % 8 = y := by omega
  specialize hK (dL (e + r)) z x a ha b hb 32 le_rfl fun o ho => by have := l o ho; dsimp only; omega
  --> hK : K (dL (e + r)) (32 * z + 4 * a) (32 * x + 4 * b) 32 = ∑ o ∈ range (lN (dL (e + r))), have d := dJ (lJ (dL (e + r)) + o); ∑ k ∈ range (sN d), ∑ w ∈ range 4, wino (Z (32 * (z + (sZ d + k)) + 4 * a + w) + XA (32 * x + (32 * sX d + 32 * k) + 4 * b + w))
  specialize hJ (dL (e + r)) z 0 a ha 0 (by simp) 0 (by simp) fun o ho => by have := l o ho; dsimp only; omega
  --> hJ : J (dL (e + r)) (32 * z + 4 * a) (32 * 0 + 4 * 0) 0 = ∑ o ∈ range (lN (dL (e + r))), have d := dJ (lJ (dL (e + r)) + o); ∑ k ∈ range (sN d), ∑ w ∈ range 4, wino (Z (32 * (z + (sZ d + k)) + 4 * a + w) + XA (32 * 0 + (0 * sX d + 32 * k) + 4 * 0 + w))
  simp only [mul_zero, zero_mul, add_zero, zero_add] at hJ
  --> hJ : J (dL (e + r)) (32 * z + 4 * a) 0 0 = ∑ x ∈ range (lN (dL (e + r))), ∑ x_1 ∈ range (sN (dJ (lJ (dL (e + r)) + x))), ∑ x_2 ∈ range 4, wino (Z (32 * (z + (sZ (dJ (lJ (dL (e + r)) + x)) + x_1)) + 4 * a + x_2) + XA (32 * x_1 + x_2))
  simp (disch := omega) only [hK, hA _, hC, stC, CX, q a ha, q b hb, d, if_neg hc, hJ] at p ⊢
  --> p : 0 < 1152921504606846976 + ∑ x_1 ∈ range (lN (dL (e + r))), xjob (dJ (lJ (dL (e + r)) + x_1)) (8 * (x + sX (dJ (lJ (dL (e + r)) + x_1))) + b) - C0 (e + r)
  --> ⊢ (long)
  rw [Nat.cast_sub (by omega), C0, lev_eq F he]
  congr 2; push_cast
  rw [show ∀ a b c d e : ℝ, a + b - (c + (b + d - e)) = a - c - d + e by intros; /-> a✝ b✝ c✝ d✝ e✝ : ℝ  ⊢ a✝ + b✝ - (c✝ + (b✝ + d✝ - e✝)) = a✝ - c✝ - d✝ + e✝ -/ ring]
  simp only [← sum_sub_distrib (s := range (lN _)), ← sum_add_distrib]
  refine sum_below fun o ho => ?_
  --> o : ℕ;  ho : o < lN (dL (e + r))  ⊢ (long)
  specialize l o ho
  --> l : sX (dJ (lJ (dL (e + r)) + o)) + sN (dJ (lJ (dL (e + r)) + o)) ≤ sX (dM (e + r)) ∧ sZ (dJ (lJ (dL (e + r)) + o)) + sN (dJ (lJ (dL (e + r)) + o)) ≤ sZ (dM (e + r)) ∧ sN (dJ (lJ (dL (e + r)) + o)) ≤ 7
  --> ⊢ (long)
  rw [xjob_eq F l.2.2 (by omega), ← nsmul_eq_mul, ← congrArg (· • _) (card_range _), ← sum_const]
  simp only [Nat.cast_sum, ← sum_sub_distrib (s := range (sN _)), ← sum_add_distrib]
  refine sum_below fun k hk => ?_
  --> k : ℕ;  hk : k < sN (dJ (lJ (dL (e + r)) + o))  ⊢ (long)
  rw [tdot_eq F W (by omega) (by omega) ha hb]
  simp (disch := omega) only [sum_range_succ, sum_range_zero, F.zero (32 * k + _)]; ring_nf

lemma x_at (ha : al < nr s) (hm : m < dm s) (hx : x < nc s) (he : e < (xeat s (cl s x) al m + 23) / 26) :
    odd s x al m = 0 ∧ (x < rext (row s al m) ∧ e < 4) ∧ ∀ b < 8,
    ∑ a ∈ range 8, |xv (xbase s x + xrel s (cl s x) al m e) b a| ≤ 2 ^ mx (xeat s (cl s x) al m) e / 2 ^ (26 * e) := by
  have h := F.cells s hs al ha m hm x hx
  --> h : cell_ok s al m x = 1
  open_ok h
  obtain ⟨h0, _, h1, h⟩ := h.1.resolve_left (by omega)
  --> h0 : odd s x al m = 0;  left✝ : xeat s (cl s x) al m ≤ 104;  h1 : x < rext (row s al m)
  --> h : ∀ j < (xeat s (cl s x) al m + 23) / 26, ∀ b < 8, ∑ a ∈ range 8, gap (xfld (xbase s x + xrel s (cl s x) al m j) b a) 33554434 ≤ pw (mx (xeat s (cl s x) al m) j - 26 * j)
  refine ⟨h0, by omega, fun b hb => ?_⟩
  --> b : ℕ;  hb : b < 8
  have := h e he b hb
  --> this : ∑ a ∈ range 8, gap (xfld (xbase s x + xrel s (cl s x) al m e) b a) 33554434 ≤ pw (mx (xeat s (cl s x) al m) e - 26 * e)
  rify [gap_eq, pw_eq] at this
  --> this : ∑ x_1 ∈ range 8, |↑(xfld … b x_1) - 33554434| ≤ 2 ^ …
  rwa [pow_sub₀ _ two_ne_zero (by rw [mx]; omega)] at this

lemma strip (ok : strip_ok g s h ka al n = 1) (hn : n < dm s) (hx : x < nc s) (hk : cl s x = xka h ka al) (ha : a < 8) (hb : b < 8) (W : Wfs T t)
    (hz : ∀ be < nr s, ∀ i < icount s h ka al n be, z + zrel s h ka al n be (ilo s h al n be + i) < t) :
    |∑ r ∈ range (nl g), ∑ j ∈ range 4, sdot T a b z (xbase s x) (dS (seg g h n r j)) * 2 ^ (26 * (llo g + r)) -
      ∑ p ∈ states (nr s), opd T s h z ka al n a p * Xm s n p (x, b)| ≤ dropped g s h ka al n * 2 ^ unit s h al n := by
  have e1 be : ∑ e ∈ range 8, opd T s h z ka al n a (be, e) * Xm s n (be, e) (x, b) =
      ∑ j ∈ range ((xeat s (cl s x) be n + 23) / 26), ∑ i ∈ range (icount s h ka al n be),
      tdot T a b (z + zrel s h ka al n be (ilo s h al n be + i)) (xbase s x + xrel s (cl s x) be n j) * 2 ^ (26 * (ilo s h al n be + i + j)) := by
    simp only [opd, long, Xm, xlong, tdot, mul_sum, sum_mul, sum_comm (s := range 8)]
    congr! 3; simp [xv]; ring
  have e2 : dropped g s h ka al n = ∑ be ∈ range (nr s), lost g s h ka al n be (xeat s (cl s x) be n) := by
    rw [dropped]; refine sum_below fun be hb => ?_
    --> be : ℕ;  hb : be < nr s
    --> ⊢ (if xe (gi s 0 (xka h ka al) 0 n + be * dm s) = 0 then 0 else lost g s h ka al n be (xe (gi s 0 (xka h ka al) 0 n + be * dm s))) = …
    rw [show xe _ = xeat s (cl s x) be n by simp [xeat, hb, hn, gi, gm, hk]; /-> ⊢ xe (gb (2 * s) + xka h ka al * ga s 0 * dm s + n + be * dm s) = xe (gb (2 * s) + (xka h ka al * ga s 0 + be) * dm s + n) -/ ring_nf]
    --> ⊢ (if xeat s (cl s x) be n = 0 then 0 else …) = lost g s h ka al n be (xeat s (cl s x) be n)
    simp +contextual [lost]
  simp only [sum_product, e1, e2, lost, sdot, Nat.cast_sum, sum_mul]
  simp only [sum_sigma']
  open_ok ok; simp only [held, ok_iff, ← hk] at ok
  refine abs_sum_inj (fun ⟨r, j, k⟩ => let be := a1 s (cl s x) (a0 h al) n k; ⟨be, j, llo g + r - j - ilo s h al n be⟩) ?_ ?_ ?_ <;>
    simp only [Sigma.forall, Sigma.exists, mem_sigma, mem_range, Sigma.mk.injEq, heq_eq_eq, and_imp]
  --> ⊢ ∀ (a a_1 b : ℕ), a < nl g → a_1 < 4 → b < sN (dS (seg g h n a a_1)) → ∀ (a_5 a_6 b_1 : ℕ), a_5 < nl g → a_6 < 4 → b_1 < sN (dS (seg g h n a_5 a_6)) → a1 s (cl s x) (a0 h al) n b = a1 s (cl s x) (a0 h al) n b_1 → a_1 = a_6 → llo g + a - a_1 - ilo s h al n (a1 s (cl s x) (a0 h al) n b) = llo g + a_5 - a_6 - ilo s h al n (a1 s (cl s x) (a0 h al) n b_1) → a = a_5 ∧ a_1 = a_6 ∧ b = b_1
  · rintro r j k hr hj hk r' _ k' hr' - hk' e rfl
    --> r j k : ℕ;  hr : r < nl g;  hj : j < 4;  hk : k < sN (dS (seg g h n r j));  r' k' : ℕ
    --> hr' : r' < nl g;  e : a1 s (cl s x) (a0 h al) n k = a1 s (cl s x) (a0 h al) n k'
    --> hk' : k' < sN (dS (seg g h n r' j))
    --> ⊢ llo g + r - j - ilo s h al n (a1 s (cl s x) (a0 h al) n k) = llo g + r' - j - ilo s h al n (a1 s (cl s x) (a0 h al) n k') → r = r' ∧ j = j ∧ k = k'
    have a := (ok r hr j hj).1 k hk; have b := (ok r' hr' j hj).1 k' hk'
    --> ha : a✝ < 8;  hb : b✝ < 8
    --> e1 : ∀ (be : ℕ), ∑ e ∈ range 8, opd T s h z ka al n a✝ (be, e) * Xm s n (be, e) (x, b✝) = ∑ j ∈ …, ∑ i ∈ range (icount s h ka al n be), tdot T a✝ b✝ … … * …
    obtain rfl : k = k' := by rcases st_cases s with h | h <;> simpa [a1, h] using e
    --> ⊢ … = llo g + r' - j - ilo s h al n (a1 s (cl s x) (a0 h al) n k) → r = r' ∧ j = j ∧ k = k
    omega
  · intro r j k hr hj hk
    --> r j k : ℕ;  hr : r < nl g;  hj : j < 4;  hk : k < sN (dS (seg g h n r j))  ⊢ (long)
    obtain ⟨_, _, _, e⟩ := (ok r hr j hj).1 k hk
    --> left✝² : 26 * j + 2 < xeat s (cl s x) (a1 s (cl s x) (a0 h al) n k) n;  left✝¹ : j ≤ llo g + r
    --> left✝ : ilo s h al n (a1 s (cl s x) (a0 h al) n k) ≤ llo g + r - j ∧ llo g + r - j < ilo s h al n (a1 s (cl s x) (a0 h al) n k) + icount s h ka al n (a1 s (cl s x) (a0 h al) n k)
    --> e : sZ (dS (seg g h n r j)) + k = zrel s h ka al n (a1 s (cl s x) (a0 h al) n k) (llo g + r - j) ∧ sX (dS (seg g h n r j)) + k = xrel s (cl s x) (a1 s (cl s x) (a0 h al) n k) n j
    --> ⊢ (long)
    exact ⟨⟨by_contra fun h => by simp_all only [xeat, false_and, if_false, Nat.not_lt_zero], by omega⟩,
      by simp (disch := omega) only [e, Nat.add_sub_cancel', Nat.sub_add_cancel]⟩
  refine fun be j i hbe hj hi => ⟨by positivity, ?_⟩
  --> be j i : ℕ;  hbe : be < nr s;  hj : j < (xeat s (cl s x) be n + 23) / 26
  --> hi : i < icount s h ka al n be  ⊢ (long)
  obtain ⟨x0, _, x1⟩ := x_at F hs hbe hn hx hj
  --> x0 : odd s x be n = 0;  left✝ : x < rext (row s be n) ∧ j < 4
  --> x1 : ∀ b < 8, ∑ a ∈ range 8, |xv (xbase s x + xrel s (cl s x) be n j) b a| ≤ 2 ^ mx (xeat s (cl s x) be n) j / 2 ^ (26 * j)
  --> ⊢ (long)
  split_ifs with hu
  --> hu : (be - a0 h al) / st s < used g h n (ilo s h al n be + i + j) j
  --> ⊢ (∃ a a_1 b, (a < nl g ∧ a_1 < 4 ∧ b < sN (dS (seg g h n a a_1))) ∧ a1 s (cl s x) (a0 h al) n b = be ∧ a_1 = j ∧ llo g + a - a_1 - ilo s h al n (a1 s (cl s x) (a0 h al) n b) = i) ∨ |tdot T a b (z + zrel s h ka al n be (ilo s h al n be + i)) (xbase s x + xrel s (cl s x) be n j) * 2 ^ (26 * (ilo s h al n be + i + j))| ≤ ↑0 * 2 ^ unit s h al n
  · have : a0 h al ≤ be := by unfold icount lcount at hi; unfold a0; /-> hi : i < if h = 0 then if al ≤ be then 10 - l0 (inb s) al be else 0 else zn (gi s 0 ka be n)  ⊢ (if h = 0 then al else 0) ≤ be -/ split_ifs at hi ⊢ <;> omega
    have : a1 s (cl s x) (a0 h al) n ((be - a0 h al) / st s) = be := by
      rcases st_cases s with h | h <;> simp only [a1, odd, cl, h] at x0 ⊢ <;> omega
    rw [used] at hu; split_ifs at hu
    --> h✝ : llo g ≤ ilo s h al n be + i + j ∧ ilo s h al n be + i + j < llo g + nl g
    --> hu : (be - a0 h al) / st s < sN (dS (seg g h n (ilo s h al n be + i + j - llo g) j))
    exacts [.inl ⟨_, j, _, ⟨by omega, by omega, hu⟩, by rw [this]; omega⟩, by simp at hu]
  --> hu : ¬(be - a0 h al) / st s < used g h n (ilo s h al n be + i + j) j  ⊢ (long)
  right
  --> ⊢ |tdot T a b (z + zrel s h ka al n be (ilo s h al n be + i)) (xbase s x + xrel s (cl s x) be n j) * 2 ^ (26 * (ilo s h al n be + i + j))| ≤ ↑(scale 33554434 (26 * (ilo s h al n be + i) + mx (xeat s (cl s x) be n) j) (unit s h al n)) * 2 ^ unit s h al n
  have w e (_ : e < 8) : |zv T (z + zrel s h ka al n be (ilo s h al n be + i)) a e| ≤ 33554434 := by
    have := hz be hbe i hi
    --> this : z + zrel s h ka al n be (ilo s h al n be + i) < t
    have f w (h : Wf w) : fld w e ≤ 33554434 + 33554434 := by rw [fld]; split; exacts [h.1, h.2]
    simp [zv, abs_le]; /-> ⊢ ↑(fld (T (32 * (z + zrel s h ka al n be (ilo s h al n be + i)) + 4 * a + e / 2)) e) ≤ 33554434 + 33554434 -/ exact mod_cast f _ (W _ (by omega))
  grw [← le_scale, abs_mul, tdot, abs_below fun e he => by grw [abs_mul, w e he], ← mul_sum, x1 b hb]
  --> ⊢ 33554434 * (2 ^ mx (xeat s (cl s x) be n) j / 2 ^ (26 * j)) * |…| ≤ ↑33554434 * 2 ^ … / 2 ^ unit s h al n * 2 ^ unit s h al n
  apply le_of_eq; simp; /-> ⊢ … * … = 33554434 * … -/ field

lemma group (hh : h < 2) (h1 : ka < kb_len s) (h2 : al < ga s h) (h3 : m < gm s h) (hx : x < nc s) (hk : cl s x = xka h ka al)
    (ha : a < 8) (hb : b < 8) (W : Wfs T t) (hg : g = gi s h ka al m)
    (hz : ∀ n < dm s, ∀ be < nr s, ∀ i < icount s h ka al n be, z + zrel s h ka al n be (ilo s h al n be + i) < t) :
    |∑ r ∈ range (nl g), ∑ q ∈ range (np g), lev T a b z (xbase s x) (lo g + (r * np g + q)) * 2 ^ (26 * (llo g + r)) -
      ∑ n ∈ range (gm s (1 - h)), ∑ p ∈ states (nr s), opd T s h z ka al (m + n) a p * Xm s (m + n) p (x, b)| ≤
    ∑ n ∈ range (gm s (1 - h)), (dropped g s h ka al (m + n) : ℝ) * 2 ^ unit s h al (m + n) := by
  have G := F.groups s hs h hh ka h1 al h2 m h3
  --> G : group_ok s h ka al m = 1
  simp only [group_ok, ok_iff, ← hg, lo_len] at G
  --> G : wG_ok (dG g) s h ka al m = 1 ∧ 0 < np g ∧ (∀ r < nl g * np g, so_len (lo g + r) = 4 * gm s (1 - h)) ∧ ∀ n < gm s (1 - h), strip_ok g s h ka al (m + n) = 1
  obtain ⟨-, p, l, G⟩ := G
  --> p : 0 < np g;  l : ∀ r < nl g * np g, so_len (lo g + r) = 4 * gm s (1 - h)
  --> G : ∀ n < gm s (1 - h), strip_ok g s h ka al (m + n) = 1
  have e n (hn : n < gm s (1 - h)) : m + n < dm s ∧ h * (m + n) * 4 = 4 * n := by interval_cases h <;> simp [gm] at hn h3 <;> omega
  refine le_of_eq_of_le ?_ (abs_below fun n hn => strip F hs (G n hn) (e n hn).1 hx hk ha hb W (hz _ (e n hn).1))
  --> ⊢ … = |∑ i ∈ range (gm s (1 - h)), (∑ r ∈ range (nl g), ∑ j ∈ range 4, sdot T a b z (xbase s x) (dS (seg g h (m + i) r j)) * 2 ^ (26 * (llo g + r)) - ∑ p ∈ states (nr s), opd T s h z ka al (m + i) a p * Xm s (m + i) p (x, b))|
  rw [sum_sub_distrib, sum_comm (t := range (nl g))]
  --> ⊢ … = |∑ y ∈ range (nl g), ∑ x_1 ∈ range (gm s (1 - h)), ∑ j ∈ range 4, sdot T a b z (xbase s x) (dS (seg g h (m + x_1) y j)) * 2 ^ (26 * (llo g + y)) - ∑ x_1 ∈ range (gm s (1 - h)), ∑ p ∈ states (nr s), opd T s h z ka al (m + x_1) a p * Xm s (m + x_1) p (x, b)|
  congr! 3 with r hr
  --> r : ℕ;  hr : r ∈ range (nl g)
  --> ⊢ … = ∑ x_1 ∈ range (gm s (1 - h)), ∑ j ∈ range 4, sdot T a b z (xbase s x) (dS (seg g h (m + x_1) r j)) * 2 ^ (26 * (llo g + r))
  rw [mem_range] at hr
  --> hr : r < nl g
  simp only [← sum_mul]; congr 1
  --> ⊢ ∑ i ∈ range (np g), lev T a b z (xbase s x) (lo g + (r * np g + i)) = ∑ i ∈ range (gm s (1 - h)), ∑ i_1 ∈ range 4, sdot T a b z (xbase s x) (dS (seg g h (m + i) r i_1))
  rw [sum_below fun q hq => by rw [lev, l _ (by nlinarith only [hr, hq]), sum_blocks]]
  --> ⊢ ∑ i ∈ range (np g), ∑ a_1 ∈ range (gm s (1 - h)), ∑ b_1 ∈ range 4, sdot T a b z (xbase s x) (dS (so (lo g + (r * np g + i)) + (4 * a_1 + b_1))) = …
  simp only [sum_comm (s := range (np g))]
  --> ⊢ ∑ x_1 ∈ range (gm s (1 - h)), ∑ y ∈ range 4, ∑ x_2 ∈ range (np g), sdot T a b z (xbase s x) (dS (so (lo g + (r * np g + x_2)) + (4 * x_1 + y))) = …
  refine sum_below fun n hn => sum_below fun j hj => ?_
  --> n : ℕ;  hn : n < gm s (1 - h);  j : ℕ;  hj : j < 4
  --> ⊢ ∑ x_1 ∈ range (np g), sdot T a b z (xbase s x) (dS (so (lo g + (r * np g + x_1)) + (4 * n + j))) = sdot T a b z (xbase s x) (dS (seg g h (m + n) r j))
  specialize G n hn; open_ok G
  rw [seg, ← (e n hn).2]
  --> ⊢ ∑ x_1 ∈ range (np g), sdot T a b z (xbase s x) (dS (so (lo g + (r * np g + x_1)) + (h * (m + n) * 4 + j))) = sdot T a b z (xbase s x) (dS (so (lo g + (r * np g + (m + n) % np g)) + (h * (m + n) * 4 + j)))
  exact sum_eq_single_of_mem _ (mem_range.2 (Nat.mod_lt _ p)) fun q hq h => by simp [sdot, ((G r hr j hj).2 q (mem_range.1 hq)).resolve_left h]

end Numerics
end
end

section -- A.Fock


/-! The operators `exp(c) exp(a A†) g^N exp(b A)` on Fock space, and their truncations to at most `N` quanta in each of `k` modes. -/

open Finset Filter Topology
open Real (exp)
noncomputable section
namespace IS

def sf (n : ℕ) : ℝ := √n.factorial
def low (x : ℝ) (i n : ℕ) : ℝ := n.choose i * sf i / sf n * x ^ (n - i)
def nor (x g y : ℝ) (n m : ℕ) : ℝ := ∑ i ∈ range (min n m + 1), low x i n * g ^ i * low y i m

variable {x g y x' g' y' : ℝ} {i n m N k : ℕ}

lemma sf_pos (n : ℕ) : 0 < sf n := by unfold sf; /-> ⊢ 0 < √↑n.factorial -/ positivity
lemma sf_succ : sf (n + 1) = √(n + 1) * sf n := by simp [sf, Nat.factorial]
lemma low_eq_zero (h : n < i) : low x i n = 0 := by simp [low, Nat.choose_eq_zero_of_lt h]
@[simp] lemma low_self : low x n n = 1 := by simp [low, (sf_pos n).ne']

lemma nor_eq (h : min n m < N) : nor x g y n m = ∑ i ∈ range N, low x i n * g ^ i * low y i m :=
  sum_subset (range_mono h) fun i _ hi => by rcases (by grind : n < i ∨ m < i) with h | h <;> simp [low_eq_zero h]

lemma nor_comm (x g y : ℝ) (n m : ℕ) : nor x g y n m = nor y g x m n := sum_congr (by rw [min_comm]) fun _ _ => by ring

lemma low_succ : low x i (n + 1) = (x * low x i n + √i * low x (i - 1) n) / √(n + 1) := by
  have := sf_pos n
  --> this : 0 < sf n
  rcases i with _ | i
  --> ⊢ low x 0 (n + 1) = (x * low x 0 n + √↑0 * low x (0 - 1) n) / √(↑n + 1)
  · simp [low, sf_succ]; /-> ⊢ sf 0 / (√(↑n + 1) * sf n) * x ^ (n + 1) = x * (sf 0 / sf n * x ^ n) / √(↑n + 1) -/ field
  --> ⊢ low x (i + 1) (n + 1) = (x * low x (i + 1) n + √↑(i + 1) * low x (i + 1 - 1) n) / √(↑n + 1)
  have h1 : n.choose (i + 1) * x ^ (n - i) = n.choose (i + 1) * x ^ (n - (i + 1) + 1) := by
    rcases lt_or_ge n (i + 1) with h | h
    --> h : n < i + 1
    · simp [Nat.choose_eq_zero_of_lt h]
    --> h : i + 1 ≤ n
    · congr 2; /-> ⊢ n - i = n - (i + 1) + 1 -/ omega
  simp [low, sf_succ, Nat.choose_succ_succ]
  --> ⊢ (↑(n.choose i) + ↑(n.choose (i + 1))) * (√(↑i + 1) * sf i) / (√(↑n + 1) * sf n) * x ^ (n - i) = (x * (↑(n.choose (i + 1)) * (√(↑i + 1) * sf i) / sf n * x ^ (n - (i + 1))) + √(↑i + 1) * (↑(n.choose i) * sf i / sf n * x ^ (n - i))) / √(↑n + 1)
  linear_combination √(i + 1) * sf i / √(n + 1) / sf n * h1

lemma nor_succ : nor x g y (n + 1) m = (x * nor x g y n m + g * (√m * nor x g y n (m - 1))) / √(n + 1) := by
  have h1 (i : ℕ) : √(i + 1) * low y (i + 1) m = √m * low y i (m - 1) := by
    rcases m with _ | m
    --> ⊢ √(↑i + 1) * low y (i + 1) 0 = √↑0 * low y i (0 - 1)
    · simp [low]
    --> ⊢ √(↑i + 1) * low y (i + 1) (m + 1) = √↑(m + 1) * low y i (m + 1 - 1)
    have h2 : ((m : ℝ) + 1) * m.choose i = (m + 1).choose (i + 1) * (i + 1) := by exact_mod_cast Nat.add_one_mul_choose_eq m i
    have := sf_pos m
    --> this : 0 < sf m
    simp [low, sf_succ]; field_simp
    --> ⊢ √(↑i + 1) ^ 2 * ↑((m + 1).choose (i + 1)) * sf i * y ^ (m - i) = sf i * √(↑m + 1) ^ 2 * y ^ (m - i) * ↑(m.choose i)
    rw [Real.sq_sqrt (by positivity), Real.sq_sqrt (by positivity)]
    --> ⊢ (↑i + 1) * ↑((m + 1).choose (i + 1)) * sf i * y ^ (m - i) = sf i * (↑m + 1) * y ^ (m - i) * ↑(m.choose i)
    linear_combination -(sf i * y ^ (m - i)) * h2
  rw [nor_eq (N := n + 2) (by omega), nor_eq (N := n + 2) (by omega), nor_eq (N := n + 1) (by omega)]
  --> ⊢ ∑ i ∈ range (n + 2), low x i (n + 1) * g ^ i * low y i m = (x * ∑ i ∈ range (n + 2), low x i n * g ^ i * low y i m + g * (√↑m * ∑ i ∈ range (n + 1), low x i n * g ^ i * low y i (m - 1))) / √(↑n + 1)
  simp only [low_succ, div_mul_eq_mul_div, ← sum_div, add_mul, sum_add_distrib, mul_sum, mul_assoc]
  --> ⊢ (∑ x_1 ∈ range (n + 2), x * (low x x_1 n * (g ^ x_1 * low y x_1 m)) + ∑ x_1 ∈ range (n + 2), √↑x_1 * (low x (x_1 - 1) n * (g ^ x_1 * low y x_1 m))) / √(↑n + 1) = (∑ i ∈ range (n + 2), x * (low x i n * (g ^ i * low y i m)) + ∑ i ∈ range (n + 1), g * (√↑m * (low x i n * (g ^ i * low y i (m - 1))))) / √(↑n + 1)
  congr 2
  --> ⊢ ∑ x_1 ∈ range (n + 2), √↑x_1 * (low x (x_1 - 1) n * (g ^ x_1 * low y x_1 m)) = ∑ i ∈ range (n + 1), g * (√↑m * (low x i n * (g ^ i * low y i (m - 1))))
  simp [sum_range_succ' _ (n + 1)]
  --> ⊢ ∑ x_1 ∈ range (n + 1), √(↑x_1 + 1) * (low x x_1 n * (g ^ (x_1 + 1) * low y (x_1 + 1) m)) = …
  exact sum_congr rfl fun i _ => by linear_combination low x i n * g ^ (i + 1) * h1 i

def Composes (x g y x' g' y' : ℝ) (n m : ℕ) : Prop :=
  HasSum (fun p => nor x g y n p * nor x' g' y' p m) (exp (y * x') * nor (x + g * x') (g * g') (y * g' + y') n m)

lemma Composes.succ (h : Composes x g y x' g' y' n m) (h' : Composes x g y x' g' y' n (m - 1)) :
    Composes x g y x' g' y' (n + 1) m := by
  have h1 := HasSum.zero_add (f := fun p => √p * nor x g y n (p - 1) * nor x' g' y' p m)
    (((h.mul_left x').add (h'.mul_left (g' * √m))).congr_fun fun p => by simp [nor_succ]; /-> p : ℕ  ⊢ √(↑p + 1) * nor x g y n p * ((x' * nor x' g' y' p m + g' * (√↑m * nor x' g' y' p (m - 1))) / √(↑p + 1)) = x' * (nor x g y n p * nor x' g' y' p m) + g' * √↑m * (nor x g y n p * nor x' g' y' p (m - 1)) -/ field)
  --> h1 : HasSum (fun p => √↑p * nor x g y n (p - 1) * nor x' g' y' p m) (√↑0 * nor x g y n (0 - 1) * nor x' g' y' 0 m + (x' * (exp (y * x') * nor (x + g * x') (g * g') (y * g' + y') n m) + g' * √↑m * (exp (y * x') * nor (x + g * x') (g * g') (y * g' + y') n (m - 1))))
  refine ((((h.mul_left x).add (h1.mul_left g)).div_const √(n + 1)).congr_fun fun p => ?_).trans_eq (congrArg _ ?_) <;>
    simp [nor_succ] <;> ring

lemma composes (n m : ℕ) : Composes x g y x' g' y' n m := by
  induction n generalizing m with
  --> ih : ∀ (m : ℕ), Composes x g y x' g' y' n m  ⊢ Composes x g y x' g' y' (n + 1) m
  | succ n ih => exact (ih m).succ (ih _)
  | zero =>
    --> ⊢ Composes x g y x' g' y' 0 m
    suffices Composes y' g' x' y g x m 0 by
      --> this : Composes y' g' x' y g x m 0
      simpa only [Composes, nor_comm _ _ _ m, nor_comm y, mul_comm, add_comm] using this
    induction m with
    --> ih : Composes y' g' x' y g x m 0  ⊢ Composes y' g' x' y g x (m + 1) 0
    | succ m ih => exact ih.succ ih
    | zero =>
      --> ⊢ Composes y' g' x' y g x 0 0
      simp [Composes, nor, Real.exp_eq_exp_ℝ]
      --> ⊢ HasSum (fun p => low x' 0 p * low y 0 p) (NormedSpace.exp (x' * y))
      exact (NormedSpace.expSeries_div_hasSum_exp _).congr_fun fun p => by simp [low, sf, mul_pow]; field_simp; simp; /-> p : ℕ  ⊢ x' ^ p * y ^ p * ↑p.factorial = ↑p.factorial * x' ^ p * y ^ p -/ ring

@[ext] structure Gauss where (c a g b : ℝ)

instance : Mul Gauss := ⟨fun p q => ⟨p.c + q.c + p.b * q.a, p.a + p.g * q.a, p.g * q.g, p.b * q.g + q.b⟩⟩
instance : One Gauss := ⟨⟨0, 0, 1, 0⟩⟩
lemma Gauss.mul_def (p q : Gauss) : p * q = ⟨p.c + q.c + p.b * q.a, p.a + p.g * q.a, p.g * q.g, p.b * q.g + q.b⟩ := rfl
lemma Gauss.one_def : (1 : Gauss) = ⟨0, 0, 1, 0⟩ := rfl
instance : Monoid Gauss where
  mul_assoc _ _ _ := by ext <;> simp only [Gauss.mul_def] <;> ring
  one_mul := by simp [Gauss.mul_def, Gauss.one_def]
  mul_one := by simp [Gauss.mul_def, Gauss.one_def]

def Gauss.mat (p : Gauss) (n m : ℕ) : ℝ := exp p.c * nor p.a p.g p.b n m

lemma Gauss.hasSum (p q : Gauss) (n m : ℕ) : HasSum (fun i => p.mat n i * q.mat i m) ((p * q).mat n m) := by
  simp only [mat, mul_mul_mul_comm _ (nor ..), mul_def, Real.exp_add, mul_assoc (_ * _)]
  --> ⊢ HasSum (fun i => exp p.c * exp q.c * (nor p.a p.g p.b n i * nor q.a q.g q.b i m)) (exp p.c * exp q.c * (exp (p.b * q.a) * nor (p.a + p.g * q.a) (p.g * q.g) (p.b * q.g + q.b) n m))
  exact (composes n m).mul_left _

lemma Gauss.mat_one : mat 1 n m = if n = m then 1 else 0 := by
  have h i n : low 0 i n = if i = n then 1 else 0 := by
    rcases lt_trichotomy i n with h | rfl | h
    --> h : i < n
    · simp [low, h.ne]; /-> ⊢ ((n.choose i = 0 ∨ sf i = 0) ∨ sf n = 0) ∨ ¬n - i = 0 -/ omega
    --> ⊢ low 0 i i = if i = i then 1 else 0
    · simp
    --> h : n < i
    · simp [low_eq_zero h, h.ne']
  simp [mat, one_def, nor, h]; /-> ⊢ (if m ≤ n then if m = n then 1 else 0 else 0) = if n = m then 1 else 0 -/ grind

abbrev Vec := List ℕ → ℝ

def box (N : ℕ) : ℕ → Finset (List ℕ)
  | 0 => {[]}
  | k + 1 => (range (N + 1) ×ˢ box N k).image fun p => p.1 :: p.2

lemma sum_box (f : List ℕ → ℝ) : ∑ z ∈ box N (k + 1), f z = ∑ n ∈ range (N + 1), ∑ z ∈ box N k, f (n :: z) := by
  rw [box, sum_image (by simp +contextual [Set.InjOn]), sum_product]

lemma box_mono (h : n ≤ N) : box n k ⊆ box N k := by
  induction k <;> unfold box <;> gcongr

def vac (k : ℕ) : List ℕ := .replicate k 0

lemma vac_mem : vac k ∈ box N k := by induction k <;> simp_all [vac, box, List.replicate]

def ker (p : ℕ → Gauss) : ℕ → List ℕ → List ℕ → ℝ
  | 0, _, _ => 1
  | k + 1, z, w => (p k).mat z.headI w.headI * ker p k z.tail w.tail

lemma Gauss.tendsto (p q : Gauss) (n m : ℕ) :
    Tendsto (fun N => ∑ i ∈ range (N + 1), p.mat n i * q.mat i m) atTop (𝓝 ((p * q).mat n m)) :=
  (p.hasSum q n m).tendsto_sum_nat.comp (tendsto_add_atTop_nat 1)

lemma tendsto_ker (p q : ℕ → Gauss) (z w : List ℕ) :
    Tendsto (fun N => ∑ y ∈ box N k, ker p k z y * ker q k y w) atTop (𝓝 (ker (p * q) k z w)) := by
  induction k generalizing z w with
  --> ⊢ Tendsto (fun N => ∑ y ∈ box N 0, ker p 0 z y * ker q 0 y w) atTop (𝓝 (ker (p * q) 0 z w))
  | zero => simp [box, ker]
  | succ k ih =>
    --> ih : ∀ (z w : List ℕ), Tendsto (fun N => ∑ y ∈ box N k, ker p k z y * ker q k y w) atTop (𝓝 (ker (p * q) k z w))
    --> ⊢ Tendsto (fun N => ∑ y ∈ box N (k + 1), ker p (k + 1) z y * ker q (k + 1) y w) atTop (𝓝 (ker (p * q) (k + 1) z w))
    simp only [sum_box, ker, List.headI_cons, List.tail_cons, mul_mul_mul_comm _ (ker ..), ← sum_mul_sum]
    --> ⊢ Tendsto (fun N => (∑ i ∈ range (N + 1), (p k).mat z.headI i * (q k).mat i w.headI) * ∑ j ∈ box N k, ker p k z.tail j * ker q k j w.tail) atTop (𝓝 (((p * q) k).mat z.headI w.headI * ker (p * q) k z.tail w.tail))
    exact (Gauss.tendsto ..).mul (ih ..)

abbrev Op := MonoidAlgebra ℝ (ℕ → Gauss)

def kernel (k : ℕ) (X : Op) (z w : List ℕ) : ℝ := X.liftNC (.id ℝ) (ker · k z w)

@[simp] lemma kernel_add (X Y : Op) (z w : List ℕ) : kernel k (X + Y) z w = kernel k X z w + kernel k Y z w := map_add ..
@[simp] lemma kernel_single (p : ℕ → Gauss) (z w : List ℕ) : kernel k (.single p x) z w = x * ker p k z w := by simp [kernel]

lemma tendsto_kernel (X Y : Op) (z w : List ℕ) :
    Tendsto (fun N => ∑ y ∈ box N k, kernel k X z y * kernel k Y y w) atTop (𝓝 (kernel k (X * Y) z w)) := by
  induction X using MonoidAlgebra.induction_linear with
  --> ⊢ Tendsto (fun N => ∑ y ∈ box N k, kernel k 0 z y * kernel k Y y w) atTop (𝓝 (kernel k (0 * Y) z w))
  | zero => simp [kernel]
  --> x✝ y✝ : MonoidAlgebra ℝ (ℕ → Gauss)
  --> a : Tendsto (fun N => ∑ y ∈ box N k, kernel k x✝ z y * kernel k Y y w) atTop (𝓝 (kernel k (x✝ * Y) z w))
  --> b : Tendsto (fun N => ∑ y ∈ box N k, kernel k y✝ z y * kernel k Y y w) atTop (𝓝 (kernel k (y✝ * Y) z w))
  --> ⊢ Tendsto (fun N => ∑ y ∈ box N k, kernel k (x✝ + y✝) z y * kernel k Y y w) atTop (𝓝 (kernel k ((x✝ + y✝) * Y) z w))
  | add _ _ a b => simpa [add_mul, sum_add_distrib] using a.add b
  | single p x =>
    --> p : ℕ → Gauss;  x : ℝ
    --> ⊢ Tendsto (fun N => ∑ y ∈ box N k, kernel k (MonoidAlgebra.single p x) z y * kernel k Y y w) atTop (𝓝 (kernel k (MonoidAlgebra.single p x * Y) z w))
    induction Y using MonoidAlgebra.induction_linear with
    --> ⊢ Tendsto (fun N => ∑ y ∈ box N k, … * kernel k 0 y w) atTop (𝓝 (kernel k (MonoidAlgebra.single p x * 0) z w))
    | zero => simp [kernel]
    --> x✝ y✝ : MonoidAlgebra ℝ (ℕ → Gauss)
    --> a : Tendsto (fun N => ∑ y ∈ box N k, kernel k (MonoidAlgebra.single p x) z y * kernel k x✝ y w) atTop (𝓝 (kernel k (MonoidAlgebra.single p x * x✝) z w))
    --> b : Tendsto (fun N => ∑ y ∈ box N k, kernel k (MonoidAlgebra.single p x) z y * kernel k y✝ y w) atTop (𝓝 (kernel k (MonoidAlgebra.single p x * y✝) z w))
    --> ⊢ Tendsto (fun N => ∑ y ∈ box N k, … * kernel k (x✝ + y✝) y w) atTop (𝓝 (kernel k (MonoidAlgebra.single p x * (x✝ + y✝)) z w))
    | add _ _ a b => simpa [mul_add, sum_add_distrib] using a.add b
    --> q : ℕ → Gauss;  y : ℝ
    --> ⊢ Tendsto (fun N => ∑ y_1 ∈ box N k, kernel k (MonoidAlgebra.single p x) z y_1 * kernel k (MonoidAlgebra.single q y) y_1 w) atTop (𝓝 (kernel k (MonoidAlgebra.single p x * MonoidAlgebra.single q y) z w))
    | single q y => simpa [mul_mul_mul_comm _ (ker ..), mul_sum] using (tendsto_ker p q z w).const_mul (x * y)

abbrev Form (V : Type) [AddCommGroup V] [Module ℝ V] := V →ₗ[ℝ] V →ₗ[ℝ] ℝ

def ip (N k : ℕ) : Form Vec := ∑ z ∈ box N k, (LinearMap.mul ℝ ℝ).compl₁₂ (.proj z) (.proj z)

lemma ip_apply (v w : Vec) : ip N k v w = ∑ z ∈ box N k, v z * w z := by simp [ip]
lemma ip_comm (v w : Vec) : ip N k v w = ip N k w v := by simp only [ip_apply, mul_comm]
lemma ip_nonneg (N k : ℕ) (v : Vec) : 0 ≤ ip N k v v := ip_apply v v ▸ sum_nonneg fun _ _ => mul_self_nonneg _
lemma ip_sq_le (v w : Vec) : ip N k v w ^ 2 ≤ ip N k v v * ip N k w w := by
  simp only [ip_apply, ← sq, sum_mul_sq_le_sq_mul_sq]
lemma ip_mono (h : n ≤ N) (v : Vec) : ip n k v v ≤ ip N k v v := by
  simp only [ip_apply]; /-> ⊢ ∑ z ∈ box n k, v z * v z ≤ ∑ z ∈ box N k, v z * v z -/ exact sum_le_sum_of_subset_of_nonneg (box_mono h) fun _ _ _ => mul_self_nonneg _

def sl (n : ℕ) (v : Vec) : Vec := fun z => v (n :: z)

lemma ip_succ (v w : Vec) : ip N (k + 1) v w = ∑ n ∈ range (N + 1), ip N k (sl n v) (sl n w) := by
  simp only [ip_apply, sum_box, sl]

def app (N k : ℕ) (X : Op) : Vec →ₗ[ℝ] Vec := .pi fun z => ∑ w ∈ box N k, kernel k X z w • .proj w

lemma app_apply (X : Op) (v : Vec) (z : List ℕ) : app N k X v z = ∑ w ∈ box N k, kernel k X z w * v w := by simp [app]

def form (N k : ℕ) (X : Op) : Form Vec := (ip N k).compl₂ (app N k X)

lemma form_eq (X : Op) (v w : Vec) : form N k X v w = ip N k v (app N k X w) := rfl

lemma form_apply (X : Op) (v w : Vec) : form N k X v w = ∑ y ∈ box N k, ∑ z ∈ box N k, v y * (kernel k X y z * w z) := by
  simp only [form_eq, ip_apply, app_apply, mul_sum]

lemma tendsto_app (X Y : Op) (v : Vec) (z : List ℕ) :
    Tendsto (fun N => app N k X (app n k Y v) z) atTop (𝓝 (app n k (X * Y) v z)) := by
  simp only [app_apply, mul_sum]
  --> ⊢ Tendsto (fun N => ∑ x ∈ box N k, ∑ i ∈ box n k, kernel k X z x * (kernel k Y x i * v i)) atTop (𝓝 (∑ w ∈ box n k, kernel k (X * Y) z w * v w))
  refine (tendsto_finsetSum _ fun w _ => (tendsto_kernel X Y z w).mul_const _).congr fun N => ?_
  --> N : ℕ  ⊢ ∑ c ∈ box n k, (∑ y ∈ box N k, kernel k X z y * kernel k Y y c) * v c = …
  simp only [sum_mul, mul_assoc]; /-> ⊢ ∑ x ∈ box n k, ∑ x_1 ∈ box N k, kernel k X z x_1 * (kernel k Y x_1 x * v x) = … -/ exact sum_comm

def Symm (k : ℕ) (X : Op) : Prop := ∀ z w, kernel k X z w = kernel k X w z

variable {X Y : Op}

lemma symm_single {p : ℕ → Gauss} (h : ∀ i, (p i).a = (p i).b) : Symm k (.single p x) := fun z w => by
  --> ⊢ kernel k (MonoidAlgebra.single p x) z w = kernel k (MonoidAlgebra.single p x) w z
  simp only [kernel_single]; congr 1
  --> ⊢ ker p k z w = ker p k w z
  induction k generalizing z w with
  --> ⊢ ker p 0 z w = ker p 0 w z
  | zero => rfl
  --> ih : ∀ (z w : List ℕ), ker p k z w = ker p k w z  ⊢ ker p (k + 1) z w = ker p (k + 1) w z
  | succ k ih => rw [ker, ker, ih, Gauss.mat, Gauss.mat, nor_comm, h]

lemma Symm.pow (H : Symm k X) : ∀ n : ℕ, Symm k (X ^ n)
  | 0 => symm_single fun _ => rfl
  | n + 1 => fun z w => by
    --> ⊢ kernel k (X ^ (n + 1)) z w = kernel k (X ^ (n + 1)) w z
    nth_rw 1 [pow_succ, pow_succ']
    --> ⊢ kernel k (X ^ n * X) z w = kernel k (X * X ^ n) w z
    exact tendsto_nhds_unique (tendsto_kernel ..) ((tendsto_kernel ..).congr fun N =>
      sum_congr rfl fun y _ => by rw [H, H.pow n, mul_comm])

lemma Symm.adjoint (H : Symm k X) (v w : Vec) : ip n k v (app N k X w) = ip N k w (app n k X v) := by
  simp only [ip_apply, app_apply, mul_sum]
  --> ⊢ ∑ x ∈ box n k, ∑ i ∈ box N k, v x * (kernel k X x i * w i) = ∑ x ∈ box N k, ∑ i ∈ box n k, w x * (kernel k X x i * v i)
  exact sum_comm.trans (sum_congr rfl fun _ _ => sum_congr rfl fun _ _ => by rw [H]; /-> x✝³ : List ℕ;  x✝² : x✝³ ∈ box N k;  x✝¹ : List ℕ;  x✝ : x✝¹ ∈ box n k  ⊢ v x✝¹ * (kernel k X x✝³ x✝¹ * w x✝³) = w x✝³ * (kernel k X x✝³ x✝¹ * v x✝¹) -/ ring)

lemma Symm.tendsto (H : Symm k X) (v : Vec) :
    Tendsto (fun N => ip N k (app n k X v) (app n k X v)) atTop (𝓝 (form n k (X * X) v v)) := by
  simp only [← H.adjoint v]
  --> ⊢ Tendsto (fun N => ((ip n k) v) ((app N k X) ((app n k X) v))) atTop (𝓝 (((form n k (X * X)) v) v))
  simp only [form_eq, ip_apply]
  --> ⊢ Tendsto (fun N => ∑ z ∈ box n k, v z * (app N k X) ((app n k X) v) z) atTop (𝓝 (∑ z ∈ box n k, v z * (app n k (X * X)) v z))
  exact tendsto_finsetSum _ fun z _ => (tendsto_app ..).const_mul _

lemma Symm.pow_le (H : Symm k X) {v : Vec} (hv : 0 < ip N k v v) (hx : 0 ≤ x) (h : x * ip N k v v ≤ form N k X v v) (n : ℕ) :
    x ^ 2 ^ n * ip N k v v ≤ form N k (X ^ 2 ^ n) v v := by
  induction n with
  --> ⊢ x ^ 2 ^ 0 * ((ip N k) v) v ≤ ((form N k (X ^ 2 ^ 0)) v) v
  | zero => simpa
  | succ n ih =>
    --> ih : x ^ 2 ^ n * ((ip N k) v) v ≤ ((form N k (X ^ 2 ^ n)) v) v
    --> ⊢ x ^ 2 ^ (n + 1) * ((ip N k) v) v ≤ ((form N k (X ^ 2 ^ (n + 1))) v) v
    rw [pow_succ, pow_mul, pow_mul, sq (X ^ _)]
    --> ⊢ (x ^ 2 ^ n) ^ 2 * ((ip N k) v) v ≤ ((form N k (X ^ 2 ^ n * X ^ 2 ^ n)) v) v
    refine ge_of_tendsto ((H.pow _).tendsto v) ((eventually_ge_atTop N).mono fun M hM => le_trans ?_ (ip_mono hM _))
    --> M : ℕ;  hM : N ≤ M
    --> ⊢ (x ^ 2 ^ n) ^ 2 * ((ip N k) v) v ≤ ((ip N k) ((app N k (X ^ 2 ^ n)) v)) ((app N k (X ^ 2 ^ n)) v)
    exact le_of_mul_le_mul_left (by linarith [(pow_le_pow_left₀ (by positivity) ih 2).trans (ip_sq_le v _)]) hv

def NormLe (k : ℕ) (X : Op) (x : ℝ) : Prop := ∀ᶠ N in atTop, ∀ v, ip N k (app N k X v) (app N k X v) ≤ x ^ 2 * ip N k v v

lemma NormLe.mul (a : NormLe k X x) (b : NormLe k Y y) : NormLe k (X * Y) (x * y) := .of_forall fun n v => by
  --> ⊢ ((ip n k) ((app n k (X * Y)) v)) ((app n k (X * Y)) v) ≤ (x * y) ^ 2 * ((ip n k) v) v
  rw [ip_apply]
  --> ⊢ ∑ z ∈ box n k, (app n k (X * Y)) v z * (app n k (X * Y)) v z ≤ (x * y) ^ 2 * ((ip n k) v) v
  refine le_of_tendsto (tendsto_finsetSum _ fun z _ => (tendsto_app ..).mul (tendsto_app ..)) ?_
  --> ⊢ ∀ᶠ (c : ℕ) in atTop, ∑ c_1 ∈ box n k, (app c k X) ((app n k Y) v) c_1 * (app c k X) ((app n k Y) v) c_1 ≤ (x * y) ^ 2 * ((ip n k) v) v
  filter_upwards [a, b, eventually_ge_atTop n] with N a b h
  --> N : ℕ;  a : ∀ (v : Vec), ((ip N k) ((app N k X) v)) ((app N k X) v) ≤ x ^ 2 * ((ip N k) v) v
  --> b : ∀ (v : Vec), ((ip N k) ((app N k Y) v)) ((app N k Y) v) ≤ y ^ 2 * ((ip N k) v) v;  h : n ≤ N
  --> ⊢ ∑ c ∈ box n k, (app N k X) ((app n k Y) v) c * (app N k X) ((app n k Y) v) c ≤ (x * y) ^ 2 * ((ip n k) v) v
  have e := inter_eq_right.2 (box_mono (k := k) h)
  --> e : box N k ∩ box n k = box n k
  have : app n k Y v = app N k Y fun z => if z ∈ box n k then v z else 0 := by ext; /-> x✝ : List ℕ  ⊢ (app n k Y) v x✝ = (app N k Y) (fun z => if z ∈ box n k then v z else 0) x✝ -/ simp [app_apply, e]
  grw [← ip_apply, ip_mono h, a, this, b]
  --> ⊢ x ^ 2 * (y ^ 2 * ((ip N k) fun z => if z ∈ box n k then v z else 0) fun z => if z ∈ box n k then v z else 0) ≤ (x * y) ^ 2 * ((ip n k) v) v
  simp +contextual [ip_apply, e, mul_pow, mul_assoc]

lemma NormLe.kernel_le (a : NormLe k X x) (hx : 0 ≤ x) (hn : 1 ≤ n) : kernel k (X ^ n) (vac k) (vac k) ≤ x ^ n := by
  have : NormLe k (X ^ n) (x ^ n) := by
    induction n, hn using Nat.le_induction with
    --> ⊢ NormLe k (X ^ 1) (x ^ 1)
    | base => simpa
    --> ih : NormLe k (X ^ n) (x ^ n)  ⊢ NormLe k (X ^ (n + 1)) (x ^ (n + 1))
    | succ n _ ih => simpa only [pow_succ] using ih.mul a
  obtain ⟨N, h⟩ := this.exists
  --> N : ℕ
  --> h : ∀ (v : Vec), ((ip N k) ((app N k (X ^ n)) v)) ((app N k (X ^ n)) v) ≤ (x ^ n) ^ 2 * ((ip N k) v) v
  specialize h fun z => if z = vac k then 1 else 0
  --> h : ((ip N k) ((app N k (X ^ n)) fun z => if z = vac k then 1 else 0)) ((app N k (X ^ n)) fun z => if z = vac k then 1 else 0) ≤ (x ^ n) ^ 2 * ((ip N k) fun z => if z = vac k then 1 else 0) fun z => if z = vac k then 1 else 0
  simp [ip_apply, app_apply, vac_mem, ← sq] at h
  --> h : ∑ x ∈ box N k, kernel k (X ^ n) x (vac k) ^ 2 ≤ (x ^ n) ^ 2
  exact le_of_sq_le_sq ((single_le_sum (fun z _ => sq_nonneg (kernel k (X ^ n) z (vac k))) vac_mem).trans h) (by positivity)

lemma Symm.normLe (H : Symm k X) (hx : 0 < x) (h0 : ∀ N v, 0 ≤ form N k X v v)
    (h : ∀ᶠ N in atTop, ∀ v, form N k X v v ≤ x * ip N k v v) : NormLe k X x := h.mono fun N h v => by
  --> ⊢ ((ip N k) ((app N k X) v)) ((app N k X) v) ≤ x ^ 2 * ((ip N k) v) v
  have h1 := h0 N (app N k X v - x • v)
  --> h1 : 0 ≤ ((form N k X) ((app N k X) v - x • v)) ((app N k X) v - x • v)
  simp [form_eq, H.adjoint v (app N k X v)] at h h1
  --> h : ∀ (v : Vec), ((ip N k) v) ((app N k X) v) ≤ x * ((ip N k) v) v
  --> h1 : x * (((ip N k) ((app N k X) v)) ((app N k X) v) - x * ((ip N k) v) ((app N k X) v)) ≤ ((ip N k) ((app N k X) v)) ((app N k X) ((app N k X) v)) - x * ((ip N k) ((app N k X) v)) ((app N k X) v)
  exact le_of_mul_le_mul_left (by linarith [h (app N k X v), mul_le_mul_of_nonneg_left (h v) (sq_nonneg x)]) hx

lemma form_succ (p : ℕ → Gauss) (v w : Vec) : form N (k + 1) (.single p x) v w =
    ∑ n ∈ range (N + 1), ∑ m ∈ range (N + 1), (p k).mat n m * form N k (.single p x) (sl n v) (sl m w) := by
  simp only [form_apply, sum_box, mul_sum, sum_comm (s := box N k) (t := range _)]
  --> ⊢ ∑ x_1 ∈ range (N + 1), ∑ y ∈ range (N + 1), ∑ x_2 ∈ box N k, ∑ z ∈ box N k, v (x_1 :: x_2) * (kernel (k + 1) (MonoidAlgebra.single p x) (x_1 :: x_2) (y :: z) * w (y :: z)) = ∑ x_1 ∈ range (N + 1), ∑ x_2 ∈ range (N + 1), ∑ x_3 ∈ box N k, ∑ i ∈ box N k, (p k).mat x_1 x_2 * (sl x_1 v x_3 * (kernel k (MonoidAlgebra.single p x) x_3 i * sl x_2 w i))
  congr! 4
  --> a✝³ : x✝³ ∈ range (N + 1);  a✝² : x✝² ∈ range (N + 1);  x✝¹ : List ℕ;  a✝¹ : x✝¹ ∈ box N k
  --> x✝ : List ℕ;  a✝ : x✝ ∈ box N k
  --> ⊢ v (x✝³ :: x✝¹) * (kernel (k + 1) (MonoidAlgebra.single p x) (x✝³ :: x✝¹) (x✝² :: x✝) * w (x✝² :: x✝)) = (p k).mat x✝³ x✝² * (sl x✝³ v x✝¹ * (kernel k (MonoidAlgebra.single p x) x✝¹ x✝ * sl x✝² w x✝))
  simp [ker, sl]; /-> ⊢ v (x✝³ :: x✝¹) * (x * ((p k).mat x✝³ x✝² * ker p k x✝¹ x✝) * w (x✝² :: x✝)) = (p k).mat x✝³ x✝² * (v (x✝³ :: x✝¹) * (x * ker p k x✝¹ x✝ * w (x✝² :: x✝))) -/ ring

lemma form_gram {p : ℕ → Gauss} {u : List ℕ → Vec → ℝ} (hp : p k = ⟨0, y, g, y⟩)
    (h : ∀ v w, form N k (.single p x) v w = ∑ z ∈ box N k, u z v * u z w) (v w : Vec) :
    form N (k + 1) (.single p x) v w = ∑ z ∈ box N k, ∑ i ∈ range (N + 1), g ^ i *
      ((∑ n ∈ range (N + 1), low y i n * u z (sl n v)) * ∑ n ∈ range (N + 1), low y i n * u z (sl n w)) := by
  simp only [sum_mul_sum]
  --> ⊢ … = ∑ x ∈ box N k, ∑ x_1 ∈ range (N + 1), g ^ x_1 * ∑ i ∈ range (N + 1), ∑ j ∈ range (N + 1), low y x_1 i * u x (sl i v) * (low y x_1 j * u x (sl j w))
  simp only [form_succ, h, mul_sum, sum_comm (t := box N k)]
  --> ⊢ ∑ y ∈ box N k, ∑ x ∈ range (N + 1), ∑ x_1 ∈ range (N + 1), (p k).mat x x_1 * (u y (sl x v) * u y (sl x_1 w)) = ∑ x ∈ box N k, ∑ x_1 ∈ range (N + 1), ∑ x_2 ∈ range (N + 1), ∑ i ∈ range (N + 1), g ^ x_1 * (low y x_1 x_2 * u x (sl x_2 v) * (low y x_1 i * u x (sl i w)))
  refine sum_congr rfl fun z _ => (sum_congr rfl fun n hn => (sum_congr rfl fun m _ => ?_).trans sum_comm).trans sum_comm
  --> z : List ℕ;  x✝¹ : z ∈ box N k;  n : ℕ;  hn : n ∈ range (N + 1);  m : ℕ;  x✝ : m ∈ range (N + 1)
  --> ⊢ (p k).mat n m * (u z (sl n v) * u z (sl m w)) = ∑ y_1 ∈ range (N + 1), g ^ y_1 * (low y y_1 n * u z (sl n v) * (low y y_1 m * u z (sl m w)))
  rw [hp, Gauss.mat, nor_eq (N := N + 1) (by grind), Real.exp_zero, one_mul, sum_mul]
  --> ⊢ ∑ i ∈ range (N + 1), low { c := 0, a := y, g := g, b := y }.a i n * { c := 0, a := y, g := g, b := y }.g ^ i * low { c := 0, a := y, g := g, b := y }.b i m * (u z (sl n v) * u z (sl m w)) = …
  exact sum_congr rfl fun _ _ => by ring

end IS
end
end

section -- A.Mix



/-! The rounding errors of the first half of a site. -/

open Finset
noncomputable section
set_option exponentiation.threshold 1000
namespace Numerics
set_option allowUnsafeReducibility true
attribute [local irreducible] Nat.mul Nat.sub Nat.mod Nat.div Nat.pow Finset.sum npowRec

variable {T T' Y W Z Z' D D' V : Tab} {H H' : Mat} {s c u v h ka al be m n : ℕ} {p q : ℕ × ℕ}

def Hm (b : ℕ) (T : Tab) : Mat := fun p q => long T (la b p.1 q.1) (l0 b p.1 q.1) (lcount b p.1 q.1) p.2 q.2
def Yv (s : ℕ) (Y : Tab) (m : ℕ) : Mat := fun p q => let g := gi s 0 (cl s q.1) p.1
  ∑ k ∈ range (wo_len (g m)), dv (Y (64 * (ya s p.1 q.1 + (wo (g m) - wo (g 0)) + k) + (8 * q.2 + p.2))) * 2 ^ (13 * we (g m) k)
def Zv (s : ℕ) (Z : Tab) (n : ℕ) : Mat := fun p q =>
  long Z (zbase s 1 q.1 + zrel s 1 (cl s q.1) 0 n p.1 ·) (zlo (row s p.1 n)) (zn (gi s 0 (cl s q.1) p.1 n)) q.2 p.2
def Fv (s : ℕ) (D : Tab) : Mat := fun p q => let g := pair s p.1 q.1
  ∑ r ∈ range (nl g), ∑ k ∈ range (np g), dv (D (64 * (fa s p.1 q.1 + (r * np g + k)) + (8 * p.2 + q.2))) * 2 ^ (26 * (llo g + r))

def Ye (s : ℕ) (H : Mat) (m : ℕ) : Mat := fun p q => ∑ r ∈ states (nr s), H p r * Xm s m r q
def Ze (s v : ℕ) (H : Mat) (n : ℕ) : Mat := fun p q => ∑ m ∈ range (dm s), loc s v n m * Ye s H m p q / 2 ^ 391
def Fe (s : ℕ) (Z : ℕ → Mat) : Mat := fun p q => ∑ n ∈ range (dm s), ∑ r ∈ states (nr s), Z n r q * Xm s n r p

def Skips (s c n : ℕ) (H : Mat) : Prop := ∀ p ∈ states n, ∀ q ∈ states n, c < odd s q.1 p.1 0 → H p q = 0

lemma of_mem (h : p ∈ states n) : p.1 < n ∧ p.2 < 8 := by simpa using h

macro "parity" s:term : tactic => `(tactic| rcases st_cases $s with h | h <;> simp only [odd, h] at * <;> omega)

def gs (s i : ℕ) : IS.Gauss := ⟨0, amp s i, dec s i, amp s i⟩

lemma loc_eq (hn : n < dm s) (hm : m < dm s) : loc s v n m = 2 ^ (138 + zb s) * (gs s (li v) * gs s (ri v)).mat n m := by
  simp (disch := omega) [loc, tx, tp, bn, if_neg, gs, IS.Gauss.mat, IS.Gauss.mul_def, IS.nor, IS.low, IS.sf, mul_assoc]
  exact sum_below fun _ _ => if_neg (by omega)

lemma loc_flip (hn : n < dm s) (hm : m < dm s) (hs : s < KS) (hc : c < 4) : loc s (2 * c + 1) n m = (-1) ^ (n + m) * loc s (2 * c) n m := by
  have e x g y : (-1) ^ (n + m) * IS.nor x g y n m = IS.nor (-x) g (-y) n m := by
    refine (mul_sum ..).trans (sum_below fun i hi => ?_)
    --> i : ℕ;  hi : i < min n m + 1
    --> ⊢ (-1) ^ (n + m) * (IS.low x i n * g ^ i * IS.low y i m) = IS.low (-x) i n * g ^ i * IS.low (-y) i m
    rw [neg_one_pow_congr (n := n - i + (m - i)) (by grind)]; simp only [IS.low, neg_pow x, neg_pow y]; /-> ⊢ (-1) ^ (n - i + (m - i)) * (↑(n.choose i) * IS.sf i / IS.sf n * x ^ (n - i) * g ^ i * (↑(m.choose i) * IS.sf i / IS.sf m * y ^ (m - i))) = ↑(n.choose i) * IS.sf i / IS.sf n * ((-1) ^ (n - i) * x ^ (n - i)) * g ^ i * (↑(m.choose i) * IS.sf i / IS.sf m * ((-1) ^ (m - i) * y ^ (m - i))) -/ ring
  simp only [loc_eq hn hm, IS.Gauss.mat, mul_left_comm ((-1 : ℝ) ^ _), e]
  interval_cases c <;> norm_num [gs, IS.Gauss.mul_def, li, ri, amp, dec, shift, mode, hs] <;> ring_nf

lemma small_outside (g x i d : ℕ) : ∃ a b c, mhi g x i d = a + b ∧ mlo (a + b) g x i = a ∧ d = a + b + c ∧
    ∀ m < d, m < a ∨ a + b ≤ m → small (g + m) (x + m) i = 1 := by
  have e := mhi.eq_1; have e' := mlo.eq_1
  --> e : ∀ (g x i m : ℕ), mhi g x i m = if m = 0 then 0 else if small (g + m - 1) (x + m - 1) i = 1 then mhi g x i (m - 1) else m
  --> e' : ∀ (m g x i : ℕ), mlo m g x i = if m = 0 then 0 else if small g x i = 1 then mlo (m - 1) (g + 1) (x + 1) i + 1 else 0
  generalize small = small, mhi = mhi, mlo = mlo at *
  --> small : ℕ → ℕ → ℕ → ℕ;  mhi mlo : ℕ → ℕ → ℕ → ℕ → ℕ
  have a : mhi g x i d ≤ d ∧ ∀ m < d, mhi g x i d ≤ m → small (g + m) (x + m) i = 1 := by induction d <;> rw [e] <;> clear e e' <;> grind
  have b d : mlo d g x i ≤ d ∧ ∀ m < mlo d g x i, small (g + m) (x + m) i = 1 := by
    clear a e
    induction d generalizing g x with (rw [e']; clear e')
    --> ⊢ (if 0 = 0 then 0 else if small g x i = 1 then mlo (0 - 1) (g + 1) (x + 1) i + 1 else 0) ≤ 0 ∧ ∀ m < if 0 = 0 then 0 else if small g x i = 1 then mlo (0 - 1) (g + 1) (x + 1) i + 1 else 0, small (g + m) (x + m) i = 1
    | zero => simp
    --> ih : ∀ (g x : ℕ), mlo d g x i ≤ d ∧ ∀ m < mlo d g x i, small (g + m) (x + m) i = 1
    --> ⊢ (if d + 1 = 0 then 0 else if small g x i = 1 then mlo (d + 1 - 1) (g + 1) (x + 1) i + 1 else 0) ≤ d + 1 ∧ ∀ m < if d + 1 = 0 then 0 else if small g x i = 1 then mlo (d + 1 - 1) (g + 1) (x + 1) i + 1 else 0, small (g + m) (x + m) i = 1
    | succ d ih => exact ⟨by grind, fun m => by have := (ih (g + 1) (x + 1)).2 (m - 1); /-> m : ℕ;  this : m - 1 < mlo d (g + 1) (x + 1) i → small (g + 1 + (m - 1)) (x + 1 + (m - 1)) i = 1  ⊢ (m < …) → small (g + m) (x + m) i = 1 -/ grind⟩
  specialize b (mhi g x i d)
  --> b : mlo (mhi g x i d) g x i ≤ mhi g x i d ∧ ∀ m < mlo (mhi g x i d) g x i, small (g + m) (x + m) i = 1
  obtain ⟨y, hy⟩ := exists_add_of_le b.1
  --> y : ℕ;  hy : mhi g x i d = mlo (mhi g x i d) g x i + y
  exact ⟨_, y, d - mhi g x i d, hy, by rw [← hy], by omega, fun m h k => k.elim (b.2 m) (hy ▸ a.2 m h)⟩

variable (F : Facts) (hs : s < NS)
include F hs

lemma unpack (hh : h < 2) (hb : be < nc s) (ha : al < ga s h) (hm : m < gm s h) : let d := dG (gi s h (cl s be) al m)
    gS d = s ∧ gH d = h ∧ gK d = cl s be ∧ gA d = al ∧ gM d = m := by
  have := F.groups s hs h hh _ (F.blocks s hs be hb).1 al ha m hm
  --> this : group_ok s h (cl s be) al m = 1
  open_ok this; exact this.1

lemma X_odd (hp : p ∈ states (nr s)) (hq : q ∈ states (nc s)) (hm : m < dm s) : odd s q.1 p.1 m = 0 ∨ Xm s m p q = 0 :=
  or_iff_not_imp_left.2 fun h => by
    --> ⊢ Xm s m p q = 0
    rw [Xm, xlong]; /-> ⊢ ∑ j ∈ range ((xeat s (cl s q.1) p.1 m + 23) / 26), sgn (xfld (xbase s q.1 + xrel s (cl s q.1) p.1 m j) q.2 p.2) 33554434 * two (26 * j) = 0 -/ exact sum_eq_zero fun j hj => absurd (x_at F hs (of_mem hp).1 hm (of_mem hq).1 (mem_range.1 hj)).1 h

lemma Y_ok (R : Dots s 0 c T Y) (E : Skips s c (nr s) (Hm (inb s) T)) (hp : p ∈ states (nr s)) (hq : q ∈ states (nc s)) (hm : m < dm s) :
    let g := gi s 0 (cl s q.1) p.1 m
    |Yv s Y m p q| ≤ yn g * 2 ^ (ye g + 189) ∧ |Yv s Y m p q - Ye s (Hm (inb s) T) m p q| ≤ eY g * 2 ^ unit s 0 p.1 m := by
  obtain ⟨p1, p2⟩ := of_mem hp; obtain ⟨q1, q2⟩ := of_mem hq
  --> p1 : p.1 < nr s;  p2 : p.2 < 8;  q1 : q.1 < nc s;  q2 : q.2 < 8
  have y := F.cells s hs _ p1 m hm _ q1
  --> y : cell_ok s p.1 m q.1 = 1
  simp only [cell_ok, y_ok, ok_iff] at y
  replace y := y.2.1
  have w k hk := R.word F hs (by simp) (y k hk).1 p2 q2 (y k hk).2.1 (y k hk).2.2.1
  have d := unpack (h := 0) F hs (by simp) q1 (by simpa [ga] using p1) (by simpa [gm] using hm)
  --> d : have d := dG (gi s 0 (cl s q.1) p.1 m); gS d = s ∧ gH d = 0 ∧ gK d = cl s q.1 ∧ gA d = p.1 ∧ gM d = m
  have G := group (h := 0) (z := 0) F hs (by simp) (F.blocks s hs _ q1).1 (by simpa [ga] using p1) (by simpa [gm] using hm) q1 (by simp [xka])
    p2 q2 R.1 rfl fun n _ be hb i hi => by
      --> n : ℕ;  x✝ : n < dm s;  be : ℕ;  hb : be < nr s;  i : ℕ;  hi : i < icount s 0 (cl s q.1) p.1 n be
      --> ⊢ 0 + zrel s 0 (cl s q.1) p.1 n be (ilo s 0 p.1 n be + i) < nIn s 0
      have := F.halves (inb s) (by have := F.sites.2.2.1 s hs; omega) p.1 (by rwa [← nr]) be (by rwa [← nr]) i (by simpa [icount] using hi)
      --> this : half_ok (inb s) (la (inb s) p.1 be (l0 (inb s) p.1 be + i)) ((p.1 + be) % 2) = 1
      open_ok this; /-> this : la (inb s) p.1 be (l0 (inb s) p.1 be + i) < nR (inb s) 0 ∧ (KS < inb s ∨ fl (dR (tR (inb s) 0 + la (inb s) p.1 be (l0 (inb s) p.1 be + i))) = (p.1 + be) % 2) -/ simpa [zrel, ilo, nIn] using this.1
  dsimp only [Yv] at *
  --> d : gS (dG (gi s 0 (cl s q.1) p.1 m)) = s ∧ gH (dG (gi s 0 (cl s q.1) p.1 m)) = 0 ∧ gK (dG (gi s 0 (cl s q.1) p.1 m)) = cl s q.1 ∧ gA (dG (gi s 0 (cl s q.1) p.1 m)) = p.1 ∧ gM (dG (gi s 0 (cl s q.1) p.1 m)) = m
  --> ⊢ (long)
  generalize gi s 0 (cl s q.1) p.1 m = g at *
  --> g : ℕ;  d : gS (dG g) = s ∧ gH (dG g) = 0 ∧ gK (dG g) = cl s q.1 ∧ gA (dG g) = p.1 ∧ gM (dG g) = m
  --> G : |∑ r ∈ range (nl g), ∑ q_1 ∈ range (np g), lev T p.2 q.2 0 (xbase s q.1) (lo g + (r * np g + q_1)) * 2 ^ (26 * (llo g + r)) - ∑ n ∈ range (gm s (1 - 0)), ∑ p_1 ∈ states (nr s), opd T s 0 0 (cl s q.1) p.1 (m + n) p.2 p_1 * Xm s (m + n) p_1 (q.1, q.2)| ≤ ∑ n ∈ range (gm s (1 - 0)), ↑(dropped g s 0 (cl s q.1) p.1 (m + n)) * 2 ^ unit s 0 p.1 (m + n)
  --> ⊢ |∑ k ∈ range (wo_len g), dv (Y (64 * (ya s p.1 q.1 + (wo g - wo (gi s 0 (cl s q.1) p.1 0)) + k) + (8 * q.2 + p.2))) * 2 ^ (13 * we g k)| ≤ ↑(yn g) * 2 ^ (ye g + 189) ∧ |∑ k ∈ range (wo_len g), dv (Y (64 * (ya s p.1 q.1 + (wo g - wo (gi s 0 (cl s q.1) p.1 0)) + k) + (8 * q.2 + p.2))) * 2 ^ (13 * we g k) - Ye s (Hm (inb s) T) m p q| ≤ ↑(eY g) * 2 ^ unit s 0 p.1 m
  constructor
  --> ⊢ |∑ k ∈ range (wo_len g), dv (Y (64 * (ya s p.1 q.1 + (wo g - wo (gi s 0 (cl s q.1) p.1 0)) + k) + (8 * q.2 + p.2))) * 2 ^ (13 * we g k)| ≤ ↑(yn g) * 2 ^ (ye g + 189)
  · rw [yn, Nat.cast_sum, sum_mul]
    --> ⊢ … ≤ ∑ i ∈ range (wo_len g), ↑(scale 1 (wb g i + 13 * we g i) (ye g + 189)) * 2 ^ (ye g + 189)
    refine abs_below fun k hk => ?_
    --> k : ℕ;  hk : k < wo_len g  ⊢ |…| ≤ ↑(scale 1 (wb g k + 13 * we g k) (ye g + 189)) * 2 ^ (ye g + 189)
    grw [abs_mul, (R.bound F hs (by simp) (y k hk).1 (by omega : 8 * q.2 + p.2 < 64)).1, ← le_scale]
    --> ⊢ ↑(dB (tD s 0 + …)) * |2 ^ (13 * we g k)| ≤ ↑1 * 2 ^ (wb g k + 13 * we g k) / 2 ^ (ye g + 189) * 2 ^ (ye g + 189)
    apply le_of_eq; simp [y k hk]; /-> ⊢ 2 ^ wb g k * 2 ^ (13 * we g k) = 2 ^ (wb g k + 13 * we g k) -/ ring
  --> ⊢ |∑ k ∈ range (wo_len g), dv (Y (64 * (ya s p.1 q.1 + (wo g - wo (gi s 0 (cl s q.1) p.1 0)) + k) + (8 * q.2 + p.2))) * 2 ^ (13 * we g k) - Ye s (Hm (inb s) T) m p q| ≤ ↑(eY g) * 2 ^ unit s 0 p.1 m
  by_cases hc : c < odd s q.1 p.1 m
  --> hc : c < odd s q.1 p.1 m
  · rw [sum_eq_zero fun k hk => by simp [(w k (mem_range.1 hk)).1 hc], Ye, sum_eq_zero fun r hr =>
      mul_eq_zero.2 ((X_odd F hs hr hq hm).imp_left fun h => E p hp r hr (by clear * - h hc; /-> r : ℕ × ℕ;  h : odd s q.1 r.1 m = 0  ⊢ c < odd s r.1 p.1 0 -/ parity s))]
    --> ⊢ |0 - 0| ≤ ↑(eY g) * 2 ^ unit s 0 p.1 m
    simp
  --> hc : ¬c < odd s q.1 p.1 m
  grw [abs_sub_le _ (∑ r ∈ range (wr g (wo_len g)), lev T p.2 q.2 0 (xbase s q.1) (lo g + r) * 2 ^ (26 * (ylo g + r)))]
  --> ⊢ |… - ∑ r ∈ range (wr g (wo_len g)), lev T p.2 q.2 0 (xbase s q.1) (lo g + r) * 2 ^ (26 * (ylo g + r))| + |∑ r ∈ range (wr g (wo_len g)), lev T p.2 q.2 0 (xbase s q.1) (lo g + r) * 2 ^ (26 * (ylo g + r)) - Ye s (Hm (inb s) T) m p q| ≤ ↑(eY g) * 2 ^ unit s 0 p.1 m
  simp only [eY, d, if_true, Nat.cast_add, add_mul]
  --> ⊢ … ≤ ↑(dropped g s 0 (cl s q.1) p.1 m) * 2 ^ unit s 0 p.1 m + ↑(if wo_len g = 0 then 0 else scale (min (wr g 1) ((we0 g + 1) / 2 - ylo g)) (13 * we0 g) (unit s 0 p.1 m + 1)) * 2 ^ unit s 0 p.1 m
  refine (add_comm ..).trans_le (add_le_add (by simpa [nl, np, llo, d, gm, opd, zrel, ilo, icount, Ye, Hm] using G) ?_)
  --> ⊢ |∑ k ∈ range (wo_len g), dv (Y (64 * (ya s p.1 q.1 + (wo g - wo (gi s 0 (cl s q.1) p.1 0)) + k) + (8 * q.2 + p.2))) * 2 ^ (13 * we g k) - ∑ r ∈ range (wr g (wo_len g)), lev T p.2 q.2 0 (xbase s q.1) (lo g + r) * 2 ^ (26 * (ylo g + r))| ≤ ↑(if wo_len g = 0 then 0 else scale (min (wr g 1) ((we0 g + 1) / 2 - ylo g)) (13 * we0 g) (unit s 0 p.1 m + 1)) * 2 ^ unit s 0 p.1 m
  have S := Ragged.sum (R := ℝ) (o := wr g) (len := fun k => wr g (k + 1) - wr g k) (by rintro (_ | _ | _) <;> simp [wr] <;> split_ifs <;> omega) (a := 0)
  --> S : ∀ (f : ℕ → ℝ) (n : ℕ), ∑ i ∈ range (wr g (0 + n) - wr g 0), f i = ∑ p ∈ range n, ∑ k ∈ range (wr g (0 + p + 1) - wr g (0 + p)), f (wr g (0 + p) - wr g 0 + k)
  simp only [zero_add, show wr g 0 = 0 by simp [wr], tsub_zero] at S
  --> S : ∀ (f : ℕ → ℝ) (n : ℕ), ∑ x ∈ range (wr g n), f x = ∑ x ∈ range n, ∑ x_1 ∈ range (wr g (x + 1) - wr g x), f (wr g x + x_1)
  rw [S, ← sum_sub_distrib]
  --> ⊢ |∑ x ∈ range (wo_len g), (dv (Y (64 * (… + x) + (8 * q.2 + p.2))) * 2 ^ (13 * we g x) - ∑ x_1 ∈ range (wr g (x + 1) - wr g x), lev T p.2 q.2 0 (xbase s q.1) (lo g + (wr g x + x_1)) * 2 ^ (26 * (ylo g + (wr g x + x_1))))| ≤ …
  refine (abs_below (g := fun k => if k = 0 then (min (wr g 1) ((we0 g + 1) / 2 - ylo g) : ℕ) / 2 * 2 ^ (13 * we0 g) else 0) fun k hk => ?_).trans ?_
  --> k : ℕ;  hk : k < wo_len g
  --> ⊢ |dv (Y (64 * (… + k) + (8 * q.2 + p.2))) * 2 ^ (13 * we g k) - ∑ x ∈ range (wr g (k + 1) - wr g k), lev T p.2 q.2 0 (xbase s q.1) (lo g + (wr g k + x)) * 2 ^ (26 * (ylo g + (wr g k + x)))| ≤ if k = 0 then ↑… / 2 * 2 ^ (13 * we0 g) else 0
  · convert (abs_mul _ ((2 : ℝ) ^ (13 * we g k))).trans_le (mul_le_mul_of_nonneg_right ((w k hk).2 hc) (abs_nonneg _)) using 1
    --> ⊢ … = |(dv (Y (64 * (ya s p.1 q.1 + (wo g - wo (gi s 0 (cl s q.1) p.1 0)) + k) + (8 * q.2 + p.2))) - ∑ r ∈ range (wr g (k + 1) - wr g k), lev T p.2 q.2 0 (xbase s q.1) (lo g + wr g k + r) * 2 ^ (13 * (2 * (ylo g + wr g k) + 4 - we g k + 2 * r)) / 2 ^ 52) * 2 ^ (13 * we g k)|
    · rw [sub_mul, sum_mul]; congr! 3
      --> a✝ : x✝ ∈ range (wr g (k + 1) - wr g k)
      --> ⊢ lev T p.2 q.2 0 (xbase s q.1) (lo g + (wr g k + x✝)) * 2 ^ (26 * (ylo g + (wr g k + x✝))) = lev T p.2 q.2 0 (xbase s q.1) (lo g + wr g k + x✝) * 2 ^ (13 * (2 * (ylo g + wr g k) + 4 - we g k + 2 * x✝)) / 2 ^ 52 * 2 ^ (13 * we g k)
      have := (y k hk).2.2.2.2.2.2
      --> this : we0 g ≤ 2 * ylo g + 4
      rw [add_assoc]; field_simp; simp only [mul_assoc, ← pow_add]; congr 2; unfold we; /-> ⊢ 26 * (ylo g + (wr g k + x✝)) + 52 = 13 * ((2 * (ylo g + wr g k) + 4 - if k = 0 then we0 g else 2 * (ylo g + wr g k)) + 2 * x✝) + 13 * if k = 0 then we0 g else 2 * (ylo g + wr g k) -/ split <;> omega
    --> ⊢ (if k = 0 then … else 0) = ↑(min (wr g (k + 1) - wr g k) ((5 - (2 * (ylo g + wr g k) + 4 - we g k)) / 2)) / 2 * |2 ^ (13 * we g k)|
    rw [show (5 - _) / 2 = if k = 0 then (we0 g + 1) / 2 - ylo g else 0 by have := (y k hk).2.2.2.2.2.2; unfold we wr; rw [if_neg hk.not_ge]; /-> this : we0 g ≤ 2 * ylo g + 4  ⊢ (5 - (2 * (ylo g + if k = 0 then 0 else nh g - 1 + k + 0) + 4 - if k = 0 then we0 g else 2 * (ylo g + if k = 0 then 0 else nh g - 1 + k + 0))) / 2 = … -/ split <;> omega]
    --> ⊢ … = ↑(min (wr g (k + 1) - wr g k) (if k = 0 then (we0 g + 1) / 2 - ylo g else 0)) / 2 * |2 ^ (13 * we g k)|
    split_ifs with h <;> simp [we, h, wr.eq_1 g 0]
  --> ⊢ (∑ i ∈ range (wo_len g), if i = 0 then ↑… / 2 * 2 ^ (13 * we0 g) else 0) ≤ ↑(if wo_len g = 0 then 0 else scale (min (wr g 1) ((we0 g + 1) / 2 - ylo g)) (13 * we0 g) (unit s 0 p.1 m + 1)) * 2 ^ unit s 0 p.1 m
  rcases wo_len g with _ | _; /-> ⊢ (∑ i ∈ range 0, …) ≤ ↑(if 0 = 0 then 0 else …) * 2 ^ unit s 0 p.1 m -/ simp
  --> ⊢ (∑ i ∈ range (n✝ + 1), …) ≤ ↑(if n✝ + 1 = 0 then 0 else …) * 2 ^ unit s 0 p.1 m
  grw [if_neg (by simp), ← le_scale]; apply le_of_eq; simp; /-> ⊢ min ↑(wr g 1) ↑((we0 g + 1) / 2 - ylo g) / 2 * 2 ^ (13 * we0 g) = min ↑(wr g 1) ↑((we0 g + 1) / 2 - ylo g) * 2 ^ (13 * we0 g) / 2 ^ (unit s 0 p.1 m + 1) * 2 ^ unit s 0 p.1 m -/ field

lemma Z_ok (R : Dots s 0 c T Y) (M : Mixes s c u Y W) (C : Cuts c (tR s 1) (nW s 0) (nR s 1) W Z) (E : Skips s c (nr s) (Hm (inb s) T))
    (hu : c < 4 ∧ u < min (c + 1) 2) (n : ℕ) (hn : n < dm s) (p) (hp : p ∈ states (nr s)) (q) (hq : q ∈ states (nc s)) :
    (c < odd s q.1 p.1 n → Zv s Z n p q = 0) ∧
    |Zv s Z n p q - Ze s (2 * c + u) (Hm (inb s) T) n p q| ≤ eZ (gi s 0 (cl s q.1) p.1 n) * 2 ^ (26 * zlo (row s p.1 n)) / 2 ^ 12 := by
  obtain ⟨p1, p2⟩ := of_mem hp; obtain ⟨q1, q2⟩ := of_mem hq
  --> p1 : p.1 < nr s;  p2 : p.2 < 8;  q1 : q.1 < nc s;  q2 : q.2 < 8
  have f m hm := F.cells s hs _ p1 m hm _ q1
  --> f : ∀ m < dm s, cell_ok s p.1 m q.1 = 1
  simp only [cell_ok, y_ok, z_ok, ok_iff] at f
  have z := (f n hn).2.2
  --> z : ∀ r < zn (gi s 0 (cl s q.1) p.1 n), zbase s 1 q.1 + zrel s 1 (cl s q.1) 0 n p.1 (zlo (row s p.1 n) + r) < nR s 1 ∧ za s p.1 n q.1 + r / 2 < nW s 0 ∧ wR_ok (dR (tR s 1 + (zbase s 1 q.1 + zrel s 1 (cl s q.1) 0 n p.1 (zlo (row s p.1 n) + r)))) (odd s q.1 p.1 n) (za s p.1 n q.1) r = 1 ∧ (r % 2 = 1 ∨ w_ok (dW (tW s 0 + (za s p.1 n q.1 + r / 2))) s p.1 n q.1 (zlo (row s p.1 n) + r) = 1)
  obtain ⟨z0, z1⟩ := C.long (t := (zbase s 1 q.1 + zrel s 1 (cl s q.1) 0 n p.1 ·)) p2 q2 fun r hr => (z r hr).imp_right (.imp_right (·.1))
  --> z0 : c < odd s q.1 p.1 n → long Z (fun x => zbase s 1 q.1 + zrel s 1 (cl s q.1) 0 n p.1 x) (zlo (row s p.1 n)) (zn (gi s 0 (cl s q.1) p.1 n)) q.2 p.2 = 0
  refine ⟨z0, ?_⟩
  --> ⊢ |Zv s Z n p q - Ze s (2 * c + u) (Hm (inb s) T) n p q| ≤ ↑(eZ (gi s 0 (cl s q.1) p.1 n)) * 2 ^ (26 * zlo (row s p.1 n)) / 2 ^ 12
  by_cases hc : c < odd s q.1 p.1 n
  --> hc : c < odd s q.1 p.1 n
  · rw [Zv, z0 hc, Ze, sum_eq_zero fun m hm => ?_]; simp; /-> ⊢ 0 ≤ ↑(eZ (gi s 0 (cl s q.1) p.1 n)) * 2 ^ (26 * zlo (row s p.1 n)) / 2 ^ 12 -/ positivity
    --> m : ℕ;  hm : m ∈ range (dm s)  ⊢ loc s (2 * c + u) n m * Ye s (Hm (inb s) T) m p q / 2 ^ 391 = 0
    rw [mem_range] at hm
    --> hm : m < dm s
    by_cases h : c < odd s q.1 p.1 m
    --> h : c < odd s q.1 p.1 m
    · rw [Ye, sum_eq_zero fun r hr => mul_eq_zero.2 ((X_odd F hs hr hq hm).imp_left fun k => E p hp r hr (by clear * - h k; parity s))]; /-> ⊢ loc s (2 * c + u) n m * 0 / 2 ^ 391 = 0 -/ simp
    --> h : ¬c < odd s q.1 p.1 m
    obtain ⟨k, o, rfl, rfl⟩ : s < KS ∧ (n + m) % 2 = 1 ∧ c = 0 ∧ u = 0 := by unfold odd st at h hc; /-> hc : c < (p.1 + n + q.1) % if s < KS then 2 else 1;  h : ¬c < (p.1 + m + q.1) % if s < KS then 2 else 1 -/ split_ifs at h hc <;> omega
    --> ⊢ loc s (2 * 0 + 0) n m * Ye s (Hm (inb s) T) m p q / 2 ^ 391 = 0
    have := loc_flip hn hm k hu.1
    --> this : loc s (2 * 0 + 1) n m = (-1) ^ (n + m) * loc s (2 * 0) n m
    rw [show loc s _ n m = loc s 0 n m by simp [loc_eq hn hm, li, ri], (Nat.odd_iff.2 o).neg_one_pow] at this
    --> this : loc s 0 n m = -1 * loc s (2 * 0) n m
    simp; left; /-> ⊢ loc s 0 n m = 0 -/ linarith
  --> hc : ¬c < odd s q.1 p.1 n
  obtain ⟨t1, t2⟩ := F.tops s hs _ (F.blocks s hs _ q1).1 _ p1
  --> t1 : words s (gi s 0 (cl s q.1) p.1 0) ≤ 160
  --> t2 : ∀ n < dm s, zbound (gi s 0 (cl s q.1) p.1 0) (ti s n 0) (dm s) (zlo (row s p.1 n) + zn (gi s 0 (cl s q.1) p.1 n)) ≤ 32000
  have y m hm := Y_ok (m := m) F hs R E hp hq hm
  --> y : ∀ m < dm s, have g := gi s 0 (cl s q.1) p.1 m; |Yv s Y m p q| ≤ ↑(yn g) * 2 ^ (ye g + 189) ∧ |Yv s Y m p q - Ye s (Hm (inb s) T) m p q| ≤ ↑(eY g) * 2 ^ unit s 0 p.1 m
  generalize hv : 2 * c + u = v
  --> v : ℕ;  hv : 2 * c + u = v  ⊢ |Zv s Z n p q - Ze s v (Hm (inb s) T) n p q| ≤ …
  have t m (hm : m < dm s) : |loc s v n m - tval (ti s n m) v| ≤ 2 ^ tr (ti s n m) ∧ |loc s v n m| ≤ 5 * 2 ^ te (ti s n m) ∧
      |tval (ti s n m) v| ≤ 5 * 2 ^ te (ti s n m) := by
    have l := F.loc s hs n hn m hm
    --> l : wG_ok (dT (ti s n m)) s 0 0 n m = 1 ∧ ∀ v < 8, loc_ok (ti s n m) v = 1
    open_ok l
    --> l : (gS (dT (ti s n m)) = s ∧ gH (dT (ti s n m)) = 0 ∧ gK (dT (ti s n m)) = 0 ∧ gA (dT (ti s n m)) = n ∧ gM (dT (ti s n m)) = m) ∧ ∀ v < 8, |tt (ti s n m) v - tval (ti s n m) v| ≤ two (tr (ti s n m)) ∧ |tt (ti s n m) v| + two (tr (ti s n m)) ≤ 5 * two (te (ti s n m))
    have := l.2 v (by omega)
    --> this : |tt (ti s n m) v - tval (ti s n m) v| ≤ two (tr (ti s n m)) ∧ |tt (ti s n m) v| + two (tr (ti s n m)) ≤ 5 * two (te (ti s n m))
    simp only [Numerics.tt, l.1, two_eq, if_true] at this
    --> this : |loc s v n m - tval (ti s n m) v| ≤ 2 ^ tr (ti s n m) ∧ |loc s v n m| + 2 ^ tr (ti s n m) ≤ 5 * 2 ^ te (ti s n m)
    clear * - this; grind
  have g m : gi s 0 (cl s q.1) p.1 0 + m = gi s 0 (cl s q.1) p.1 m ∧ ti s n 0 + m = ti s n m := by simp [gi, ti]
  have b e m (hm : m < dm s) : |tval (ti s n m) v * Yv s Y m p q / 2 ^ e| ≤ zterm (gi s 0 (cl s q.1) p.1 m) (ti s n m) e := by
    grw [abs_div, abs_mul, (t m hm).2.2, (y m hm).1, zterm]
    --> ⊢ 5 * 2 ^ te (ti s n m) * (↑(yn (gi s 0 (cl s q.1) p.1 m)) * 2 ^ (ye (gi s 0 (cl s q.1) p.1 m) + 189)) / |2 ^ e| ≤ ↑(if yn (gi s 0 (cl s q.1) p.1 m) = 0 then 0 else scale (5 * yn (gi s 0 (cl s q.1) p.1 m)) (te (ti s n m) + (ye (gi s 0 (cl s q.1) p.1 m) + 189)) e)
    split_ifs with h; /-> h : yn (gi s 0 (cl s q.1) p.1 m) = 0  ⊢ 5 * 2 ^ te (ti s n m) * (↑(yn (gi s 0 (cl s q.1) p.1 m)) * 2 ^ (ye (gi s 0 (cl s q.1) p.1 m) + 189)) / |2 ^ e| ≤ ↑0 -/ simp [h]
    --> h : ¬yn (gi s 0 (cl s q.1) p.1 m) = 0  ⊢ … ≤ ↑(scale (5 * yn (gi s 0 (cl s q.1) p.1 m)) … e)
    grw [← le_scale]; apply le_of_eq; simp; /-> ⊢ … = 5 * ↑(yn (gi s 0 (cl s q.1) p.1 m)) * 2 ^ … -/ ring
  have ws := Ragged.sum (R := ℝ) wo.eq_1 1
  --> ws : ∀ (a n : ℕ), ∑ i ∈ range (wo (a + n) - wo a), 1 i = ∑ p ∈ range n, ∑ k ∈ range (wo_len (a + p)), 1 (wo (a + p) - wo a + k)
  simp only [Pi.one_apply, sum_const, card_range, nsmul_one] at ws
  --> ws : ∀ (a n : ℕ), ↑(wo (a + n) - wo a) = ∑ x ∈ range n, ↑(wo_len (a + x))
  rify at t1
  --> t1 : ↑(words s (gi s 0 (cl s q.1) p.1 0)) ≤ 160
  grw [abs_sub_le _ (∑ m ∈ range (dm s), tval (ti s n m) v * Yv s Y m p q / 2 ^ 391), Ze, ← sum_sub_distrib]
  --> ⊢ |Zv s Z n p q - ∑ m ∈ range (dm s), tval (ti s n m) v * Yv s Y m p q / 2 ^ 391| + |∑ x ∈ range (dm s), (tval (ti s n x) v * Yv s Y x p q / 2 ^ 391 - loc s v n x * Ye s (Hm (inb s) T) x p q / 2 ^ 391)| ≤ …
  refine (add_le_add (z1 hc _ (3 / 4 * words s (gi s 0 (cl s q.1) p.1 0) + 1) (by positivity) (by linarith) ?_ fun r hr => ?_)
    (abs_below (g := fun m => zerr (gi s 0 (cl s q.1) p.1 m) (ti s n m) (unit s 0 p.1 m) (26 * zlo (row s p.1 n) + 379) *
      (2 ^ (26 * zlo (row s p.1 n)) / 2 ^ 12)) fun m hm => ?_)).trans ?_
  --> ⊢ |…| / 2 ^ (26 * (zlo (row s p.1 n) + zn (gi s 0 (cl s q.1) p.1 n))) ≤ 32000 / 65536
  · specialize t2 n hn; rify [zbound, g] at t2
    --> t2 : ∑ x ∈ range (dm s), ↑(zterm (gi s 0 (cl s q.1) p.1 x) (ti s n x) (26 * … + 375)) ≤ 32000
    grw [← t2, ← abs_below (b _)]; apply le_of_eq; simp [← sum_div, abs_div]; /-> ⊢ |∑ i ∈ range (dm s), tval (ti s n i) v * Yv s Y i p q| / 2 ^ 391 / … = |∑ i ∈ range (dm s), tval (ti s n i) v * Yv s Y i p q| / 2 ^ (26 * (zlo (row s p.1 n) + zn (gi s 0 (cl s q.1) p.1 n)) + 375) / 65536 -/ ring
  rotate_left
  --> m : ℕ;  hm : m < dm s
  --> ⊢ |… - loc s v n m * Ye s (Hm (inb s) T) m p q / 2 ^ 391| ≤ ↑(zerr (gi s 0 (cl s q.1) p.1 m) (ti s n m) (unit s 0 p.1 m) (26 * zlo (row s p.1 n) + 379)) * (2 ^ (26 * zlo (row s p.1 n)) / 2 ^ 12)
  · grw [← sub_div, show ∀ a b c d : ℝ, a * b - c * d = c * (b - d) - (c - a) * b by intros; ring, abs_div, abs_sub, abs_mul, abs_mul,
      (t m hm).1, (t m hm).2.1, (y m hm).1, (y m hm).2, zerr, Nat.cast_add, ← le_scale, ← le_scale]
    apply le_of_eq; simp; field
  --> ⊢ (3 / 4 * ↑(words s (gi s 0 (cl s q.1) p.1 0)) + 1 + 32) / 64 * 2 ^ (26 * zlo (row s p.1 n)) + ∑ i ∈ range (dm s), ↑(zerr (gi s 0 (cl s q.1) p.1 i) (ti s n i) (unit s 0 p.1 i) (26 * zlo (row s p.1 n) + 379)) * (2 ^ (26 * zlo (row s p.1 n)) / 2 ^ 12) ≤ …
  · simp only [eZ, errZ, unpack (h := 0) F hs (by simp) q1 (by simpa [ga] using p1) (by simpa [gm] using hn), g, ← sum_mul]
    --> ⊢ … + (∑ i ∈ range (dm s), …) * … ≤ ↑(if True then 48 * words s (gi s 0 (cl s q.1) p.1 0) + 2200 + ∑ x ∈ range (dm s), zerr (gi s 0 (cl s q.1) p.1 x) (ti s n x) (unit s 0 p.1 x) (26 * zlo (row s p.1 n) + 379) else 0) * 2 ^ (26 * zlo (row s p.1 n)) / 2 ^ 12
    push_cast; /-> ⊢ … ≤ (48 * ↑(words s (gi s 0 (cl s q.1) p.1 0)) + 2200 + ∑ x ∈ range (dm s), ↑(zerr (gi s 0 (cl s q.1) p.1 x) (ti s n x) (unit s 0 p.1 x) (26 * zlo (row s p.1 n) + 379))) * 2 ^ (26 * zlo (row s p.1 n)) / 2 ^ 12 -/ linarith only [(by simp : (0 : ℝ) < 2 ^ (26 * zlo (row s p.1 n)))]
  --> r : ℕ;  hr : 2 * r < zn (gi s 0 (cl s q.1) p.1 n)
  --> ⊢ Near (W (64 * (za s p.1 n q.1 + r) + (8 * q.2 + p.2))) ((64 * …) / 2 ^ (26 * (zlo (row s p.1 n) + 2 * r)) + 144115190223339552) (3 / 4 * ↑(words s (gi s 0 (cl s q.1) p.1 0)) + 1)
  obtain ⟨-, w0, -, w⟩ := z _ hr
  --> w0 : za s p.1 n q.1 + 2 * r / 2 < nW s 0
  --> w : 2 * r % 2 = 1 ∨ w_ok (dW (tW s 0 + (za s p.1 n q.1 + 2 * r / 2))) s p.1 n q.1 (zlo (row s p.1 n) + 2 * r) = 1
  replace w := w.resolve_left (by simp)
  --> w : w_ok (dW (tW s 0 + (za s p.1 n q.1 + 2 * r / 2))) s p.1 n q.1 (zlo (row s p.1 n) + 2 * r) = 1
  generalize zlo (row s p.1 n) + 2 * r = i at w ⊢
  --> i : ℕ;  w : w_ok (dW (tW s 0 + (za s p.1 n q.1 + 2 * r / 2))) s p.1 n q.1 i = 1
  --> ⊢ Near … (… / 2 ^ (26 * i) + 144115190223339552) …
  obtain ⟨m0, d, m2, e1, e2, e3, sm⟩ := small_outside (gi s 0 (cl s q.1) p.1 0) (ti s n 0) i (dm s)
  --> m0 d m2 : ℕ;  e1 : mhi (gi s 0 (cl s q.1) p.1 0) (ti s n 0) i (dm s) = m0 + d
  --> e2 : mlo (m0 + d) (gi s 0 (cl s q.1) p.1 0) (ti s n 0) i = m0;  e3 : dm s = m0 + d + m2
  --> sm : ∀ m < dm s, m < m0 ∨ m0 + d ≤ m → small (gi s 0 (cl s q.1) p.1 0 + m) (ti s n 0 + m) i = 1
  open_ok w; simp only [e1, e2, Nat.mul_div_cancel_left _ two_pos] at w
  obtain ⟨K, hK, e⟩ := M (64 * (za s p.1 n q.1 + r) + (8 * q.2 + p.2)) (by omega)
  --> K : Ker;  hK : WinOk K Y (nD s 0)
  --> e : W (64 * (za s p.1 n q.1 + r) + (8 * q.2 + p.2)) = stW K (tW s 0) (tD s 0) u c (64 * (za s p.1 n q.1 + r) + (8 * q.2 + p.2))
  have he : 8 * q.2 + p.2 < 64 := by omega
  simp only [e, stW, Nat.mul_add_div (by simp : 0 < 64), Nat.div_eq_of_lt he, add_zero, Nat.mul_add_mod, Nat.mod_eq_of_lt he]
  --> ⊢ Near (if c < fl (dW (tW s 0 + (za s p.1 n q.1 + r))) then 0 else (K (64 * wT (dW (tW s 0 + (za s p.1 n q.1 + r))) + (8 * q.2 + p.2)) (tD s 0 + wT (dW (tW s 0 + (za s p.1 n q.1 + r)))) (wX (dW (tW s 0 + (za s p.1 n q.1 + r))) + 88 * (2 * c + u)) (wN (dW (tW s 0 + (za s p.1 n q.1 + r)))) % 1152921504606846976 + wN (dW (tW s 0 + (za s p.1 n q.1 + r))) / 2 + 144115190223339552) % 1152921504606846976) … …
  rw [hK _ _ _ _ (by omega)]
  simp only [w.2.1, if_neg hc, hv, ← add_assoc _ m0]
  rw [Ragged.sum wo.eq_1]
  refine ((((Near.sum fun j hj => Near.sum (δ := fun _ => 3 / 4) (v := fun k => tval (ti s n (m0 + j)) v * (dv (Y (64 * (ya s p.1 q.1 +
    (wo (gi s 0 (cl s q.1) p.1 (m0 + j)) - wo (gi s 0 (cl s q.1) p.1 0)) + k) + (8 * q.2 + p.2))) * 2 ^ (13 * we (gi s 0 (cl s q.1) p.1 (m0 + j)) k)) /
    2 ^ (26 * i + 385) - 1 / 2) fun k hk => ?_).mod.add (near_self _)).add (near_self _)).mod).mono rfl ?_
  --> j : ℕ;  hj : j < d;  k : ℕ;  hk : k < wo_len (gi s 0 (cl s q.1) p.1 0 + m0 + j)  ⊢ (long)
  · rw [add_assoc, (g _).1] at hk
    --> hk : k < wo_len (gi s 0 (cl s q.1) p.1 (m0 + j))  ⊢ (long)
    obtain ⟨y1, -, -, -, y2, _, -⟩ := (f _ (by omega)).2.1 k hk
    --> y1 : ya s p.1 q.1 + (wo (gi s 0 (cl s q.1) p.1 (m0 + j)) - wo (gi s 0 (cl s q.1) p.1 0)) + k < nD s 0
    --> y2 : dK (tD s 0 + (ya s p.1 q.1 + (wo (gi s 0 (cl s q.1) p.1 (m0 + j)) - wo (gi s 0 (cl s q.1) p.1 0)) + k)) = 704 * (m0 + j) + 50 - 2 * we (gi s 0 (cl s q.1) p.1 (m0 + j)) k
    --> left✝ : we (gi s 0 (cl s q.1) p.1 (m0 + j)) k ≤ 25  ⊢ (long)
    have a := Ragged.mono wo.eq_1 (Nat.le_add_right (gi s 0 (cl s q.1) p.1 0) m0)
    --> a : wo (gi s 0 (cl s q.1) p.1 0) ≤ wo (gi s 0 (cl s q.1) p.1 0 + m0)  ⊢ (long)
    have b := Ragged.mono wo.eq_1 (Nat.le_add_right (gi s 0 (cl s q.1) p.1 0 + m0) j)
    --> b : wo (gi s 0 (cl s q.1) p.1 0 + m0) ≤ wo (gi s 0 (cl s q.1) p.1 0 + m0 + j)  ⊢ (long)
    rw [add_assoc _ m0, (g (_ + _)).1] at b ⊢
    --> b : wo (gi s 0 (cl s q.1) p.1 0 + m0) ≤ wo (gi s 0 (cl s q.1) p.1 (m0 + j))  ⊢ (long)
    have N := near_tfield (R.bound F hs (by simp) y1 he).2 (ti s n (m0 + j)) v (26 * i + 325 - 13 * we (gi s 0 (cl s q.1) p.1 (m0 + j)) k)
    have := (g (m0 + j)).2
    --> this : ti s n 0 + (m0 + j) = ti s n (m0 + j)  ⊢ (long)
    generalize gi s 0 (cl s q.1) p.1 (m0 + j) = g' at *
    --> g' : ℕ;  hk : k < wo_len g';  y1 : ya s p.1 q.1 + (wo g' - wo (gi s 0 (cl s q.1) p.1 0)) + k < nD s 0
    --> y2 : dK (tD s 0 + (ya s p.1 q.1 + (wo g' - wo (gi s 0 (cl s q.1) p.1 0)) + k)) = 704 * (m0 + j) + 50 - 2 * we g' k
    --> left✝ : we g' k ≤ 25;  b : wo (gi s 0 (cl s q.1) p.1 0 + m0) ≤ wo g'
    --> N : Near (wterm (Y (64 * (ya s p.1 q.1 + (wo g' - wo (gi s 0 (cl s q.1) p.1 0)) + k) + (8 * q.2 + p.2))) (tfield (ti s n (m0 + j)) v (26 * i + 325 - 13 * we g' k)) (tfield (ti s n (m0 + j)) v (26 * i + 325 - 13 * we g' k + 60))) (dv (Y (64 * (ya s p.1 q.1 + (wo g' - wo (gi s 0 (cl s q.1) p.1 0)) + k) + (8 * q.2 + p.2))) * (tval (ti s n (m0 + j)) v / 2 ^ (26 * i + 325 - 13 * we g' k)) / 2 ^ 60 - 1 / 2) (3 / 4)
    --> ⊢ (long)
    rw [add_right_comm (64 * _), ← mul_add, add_assoc (tD s 0), show ya s p.1 q.1 + _ + (_ + k) = ya s p.1 q.1 + (wo g' - wo (gi s 0 (cl s q.1) p.1 0)) + k by omega, y2]
    replace w := w.1
    --> w : i < 10  ⊢ (long)
    convert N using 2
    --> ⊢ TC (704 * ti s n 0 + 4 * i + 88 * v + (704 * (m0 + j) + 50 - 2 * we g' k)) = tfield (ti s n (m0 + j)) v (26 * i + 325 - 13 * we g' k)
    iterate 2 rw [TC]; congr 1 <;> omega
    --> ⊢ tval (ti s n (m0 + j)) v * (dv (Y (64 * (ya s p.1 q.1 + (wo g' - wo (gi s 0 (cl s q.1) p.1 0)) + k) + (8 * q.2 + p.2))) * 2 ^ (13 * we g' k)) / 2 ^ (26 * i + 385) = dv (Y (64 * (ya s p.1 q.1 + (wo g' - wo (gi s 0 (cl s q.1) p.1 0)) + k) + (8 * q.2 + p.2))) * (tval (ti s n (m0 + j)) v / 2 ^ (26 * i + 325 - 13 * we g' k)) / 2 ^ 60
    rw [pow_sub₀ _ two_ne_zero (by omega)]; /-> ⊢ … = … * (tval (ti s n (m0 + j)) v / (2 ^ (26 * i + 325) * (2 ^ (13 * we g' k))⁻¹)) / 2 ^ 60 -/ field
  obtain ⟨ρ, _, r1, r2⟩ := div_add_frac (wo (gi s 0 (cl s q.1) p.1 0 + m0 + d) - wo (gi s 0 (cl s q.1) p.1 0 + m0)) 2 two_pos
  --> ρ : ℝ;  left✝ : 0 ≤ ρ;  r1 : ρ ≤ 1 - 1 / ↑2
  --> r2 : ↑((wo (gi s 0 (cl s q.1) p.1 0 + m0 + d) - wo (gi s 0 (cl s q.1) p.1 0 + m0)) / 2) = ↑(wo (gi s 0 (cl s q.1) p.1 0 + m0 + d) - wo (gi s 0 (cl s q.1) p.1 0 + m0)) / ↑2 - ρ
  --> ⊢ (long)
  replace sm m (hm : m < dm s) (h : m < m0 ∨ m0 + d ≤ m) : |tval (ti s n m) v * Yv s Y m p q / 2 ^ (26 * i + 385)| ≤ wo_len (gi s 0 (cl s q.1) p.1 m) * (3 / 4) := by
    specialize sm m hm h; simp only [small, ok_iff, g] at sm
    --> sm : yn (gi s 0 (cl s q.1) p.1 m) = 0 ∨ te (ti s n m) + ye (gi s 0 (cl s q.1) p.1 m) < 26 * i + 220 ∧ zterm (gi s 0 (cl s q.1) p.1 m) (ti s n m) (26 * i + 383) ≤ 3 * wo_len (gi s 0 (cl s q.1) p.1 m)
    have := (b (26 * i + 383) m hm).trans (Nat.cast_le.2 (sm.symm.elim And.right fun h => by simp [zterm, h]))
    --> this : |tval (ti s n m) v * Yv s Y m p q / 2 ^ (26 * i + 383)| ≤ ↑(3 * wo_len (gi s 0 (cl s q.1) p.1 m))
    simp [abs_div] at this ⊢; /-> this : |tval (ti s n m) v| * |Yv s Y m p q| / 2 ^ (26 * i + 383) ≤ 3 * ↑(wo_len (gi s 0 (cl s q.1) p.1 m))  ⊢ |tval (ti s n m) v| * |Yv s Y m p q| / 2 ^ (26 * i + 385) ≤ ↑(wo_len (gi s 0 (cl s q.1) p.1 m)) * (3 / 4) -/ linear_combination this / 4
  have s1 := abs_le.1 (abs_below (n := m0) fun m h => sm m (by omega) (by omega))
  --> s1 : -∑ i ∈ range m0, ↑(wo_len (gi s 0 (cl s q.1) p.1 i)) * (3 / 4) ≤ ∑ i_1 ∈ range m0, tval (ti s n i_1) v * Yv s Y i_1 p q / 2 ^ (26 * i + 385) ∧ ∑ i_1 ∈ range m0, tval (ti s n i_1) v * Yv s Y i_1 p q / 2 ^ (26 * i + 385) ≤ ∑ i ∈ range m0, ↑(wo_len (gi s 0 (cl s q.1) p.1 i)) * (3 / 4)
  --> ⊢ (long)
  have s2 := abs_le.1 (abs_below (n := m2) fun m h => sm (m0 + d + m) (by omega) (by omega))
  --> s2 : -∑ i ∈ range m2, ↑(wo_len (gi s 0 (cl s q.1) p.1 (m0 + d + i))) * (3 / 4) ≤ ∑ i_1 ∈ range m2, tval (ti s n (m0 + d + i_1)) v * Yv s Y (m0 + d + i_1) p q / 2 ^ (26 * i + 385) ∧ ∑ i_1 ∈ range m2, tval (ti s n (m0 + d + i_1)) v * Yv s Y (m0 + d + i_1) p q / 2 ^ (26 * i + 385) ≤ ∑ i ∈ range m2, ↑(wo_len (gi s 0 (cl s q.1) p.1 (m0 + d + i))) * (3 / 4)
  --> ⊢ (long)
  rw [r2, words, ws, ws, e3, ← le_sub_iff_add_le', abs_le]
  have g' a b : gi s 0 (cl s q.1) p.1 a + b = gi s 0 (cl s q.1) p.1 (a + b) := by simp [gi, add_assoc]
  simp only [sum_range_add, add_assoc, g', zero_add, sum_sub_distrib, sum_const, card_range, nsmul_eq_mul, ← sum_div, ← mul_sum, ← sum_mul, Yv] at s1 s2 ⊢
  push_cast at r1 ⊢
  --> r1 : ρ ≤ 1 - 1 / 2  ⊢ (long)
  exact ⟨by linear_combination s1.2 + s2.2 + r1, by linear_combination s1.1 + s2.1 + ‹0 ≤ ρ›⟩


end Numerics
end
end

section -- A.Site


/-! The rounding errors of one site. -/

open Finset
noncomputable section
set_option exponentiation.threshold 1000
namespace Numerics
set_option allowUnsafeReducibility true
attribute [local irreducible] Nat.mul Nat.sub Nat.mod Nat.div Nat.pow Finset.sum npowRec

variable {T T' Y W Z Z' D D' V : Tab} {H H' : Mat} {s c u v h ka al be m n : ℕ} {p q : ℕ × ℕ}

variable (F : Facts) (hs : s < NS)
include F hs

lemma F_ok {E : ℕ → Mat} (R : Dots s 1 c Z D) (hZ : ∀ n < dm s, ∀ p ∈ states (nr s), ∀ q ∈ states (nc s), (c < odd s q.1 p.1 n → Zv s Z n p q = 0) ∧
    |Zv s Z n p q - E n p q| ≤ eZ (gi s 0 (cl s q.1) p.1 n) * 2 ^ (26 * zlo (row s p.1 n)) / 2 ^ 12) (hp : p ∈ states (nc s)) (hq : q ∈ states (nc s)) :
    (c < odd s q.1 p.1 0 → Fv s D p q = 0) ∧ |Fv s D p q| ≤ fbound s p.1 q.1 * (2 ^ vexp s p.1 q.1 / 512) ∧
    |Fv s D p q - Fe s E p q| ≤ eF (pair s p.1 q.1) * 2 ^ unit s 1 0 0 ∧ ∀ A, Agree A D (64 * nD s 1) → ∀ e, let y := atP s p.1 q.1
    Near (∑ r ∈ range (pN y), (∑ k ∈ range (pP y), pterm (A (64 * (pT y + (r * pP y + k)) + (8 * p.2 + q.2))) (26 * (pL y + r) + 319) e) % 1152921504606846976)
      (Fv s D p q * (2 ^ 200 * 2 ^ 59 / 2 ^ e)) (lo_len (pair s p.1 q.1) * (5 / 4)) := by
  obtain ⟨p1, p2⟩ := of_mem hp; obtain ⟨q1, q2⟩ := of_mem hq
  --> p1 : p.1 < nc s;  p2 : p.2 < 8;  q1 : q.1 < nc s;  q2 : q.2 < 8
  have f := F.pairs s hs _ p1 _ q1
  --> f : pair_ok s p.1 q.1 = 1
  simp only [pair_ok, f_ok, wP_ok, ok_iff, lo_len] at f
  obtain ⟨P, -, -, f, -⟩ := f
  --> P : pL (atP s p.1 q.1) = llo (pair s p.1 q.1) ∧ pN (atP s p.1 q.1) = nl (pair s p.1 q.1) ∧ pP (atP s p.1 q.1) = np (pair s p.1 q.1) ∧ pT (atP s p.1 q.1) = fa s p.1 q.1
  --> f : ∀ r < nl (pair s p.1 q.1) * np (pair s p.1 q.1), fa s p.1 q.1 + r < nD s 1 ∧ wD_ok (dD (tD s 1 + (fa s p.1 q.1 + r))) (odd s q.1 p.1 0) (lo (pair s p.1 q.1) + r) (zbase s 1 q.1) 4 1 = 1 ∧ eX (dE (tD s 1 + (fa s p.1 q.1 + r))) = xbase s p.1
  replace f r (hr : r < nl (pair s p.1 q.1)) k (hk : k < np (pair s p.1 q.1)) := f (r * np (pair s p.1 q.1) + k) (by nlinarith only [hr, hk])
  --> f : ∀ r < nl (pair s p.1 q.1), ∀ k < np (pair s p.1 q.1), fa s p.1 q.1 + (r * np (pair s p.1 q.1) + k) < nD s 1 ∧ wD_ok (dD (tD s 1 + (fa s p.1 q.1 + (r * np (pair s p.1 q.1) + k)))) (odd s q.1 p.1 0) (lo (pair s p.1 q.1) + (r * np (pair s p.1 q.1) + k)) (zbase s 1 q.1) 4 1 = 1 ∧ eX (dE (tD s 1 + (fa s p.1 q.1 + (r * np (pair s p.1 q.1) + k)))) = xbase s p.1
  have w r hr k hk := R.word F hs (by simp) (f r hr k hk).1 q2 p2 (f r hr k hk).2.1 (f r hr k hk).2.2
  --> w : ∀ r < nl (pair s p.1 q.1), ∀ k < np (pair s p.1 q.1), have w := dv (D (64 * (fa s p.1 q.1 + (r * np (pair s p.1 q.1) + k)) + (8 * p.2 + q.2))); (c < odd s q.1 p.1 0 → w = 0) ∧ (¬c < odd s q.1 p.1 0 → |w - ∑ r_1 ∈ range 1, lev Z q.2 p.2 (zbase s 1 q.1) (xbase s p.1) (lo (pair s p.1 q.1) + (r * np (pair s p.1 q.1) + k) + r_1) * 2 ^ (13 * (4 + 2 * r_1)) / 2 ^ 52| ≤ ↑(min 1 ((5 - 4) / 2)) / 2)
  have b r hr k hk := R.bound F hs (by simp) (f r hr k hk).1 (by omega : 8 * p.2 + q.2 < 64)
  --> b : ∀ r < nl (pair s p.1 q.1), ∀ k < np (pair s p.1 q.1), |dv (D (64 * (fa s p.1 q.1 + (r * np (pair s p.1 q.1) + k)) + (8 * p.2 + q.2)))| ≤ ↑(dB (tD s 1 + (fa s p.1 q.1 + (r * np (pair s p.1 q.1) + k)))) ∧ |dv (D (64 * (fa s p.1 q.1 + (r * np (pair s p.1 q.1) + k)) + (8 * p.2 + q.2)))| ≤ 2 ^ 58
  have k : cl s p.1 < ga s 1 ∧ 0 < gm s 1 := by simp [ga, gm, F.blocks s hs _ p1]
  have d := unpack F hs (by simp) q1 k.1 k.2
  --> d : have d := dG (gi s 1 (cl s q.1) (cl s p.1) 0); gS d = s ∧ gH d = 1 ∧ gK d = cl s q.1 ∧ gA d = cl s p.1 ∧ gM d = 0
  have G := group (z := zbase s 1 q.1) F hs (by simp) (F.blocks s hs _ q1).1 k.1 k.2 p1 (by simp [xka]) q2 p2 R.1 rfl fun n hn be hb i hi => by
    --> n : ℕ;  hn : n < dm s;  be : ℕ;  hb : be < nr s;  i : ℕ
    --> hi : i < icount s 1 (cl s q.1) (cl s p.1) n be
    --> ⊢ zbase s 1 q.1 + zrel s 1 (cl s q.1) (cl s p.1) n be (ilo s 1 (cl s p.1) n be + i) < nIn s 1
    have := F.cells s hs _ hb n hn _ q1
    --> this : cell_ok s be n q.1 = 1
    open_ok this; simpa [zrel, ilo, nIn] using (this.2.2 i (by simpa [icount] using hi)).1
  simp only [Fv, fbound, ← pair.eq_1, P, lo_len] at d G ⊢
  --> d : gS (dG (pair s p.1 q.1)) = s ∧ gH (dG (pair s p.1 q.1)) = 1 ∧ gK (dG (pair s p.1 q.1)) = cl s q.1 ∧ gA (dG (pair s p.1 q.1)) = cl s p.1 ∧ gM (dG (pair s p.1 q.1)) = 0
  --> ⊢ (long)
  generalize pair s p.1 q.1 = g at *
  --> g : ℕ
  --> P : pL (atP s p.1 q.1) = llo g ∧ pN (atP s p.1 q.1) = nl g ∧ pP (atP s p.1 q.1) = np g ∧ pT (atP s p.1 q.1) = fa s p.1 q.1
  --> f : ∀ r < nl g, ∀ k < np g, fa s p.1 q.1 + (r * np g + k) < nD s 1 ∧ wD_ok (dD (tD s 1 + (fa s p.1 q.1 + (r * np g + k)))) (odd s q.1 p.1 0) (lo g + (r * np g + k)) (zbase s 1 q.1) 4 1 = 1 ∧ eX (dE (tD s 1 + (fa s p.1 q.1 + (r * np g + k)))) = xbase s p.1
  --> w : ∀ r < nl g, ∀ k < np g, have w := dv (D (64 * (fa s p.1 q.1 + (r * np g + k)) + (8 * p.2 + q.2))); (c < odd s q.1 p.1 0 → w = 0) ∧ (¬c < odd s q.1 p.1 0 → |w - ∑ r_1 ∈ range 1, lev Z q.2 p.2 (zbase s 1 q.1) (xbase s p.1) (lo g + (r * np g + k) + r_1) * 2 ^ (13 * (4 + 2 * r_1)) / 2 ^ 52| ≤ ↑(min 1 ((5 - 4) / 2)) / 2)
  --> b : ∀ r < nl g, ∀ k < np g, |dv (D (64 * (fa s p.1 q.1 + (r * np g + k)) + (8 * p.2 + q.2)))| ≤ ↑(dB (tD s 1 + (fa s p.1 q.1 + (r * np g + k)))) ∧ |dv (D (64 * (fa s p.1 q.1 + (r * np g + k)) + (8 * p.2 + q.2)))| ≤ 2 ^ 58
  --> d : gS (dG g) = s ∧ gH (dG g) = 1 ∧ gK (dG g) = cl s q.1 ∧ gA (dG g) = cl s p.1 ∧ gM (dG g) = 0
  --> G : |∑ x ∈ range (nl g), ∑ x_1 ∈ range (np g), lev Z q.2 p.2 (zbase s 1 q.1) (xbase s p.1) (lo g + (x * np g + x_1)) * 2 ^ (26 * (llo g + x)) - ∑ n ∈ range (gm s (1 - 1)), ∑ p_1 ∈ states (nr s), opd Z s 1 (zbase s 1 q.1) (cl s q.1) (cl s p.1) (0 + n) q.2 p_1 * Xm s (0 + n) p_1 (p.1, p.2)| ≤ ∑ x ∈ range (gm s (1 - 1)), ↑(dropped g s 1 (cl s q.1) (cl s p.1) (0 + x)) * 2 ^ unit s 1 (cl s p.1) (0 + x)
  --> ⊢ (long)
  refine (fun z0 k => ⟨z0, k z0⟩ : ∀ a : _, (_ → _) → _ ∧ _) (fun h => ?_) fun z0 => ⟨?_, ?_, fun A hA e => ?_⟩
  --> h : c < odd s q.1 p.1 0
  --> ⊢ ∑ r ∈ range (nl g), ∑ k ∈ range (np g), dv (D (64 * (fa s p.1 q.1 + (r * np g + k)) + (8 * p.2 + q.2))) * 2 ^ (26 * (llo g + r)) = 0
  · exact sum_eq_zero fun r hr => sum_eq_zero fun k hk => by simp [(w r (mem_range.1 hr) k (mem_range.1 hk)).1 h]
  --> z0 : c < odd s q.1 p.1 0 → ∑ r ∈ range (nl g), ∑ k ∈ range (np g), dv (D (64 * (fa s p.1 q.1 + (r * np g + k)) + (8 * p.2 + q.2))) * 2 ^ (26 * (llo g + r)) = 0
  --> ⊢ |∑ r ∈ range (nl g), ∑ k ∈ range (np g), dv (D (64 * (fa s p.1 q.1 + (r * np g + k)) + (8 * p.2 + q.2))) * 2 ^ (26 * (llo g + r))| ≤ ↑(∑ x ∈ range (nl g * np g), scale (dB (tD s 1 + (fa s p.1 q.1 + x))) (26 * (llo g + x / np g) + 9) (vexp s p.1 q.1)) * (2 ^ vexp s p.1 q.1 / 512)
  · simp only [mul_comm (nl g), sum_blocks, Nat.cast_sum, sum_mul]
    --> ⊢ … ≤ ∑ x ∈ range (nl g), ∑ i ∈ range (np g), ↑(scale (dB (tD s 1 + (fa s p.1 q.1 + (np g * x + i)))) (26 * (llo g + (np g * x + i) / np g) + 9) (vexp s p.1 q.1)) * (2 ^ vexp s p.1 q.1 / 512)
    refine abs_below fun r hr => abs_below fun k hk => ?_
    --> r : ℕ;  hr : r < nl g;  k : ℕ;  hk : k < np g
    --> ⊢ |…| ≤ ↑(scale (dB (tD s 1 + (fa s p.1 q.1 + (np g * r + k)))) (26 * (llo g + (np g * r + k) / np g) + 9) (vexp s p.1 q.1)) * (2 ^ vexp s p.1 q.1 / 512)
    grw [abs_mul, (b r hr k hk).1, ← le_scale, Nat.mul_add_div (by omega), Nat.div_eq_of_lt hk, mul_comm r]
    --> ⊢ ↑… * |2 ^ (26 * (llo g + r))| ≤ ↑(dB (tD s 1 + (fa s p.1 q.1 + (np g * r + k)))) * 2 ^ (26 * (llo g + (r + 0)) + 9) / 2 ^ vexp s p.1 q.1 * (2 ^ vexp s p.1 q.1 / 512)
    apply le_of_eq; simp; /-> ⊢ … * 2 ^ (26 * (llo g + r)) = … * 2 ^ (26 * (llo g + r) + 9) / 2 ^ vexp s p.1 q.1 * (2 ^ vexp s p.1 q.1 / 512) -/ field
  rotate_left
  --> z0 : c < odd s q.1 p.1 0 → ∑ r ∈ range (nl g), ∑ k ∈ range (np g), dv (D (64 * (fa s p.1 q.1 + (r * np g + k)) + (8 * p.2 + q.2))) * 2 ^ (26 * (llo g + r)) = 0
  --> A : Tab;  hA : Agree A D (64 * nD s 1);  e : ℕ
  --> ⊢ Near (∑ x ∈ range (nl g), (∑ x_1 ∈ range (np g), pterm (A (64 * (fa s p.1 q.1 + (x * np g + x_1)) + (8 * p.2 + q.2))) (26 * (llo g + x) + 319) e) % 1152921504606846976) ((∑ r ∈ range (nl g), ∑ k ∈ range (np g), dv (D (64 * (fa s p.1 q.1 + (r * np g + k)) + (8 * p.2 + q.2))) * 2 ^ (26 * (llo g + r))) * (2 ^ 200 * 2 ^ 59 / 2 ^ e)) (↑(nl g * np g) * (5 / 4))
  · rw [sum_below fun r hr => by rw [sum_below fun k hk => by rw [hA]; have := (f r hr k hk).1; /-> r : ℕ;  hr : r < nl g;  k : ℕ;  hk : k < np g;  this : fa s p.1 q.1 + (r * np g + k) < nD s 1  ⊢ 64 * (fa s p.1 q.1 + (r * np g + k)) + (8 * p.2 + q.2) < 64 * nD s 1 -/ omega]]
    --> ⊢ Near (∑ i ∈ range (nl g), (∑ i_1 ∈ range (np g), pterm (D (64 * (fa s p.1 q.1 + (i * np g + i_1)) + (8 * p.2 + q.2))) (26 * (llo g + i) + 319) e) % 1152921504606846976) … (↑(nl g * np g) * (5 / 4))
    simpa only [sum_mul, sum_const, card_range, nsmul_eq_mul, Nat.cast_mul, mul_assoc] using
      Near.sum fun r hr => (Near.sum fun k hk => near_pterm (b r hr k hk).2 (26 * (llo g + r)) e).mod
  --> z0 : c < odd s q.1 p.1 0 → ∑ r ∈ range (nl g), ∑ k ∈ range (np g), dv (D (64 * (fa s p.1 q.1 + (r * np g + k)) + (8 * p.2 + q.2))) * 2 ^ (26 * (llo g + r)) = 0
  --> ⊢ |∑ r ∈ range (nl g), ∑ k ∈ range (np g), dv (D (64 * (fa s p.1 q.1 + (r * np g + k)) + (8 * p.2 + q.2))) * 2 ^ (26 * (llo g + r)) - Fe s E p q| ≤ ↑(eF g) * 2 ^ unit s 1 0 0
  refine (abs_sub_le _ (Fe s (Zv s Z) p q) _).trans ?_
  --> ⊢ |… - Fe s (Zv s Z) p q| + |Fe s (Zv s Z) p q - Fe s E p q| ≤ ↑(eF g) * 2 ^ unit s 1 0 0
  simp only [eF, d, one_ne_zero, if_false, sum_add_distrib, Nat.cast_add, add_mul, Nat.cast_sum, sum_mul]
  --> ⊢ … ≤ ∑ i ∈ range (dm s), ↑(dropped g s 1 (cl s q.1) (cl s p.1) i) * 2 ^ unit s 1 0 0 + ∑ x ∈ range (dm s), ∑ i ∈ range (nr s), ↑(ferr s (cl s q.1) i x (xeat s (cl s p.1) i x)) * 2 ^ unit s 1 0 0
  apply add_le_add
  --> ⊢ |∑ r ∈ range (nl g), ∑ k ∈ range (np g), dv (D (64 * (fa s p.1 q.1 + (r * np g + k)) + (8 * p.2 + q.2))) * 2 ^ (26 * (llo g + r)) - Fe s (Zv s Z) p q| ≤ ∑ i ∈ range (dm s), ↑(dropped g s 1 (cl s q.1) (cl s p.1) i) * 2 ^ unit s 1 0 0
  · by_cases hc : c < odd s q.1 p.1 0
    --> hc : c < odd s q.1 p.1 0
    · rw [z0 hc, Fe, sum_below fun n hn => sum_eq_zero fun r hr =>
        mul_eq_zero.2 ((X_odd F hs hr hp hn).imp_left fun h => (hZ n hn r hr q hq).1 (by clear * - h hc; /-> n : ℕ;  r : ℕ × ℕ;  h : odd s p.1 r.1 n = 0  ⊢ c < odd s q.1 r.1 n -/ parity s))]
      --> ⊢ |0 - ∑ i ∈ range (dm s), 0| ≤ ∑ i ∈ range (dm s), ↑(dropped g s 1 (cl s q.1) (cl s p.1) i) * 2 ^ unit s 1 0 0
      simp; /-> ⊢ 0 ≤ ∑ i ∈ range (dm s), ↑(dropped g s 1 (cl s q.1) (cl s p.1) i) * 2 ^ unit s 1 0 0 -/ positivity
    --> hc : ¬c < odd s q.1 p.1 0
    rw [sum_below fun r hr => sum_below fun k hk => by have := (w r hr k hk).2 hc; simp [sub_eq_zero] at this; /-> r : ℕ;  hr : r < nl g;  k : ℕ;  hk : k < np g;  this : dv (D (64 * (fa s p.1 q.1 + (r * np g + k)) + (8 * p.2 + q.2))) = lev Z q.2 p.2 (zbase s 1 q.1) (xbase s p.1) (lo g + (r * np g + k))  ⊢ dv (D (64 * (fa s p.1 q.1 + (r * np g + k)) + (8 * p.2 + q.2))) * 2 ^ (26 * (llo g + r)) = ?m.1104 r k -/ rw [this]]
    --> ⊢ |∑ i ∈ range (nl g), ∑ i_1 ∈ range (np g), lev Z q.2 p.2 (zbase s 1 q.1) (xbase s p.1) (lo g + (i * np g + i_1)) * 2 ^ (26 * (llo g + i)) - Fe s (Zv s Z) p q| ≤ …
    have u a n : unit s 1 (cl s a) n = unit s 1 0 0 := by unfold unit prec; /-> ⊢ (if 1 = 0 then yprec (row s (cl s a) n) else zb s - gd s) - 26 = (if 1 = 0 then yprec (row s 0 0) else zb s - gd s) - 26 -/ rw [if_neg one_ne_zero, if_neg one_ne_zero]
    simp only [u] at G
    --> G : … ≤ ∑ x ∈ range (gm s (1 - 1)), … * 2 ^ unit s 1 0 0
    simp only [gm, opd, zrel, ilo, icount, Fe, Zv, one_ne_zero, if_false, if_true, zero_add, Nat.sub_self] at G ⊢
    --> G : |… - ∑ x ∈ range (dm s), ∑ x_1 ∈ states (nr s), long Z (fun x_2 => zbase s 1 q.1 + (zo (640 * (kb s + cl s q.1) + 20 * x + x_1.1 % st s * 10 + x_2) + x_1.1 / st s - zo (640 * (kb s + cl s q.1)))) (zlo (row s x_1.1 x)) (zn (gi s 0 (cl s q.1) x_1.1 x)) q.2 x_1.2 * Xm s x x_1 (p.1, p.2)| ≤ ∑ x ∈ range (dm s), ↑(dropped g s 1 (cl s q.1) (cl s p.1) x) * 2 ^ unit s 1 0 0
    --> ⊢ |… - ∑ x ∈ range (dm s), ∑ x_1 ∈ states (nr s), long Z (fun x_2 => zbase s 1 q.1 + (zo (640 * (kb s + cl s q.1) + 20 * x + x_1.1 % st s * 10 + x_2) + x_1.1 / st s - zo (640 * (kb s + cl s q.1)))) (zlo (row s x_1.1 x)) (zn (gi s 0 (cl s q.1) x_1.1 x)) q.2 x_1.2 * Xm s x x_1 p| ≤ …
    with_reducible exact G
  --> ⊢ |Fe s (Zv s Z) p q - Fe s E p q| ≤ …
  simp only [Fe, ← sum_sub_distrib, sum_product, ← sub_mul]
  --> ⊢ |∑ x ∈ range (dm s), ∑ x_1 ∈ range (nr s), ∑ x_2 ∈ range 8, (Zv s Z x (x_1, x_2) q - E x (x_1, x_2) q) * Xm s x (x_1, x_2) p| ≤ …
  refine abs_below fun n hn => abs_below fun be hb => ?_
  --> n : ℕ;  hn : n < dm s;  be : ℕ;  hb : be < nr s
  --> ⊢ |∑ x ∈ range 8, (Zv s Z n (be, x) q - E n (be, x) q) * Xm s n (be, x) p| ≤ ↑(ferr s (cl s q.1) be n (xeat s (cl s p.1) be n)) * 2 ^ unit s 1 0 0
  simp only [Xm, xlong, ferr, mul_sum, sum_comm (s := range 8), Nat.cast_sum, sum_mul]
  --> ⊢ |∑ y ∈ range ((xeat s (cl s p.1) be n + 23) / 26), ∑ x ∈ range 8, … * (sgn (xfld (xbase s p.1 + xrel s (cl s p.1) be n y) p.2 x) 33554434 * two (26 * y))| ≤ ∑ i ∈ range ((xeat s (cl s p.1) be n + 23) / 26), ↑(scale (eZ (gi s 0 (cl s q.1) be n)) (26 * zlo (row s be n) + mx (xeat s (cl s p.1) be n) i) (unit s 1 0 0 + 12)) * 2 ^ unit s 1 0 0
  refine abs_below fun j hj => ?_
  --> j : ℕ;  hj : j < (xeat s (cl s p.1) be n + 23) / 26
  --> ⊢ |∑ x ∈ range 8, … * (sgn (xfld (xbase s p.1 + xrel s (cl s p.1) be n j) p.2 x) 33554434 * two (26 * j))| ≤ ↑(scale (eZ (gi s 0 (cl s q.1) be n)) (26 * zlo (row s be n) + mx (xeat s (cl s p.1) be n) j) (unit s 1 0 0 + 12)) * 2 ^ unit s 1 0 0
  grw [abs_below fun a ha => by grw [abs_mul, (hZ n hn (be, a) (by simp [ha, hb]) q hq).2, abs_mul], ← le_scale]
  --> ⊢ ∑ i ∈ range 8, ↑(eZ (gi s 0 (cl s q.1) (be, i).1 n)) * 2 ^ (26 * zlo (row s (be, i).1 n)) / 2 ^ 12 * (|sgn (xfld … p.2 i) 33554434| * |two (26 * j)|) ≤ ↑(eZ (gi s 0 (cl s q.1) be n)) * 2 ^ … / 2 ^ (unit s 1 0 0 + 12) * 2 ^ unit s 1 0 0
  have := (x_at F hs hb hn p1 hj).2.2 _ p2
  --> this : ∑ a ∈ range 8, |xv (xbase s p.1 + xrel s (cl s p.1) be n j) p.2 a| ≤ 2 ^ mx (xeat s (cl s p.1) be n) j / 2 ^ (26 * j)
  simp [xv, ← mul_sum, ← sum_mul] at this ⊢
  --> this : ∑ a ∈ range 8, |↑(xfld … p.2 a) - 33554434| ≤ …
  --> ⊢ ↑(eZ (gi s 0 (cl s q.1) be n)) * 2 ^ (26 * zlo (row s be n)) / 2 ^ 12 * ((∑ i ∈ range 8, |↑… - 33554434|) * 2 ^ (26 * j)) ≤ …
  grw [this]; apply le_of_eq; /-> ⊢ … * (2 ^ mx (xeat s (cl s p.1) be n) j / 2 ^ (26 * j) * 2 ^ (26 * j)) = … -/ field

def share (a b : ℕ) : ℝ := if a < b then 1 else if a = b then 1 / 2 else 0

def pads (s c : ℕ) : Mat := fun p q => (if p = q ∧ c % 2 = 0 then margin s p.1 else 0 : ℕ) * 2 ^ unit s 1 0 0

def Sound (s c : ℕ) (G G' H : Mat) : Prop := ∀ p ∈ states (nc s), ∀ q ∈ states (nc s),
  |H p q * (2 ^ vexp s p.1 q.1 / 2 ^ 253) - share p.1 q.1 * (G p q + G' q p + pads s c p q)| ≤
    (share p.1 q.1 * (eF (pair s p.1 q.1) + eF (pair s q.1 p.1)) + (eH s p.1 q.1 - eF (pair s p.1 q.1))) * 2 ^ unit s 1 0 0

lemma Run.skips (R : Run s c u T D D' V) : Skips s c (nc s) (Hm (s + 1) V) := fun p hp q hq => by
  --> ⊢ c < odd s q.1 p.1 0 → Hm (s + 1) V p q = 0
  obtain ⟨_, _, _, _, -, -, -, -, -, C⟩ := R
  --> C : Cuts c (tR (s + 1) 0) (nW s 1) (nR (s + 1) 0) w✝ V
  have f := F.pairs s hs _ (of_mem hp).1 _ (of_mem hq).1
  --> f : pair_ok s p.1 q.1 = 1
  simp only [pair_ok, h_ok, ok_iff] at f
  exact (C.long (of_mem hq).2 (of_mem hp).2 fun r hr => (f.2.2.2.2 r hr).imp_right (.imp_right (·.1))).1

theorem Run.sound (R : Run s c u T D D' V) (R' : Run s c v T' D' Z W) (E : Skips s c (nr s) (Hm (inb s) T)) (E' : Skips s c (nr s) (Hm (inb s) T'))
    (hc : c < 4) (hu : u < min (c + 1) 2) (hv : v < min (c + 1) 2) : Sound s c (Fe s (Ze s (2 * c + u) (Hm (inb s) T)))
    (fun q p => (if c = 3 ∧ odd s q.1 p.1 0 = 1 then -1 else 1) * Fe s (Ze s (2 * c + v) (Hm (inb s) T')) q p) (Hm (s + 1) V) := by
  intro p hp q hq
  --> p : ℕ × ℕ;  hp : p ∈ states (nc s);  q : ℕ × ℕ;  hq : q ∈ states (nc s)
  --> ⊢ |Hm (s + 1) V p q * (2 ^ vexp s p.1 q.1 / 2 ^ 253) - share p.1 q.1 * (Fe s (Ze s (2 * c + u) (Hm (inb s) T)) p q + … q p + pads s c p q)| ≤ (share p.1 q.1 * (↑(eF (pair s p.1 q.1)) + ↑(eF (pair s q.1 p.1))) + (↑(eH s p.1 q.1) - ↑(eF (pair s p.1 q.1)))) * 2 ^ unit s 1 0 0
  rcases lt_or_ge q.1 p.1 with le | le
  --> le : q.1 < p.1
  · simp [Hm, long, lcount, share, eH, le.not_ge, le.not_gt, le.ne']
  --> le : p.1 ≤ q.1
  obtain ⟨_, _, _, W, r1, r2, r3, r4, A, C⟩ := R
  --> R' : Run s c v T' D' Z W✝;  r1 : Dots s 0 c T w✝²;  r2 : Mixes s c u w✝² w✝¹
  --> r3 : Cuts c (tR s 1) (nW s 0) (nR s 1) w✝¹ w✝;  r4 : Dots s 1 c w✝ D;  A : Adds s c D D' W
  --> C : Cuts c (tR (s + 1) 0) (nW s 1) (nR (s + 1) 0) W V
  obtain ⟨a0, a1, a2, a3⟩ := F_ok F hs r4 (Z_ok F hs r1 r2 r3 E ⟨hc, hu⟩) hp hq
  --> a0 : c < odd s q.1 p.1 0 → Fv s D p q = 0
  --> a1 : |Fv s D p q| ≤ ↑(fbound s p.1 q.1) * (2 ^ vexp s p.1 q.1 / 512)
  --> a2 : |Fv s D p q - Fe s (Ze s (2 * c + u) (Hm (inb s) T)) p q| ≤ ↑(eF (pair s p.1 q.1)) * 2 ^ unit s 1 0 0
  --> a3 : ∀ (A : Tab), Agree A D (64 * nD s 1) → ∀ (e : ℕ), have y := atP s p.1 q.1; Near (∑ r ∈ range (pN y), (∑ k ∈ range (pP y), pterm (A (64 * (pT y + (r * pP y + k)) + (8 * p.2 + q.2))) (26 * (pL y + r) + 319) e) % 1152921504606846976) (Fv s D p q * (2 ^ 200 * 2 ^ 59 / 2 ^ e)) (↑(lo_len (pair s p.1 q.1)) * (5 / 4))
  obtain ⟨_, _, _, _, r1, r2, r3, r4, -⟩ := R'
  --> r1✝ : Dots s 0 c T w✝⁶;  r2✝ : Mixes s c u w✝⁶ w✝⁵;  r3✝ : Cuts c (tR s 1) (nW s 0) (nR s 1) w✝⁵ w✝⁴
  --> r4✝ : Dots s 1 c w✝⁴ D;  r1 : Dots s 0 c T' w✝³;  r2 : Mixes s c v w✝³ w✝²
  --> r3 : Cuts c (tR s 1) (nW s 0) (nR s 1) w✝² w✝¹;  r4 : Dots s 1 c w✝¹ D'
  obtain ⟨b0, b1, b2, b3⟩ := F_ok F hs r4 (Z_ok F hs r1 r2 r3 E' ⟨hc, hv⟩) hq hp
  --> b0 : c < odd s p.1 q.1 0 → Fv s D' q p = 0
  --> b1 : |Fv s D' q p| ≤ ↑(fbound s q.1 p.1) * (2 ^ vexp s q.1 p.1 / 512)
  --> b2 : |Fv s D' q p - Fe s (Ze s (2 * c + v) (Hm (inb s) T')) q p| ≤ ↑(eF (pair s q.1 p.1)) * 2 ^ unit s 1 0 0
  --> b3 : ∀ (A : Tab), Agree A D' (64 * nD s 1) → ∀ (e : ℕ), have y := atP s q.1 p.1; Near (∑ r ∈ range (pN y), (∑ k ∈ range (pP y), pterm (A (64 * (pT y + (r * pP y + k)) + (8 * q.2 + p.2))) (26 * (pL y + r) + 319) e) % 1152921504606846976) (Fv s D' q p * (2 ^ 200 * 2 ^ 59 / 2 ^ e)) (↑(lo_len (pair s q.1 p.1)) * (5 / 4))
  obtain ⟨p1, p2⟩ := of_mem hp; obtain ⟨q1, q2⟩ := of_mem hq
  --> p1 : p.1 < nc s;  p2 : p.2 < 8;  q1 : q.1 < nc s;  q2 : q.2 < 8
  have f := F.pairs s hs _ p1 _ q1
  --> f : pair_ok s p.1 q.1 = 1
  simp only [pair_ok, h_ok, wV_ok, ok_iff] at f
  obtain ⟨-, t1, t2, -, f⟩ := f
  --> t1 : terms s p.1 q.1 ≤ 100
  --> t2 : fbound s p.1 q.1 + fbound s q.1 p.1 + scale (margin s p.1) (unit s 1 0 0 + 9) (vexp s p.1 q.1) ≤ 32000
  obtain ⟨z0, z1⟩ := C.long q2 p2 fun r hr => (f r hr).imp_right (.imp_right (·.1))
  --> z0 : c < odd s q.1 p.1 0 → long V (la (s + 1) p.1 q.1) (l0 (s + 1) p.1 q.1) (lcount (s + 1) p.1 q.1) p.2 q.2 = 0
  dsimp only
  --> ⊢ |… - share p.1 q.1 * (… + … + pads s c p q)| ≤ …
  set σ : ℝ := if c = 3 ∧ odd s q.1 p.1 0 = 1 then -1 else 1
  --> ⊢ |… - share p.1 q.1 * (… + σ * … + pads s c p q)| ≤ …
  have hσ : |σ| = 1 := by simp [σ, apply_ite abs]
  have s0 : 0 ≤ share p.1 q.1 := by unfold share; /-> ⊢ 0 ≤ if p.1 < q.1 then 1 else if p.1 = q.1 then 1 / 2 else 0 -/ positivity
  suffices |(Hm (s + 1) V p q : ℝ) - share p.1 q.1 * (Fv s D p q + σ * Fv s D' q p + pads s c p q) * (2 ^ 253 / 2 ^ vexp s p.1 q.1)| ≤
      (terms s p.1 q.1 * (5 / 4) + 32 : ℝ) / 64 * 2 ^ (26 * l0 (s + 1) p.1 q.1) by
    --> this : |Hm (s + 1) V p q - share p.1 q.1 * (Fv s D p q + σ * Fv s D' q p + pads s c p q) * (2 ^ 253 / 2 ^ vexp s p.1 q.1)| ≤ (↑(terms s p.1 q.1) * (5 / 4) + 32) / 64 * 2 ^ (26 * l0 (s + 1) p.1 q.1)
    grw [show ∀ H k a b c : ℝ, H * (2 ^ vexp s p.1 q.1 / 2 ^ 253) - k * (a + σ * b + c) = k * (Fv s D p q - a + σ * (Fv s D' q p - b)) +
      (H - k * (Fv s D p q + σ * Fv s D' q p + c) * (2 ^ 253 / 2 ^ vexp s p.1 q.1)) * (2 ^ vexp s p.1 q.1 / 2 ^ 253) by intros; /-> ⊢ H✝ * (2 ^ vexp s p.1 q.1 / 2 ^ 253) - k✝ * (a✝ + σ * b✝ + c✝) = k✝ * (Fv s D p q - a✝ + σ * (Fv s D' q p - b✝)) + (H✝ - k✝ * (Fv s D p q + σ * Fv s D' q p + c✝) * (2 ^ 253 / 2 ^ vexp s p.1 q.1)) * (2 ^ vexp s p.1 q.1 / 2 ^ 253) -/ field,
      abs_add_le, abs_mul, abs_mul, this, abs_add_le, abs_mul, a2, b2, hσ, abs_of_nonneg s0, eH, if_pos le, Nat.cast_add, ← le_scale, (by norm_num : (32 : ℝ) ≤ 34)]
    --> ⊢ share p.1 q.1 * (↑(eF (pair s p.1 q.1)) * 2 ^ unit s 1 0 0 + 1 * (↑(eF (pair s q.1 p.1)) * 2 ^ unit s 1 0 0)) + (↑(terms s p.1 q.1) * (5 / 4) + 34) / 64 * 2 ^ (26 * l0 (s + 1) p.1 q.1) * |2 ^ vexp s p.1 q.1 / 2 ^ 253| ≤ (… + (↑(eF (pair s p.1 q.1)) + ↑(5 * terms s p.1 q.1 + 136) * 2 ^ (26 * l0 (s + 1) p.1 q.1 + vexp s p.1 q.1) / 2 ^ (unit s 1 0 0 + 261) - ↑(eF (pair s p.1 q.1)))) * 2 ^ unit s 1 0 0
    apply le_of_eq; simp [abs_div]; /-> ⊢ share p.1 q.1 * (… + ↑(eF (pair s q.1 p.1)) * 2 ^ unit s 1 0 0) + … * (2 ^ vexp s p.1 q.1 / 2 ^ 253) = (… + (5 * ↑(terms s p.1 q.1) + 136) * … / 2 ^ (unit s 1 0 0 + 261)) * 2 ^ unit s 1 0 0 -/ field
  by_cases hc : c < odd s q.1 p.1 0
  --> hc : c < odd s q.1 p.1 0
  · rw [Hm, z0 hc, a0 hc, b0 (by clear * - hc; parity s), pads, if_neg (by rintro ⟨rfl, -⟩; clear * - hc; /-> hc : c < odd s p.1 p.1 0  ⊢ False -/ parity s)]
    --> ⊢ |0 - share p.1 q.1 * (0 + σ * 0 + ↑0 * 2 ^ unit s 1 0 0) * (2 ^ 253 / 2 ^ vexp s p.1 q.1)| ≤ …
    simp; /-> ⊢ 0 ≤ (↑(terms s p.1 q.1) * (5 / 4) + 32) / 64 -/ positivity
  --> hc : ¬c < odd s q.1 p.1 0
  rify at t1 t2
  --> t1 : ↑(terms s p.1 q.1) ≤ 100
  --> t2 : ↑(fbound s p.1 q.1) + ↑(fbound s q.1 p.1) + ↑(scale (margin s p.1) (unit s 1 0 0 + 9) (vexp s p.1 q.1)) ≤ 32000
  refine z1 hc _ _ (by positivity) (by linarith only [t1]) ?_ fun r hr => ?_
  --> ⊢ |…| / 2 ^ (26 * (l0 (s + 1) p.1 q.1 + lcount (s + 1) p.1 q.1)) ≤ 32000 / 65536
  · grw [← t2, ← le_scale, abs_mul, abs_mul, abs_add_three, abs_mul, a1, b1, hσ, show vexp s q.1 p.1 = vexp s p.1 q.1 by simp [vexp, add_right_comm],
      show |share p.1 q.1| ≤ 1 by unfold share; split_ifs <;> norm_num, show |pads s c p q| ≤ margin s p.1 * 2 ^ unit s 1 0 0 by unfold pads; /-> ⊢ |↑(if p = q ∧ c % 2 = 0 then margin s p.1 else 0) * 2 ^ unit s 1 0 0| ≤ ↑(margin s p.1) * 2 ^ unit s 1 0 0 -/ split <;> simp]
    --> ⊢ 1 * (↑(fbound s p.1 q.1) * (2 ^ vexp s p.1 q.1 / 512) + 1 * (↑(fbound s q.1 p.1) * (2 ^ vexp s p.1 q.1 / 512)) + ↑(margin s p.1) * 2 ^ unit s 1 0 0) * |2 ^ 253 / 2 ^ vexp s p.1 q.1| / … ≤ (↑(fbound s p.1 q.1) + ↑(fbound s q.1 p.1) + ↑(margin s p.1) * 2 ^ (unit s 1 0 0 + 9) / 2 ^ vexp s p.1 q.1) / 65536
    apply le_of_eq; simp [abs_div, lcount, le, show l0 (s + 1) p.1 q.1 ≤ 10 by simp [l0]]; /-> ⊢ (… + ↑(fbound s q.1 p.1) * (2 ^ vexp s p.1 q.1 / 512) + ↑(margin s p.1) * 2 ^ unit s 1 0 0) * (2 ^ 253 / 2 ^ vexp s p.1 q.1) / 2 ^ 260 = … -/ field
  --> r : ℕ;  hr : 2 * r < lcount (s + 1) p.1 q.1
  --> ⊢ Near (W (64 * (ha s p.1 q.1 + r) + (8 * p.2 + q.2))) (64 * (… * (2 ^ 253 / 2 ^ vexp s p.1 q.1)) / 2 ^ (26 * (l0 (s + 1) p.1 q.1 + 2 * r)) + 144115190223339552) (↑(terms s p.1 q.1) * (5 / 4))
  obtain ⟨-, w0, -, w⟩ := f _ hr
  --> w0 : ha s p.1 q.1 + 2 * r / 2 < nW s 1
  --> w : fl (dW (tW s 1 + (ha s p.1 q.1 + 2 * r / 2))) = odd s q.1 p.1 0 ∧ vA (dW (tW s 1 + (ha s p.1 q.1 + 2 * r / 2))) = p.1 ∧ vB (dW (tW s 1 + (ha s p.1 q.1 + 2 * r / 2))) = q.1 ∧ (vX (dW (tW s 1 + (ha s p.1 q.1 + 2 * r / 2))) = 26 * (l0 (s + 1) p.1 q.1 + 2 * (2 * r / 2)) + vexp s p.1 q.1 + if p.1 = q.1 then 1 else 0) ∧ vS (dW (tW s 1 + (ha s p.1 q.1 + 2 * r / 2))) = s
  obtain ⟨A, B, hA, hB, e⟩ := A (64 * (ha s p.1 q.1 + r) + (8 * p.2 + q.2)) (by omega)
  --> A B : Tab;  hA : Agree A D (64 * nD s 1);  hB : Agree B D' (64 * nD s 1)
  --> e : W (64 * (ha s p.1 q.1 + r) + (8 * p.2 + q.2)) = stV A B (tW s 1) c (64 * (ha s p.1 q.1 + r) + (8 * p.2 + q.2))
  generalize hi : 64 * (ha s p.1 q.1 + r) + (8 * p.2 + q.2) = i at e ⊢
  --> i : ℕ;  hi : 64 * (ha s p.1 q.1 + r) + (8 * p.2 + q.2) = i;  e : W i = stV A B (tW s 1) c i
  --> ⊢ Near (W i) … (↑(terms s p.1 q.1) * (5 / 4))
  simp only [Nat.mul_div_cancel_left _ two_pos] at w
  --> w : fl (dW (tW s 1 + (ha s p.1 q.1 + r))) = odd s q.1 p.1 0 ∧ vA (dW (tW s 1 + (ha s p.1 q.1 + r))) = p.1 ∧ vB (dW (tW s 1 + (ha s p.1 q.1 + r))) = q.1 ∧ (vX (dW (tW s 1 + (ha s p.1 q.1 + r))) = 26 * (l0 (s + 1) p.1 q.1 + 2 * r) + vexp s p.1 q.1 + if p.1 = q.1 then 1 else 0) ∧ vS (dW (tW s 1 + (ha s p.1 q.1 + r))) = s
  rw [e]
  --> ⊢ Near (stV A B (tW s 1) c i) … (↑(terms s p.1 q.1) * (5 / 4))
  unfold stV
  unfold combine diagonal
  dsimp only
  simp only [show i / 64 = ha s p.1 q.1 + r ∧ i % 64 = 8 * p.2 + q.2 ∧ i % 8 = q.2 ∧ i / 8 % 8 = p.2 by omega, w, hc,
    one_ne_zero, if_false, if_true, show q.2 = p.2 ∧ p.1 = q.1 ∧ c % 2 = 0 ↔ p = q ∧ c % 2 = 0 by rw [Prod.ext_iff]; /-> ⊢ q.2 = p.2 ∧ p.1 = q.1 ∧ c % 2 = 0 ↔ (p.1 = q.1 ∧ p.2 = q.2) ∧ c % 2 = 0 -/ omega]
  have n {x v δ} (h : Near x v δ) : Near (if c = 3 ∧ odd s q.1 p.1 0 = 1 then 1152921504606846976 - x % 1152921504606846976 else x % 1152921504606846976) (σ * v) δ := by
    unfold σ; split; /-> h✝ : c = 3 ∧ odd s q.1 p.1 0 = 1  ⊢ Near (1152921504606846976 - x % 1152921504606846976) (-1 * v) δ -/ exacts [by simpa using h.neg, by simpa using h.mod]
  generalize he : 26 * (l0 (s + 1) p.1 q.1 + 2 * r) + _ + _ = e
  --> e : ℕ;  he : (26 * (l0 (s + 1) p.1 q.1 + 2 * r) + vexp s p.1 q.1 + if p.1 = q.1 then 1 else 0) = e
  --> ⊢ (long)
  have := (((a3 A hA e).mod.add (n (b3 B hB e))).add (near_pterm (w := 1152921504606846976 + if p = q ∧ c % 2 = 0 then margin s p.1 else 0)
    (by split <;> simp [dv]; exact mod_cast (F.blocks s hs _ p1).2) (unit s 1 0 0) e)).add (near_self 144115190223339552)
  apply Near.mod
  with_reducible refine this.mono rfl (le_of_eq ?_)
  --> ⊢ ↑(lo_len (pair s p.1 q.1)) * (5 / 4) + ↑(lo_len (pair s q.1 p.1)) * (5 / 4) + 5 / 4 + 0 + |Fv s D p q * (2 ^ 200 * 2 ^ 59 / 2 ^ e) + σ * (Fv s D' q p * (2 ^ 200 * 2 ^ 59 / 2 ^ e)) + dv (1152921504606846976 + if p = q ∧ c % 2 = 0 then margin s p.1 else 0) * 2 ^ unit s 1 0 0 * (2 ^ 200 * 2 ^ 59 / 2 ^ e) + ↑144115190223339552 - …| = ↑(terms s p.1 q.1) * (5 / 4)
  subst he
  --> e : W i = stV A B (tW s 1) c i  ⊢ (long)
  rw [abs_eq_zero.2]; simp [terms]; /-> ⊢ … = (↑(lo_len (pair s p.1 q.1)) + ↑(lo_len (pair s q.1 p.1)) + 1) * (5 / 4) -/ ring
  --> ⊢ Fv s D p q * (2 ^ 200 * 2 ^ 59 / 2 ^ (26 * (l0 (s + 1) p.1 q.1 + 2 * r) + vexp s p.1 q.1 + if p.1 = q.1 then 1 else 0)) + σ * (Fv s D' q p * (2 ^ 200 * 2 ^ 59 / 2 ^ (26 * (l0 (s + 1) p.1 q.1 + 2 * r) + vexp s p.1 q.1 + if p.1 = q.1 then 1 else 0))) + … * (2 ^ 200 * 2 ^ 59 / 2 ^ (26 * (l0 (s + 1) p.1 q.1 + 2 * r) + vexp s p.1 q.1 + if p.1 = q.1 then 1 else 0)) + ↑144115190223339552 - … = 0
  rcases le.eq_or_lt with h | h
  --> h : p.1 = q.1
  exacts [by simp [share, pads, dv, h, -Nat.cast_ite]; ring, by simp [share, pads, dv, h, h.ne, -Nat.cast_ite]; /-> h : p.1 < q.1  ⊢ (long) -/ ring]

end Numerics
end
end

section -- A.Tails


/-! The tables of the trunk, and the parts of a tail's table, are runs of the same stages. -/

open Finset
noncomputable section
namespace Numerics

variable {c j n u : ℕ} {L DT : ℕ → Tab} {T : Tab}

def start (i : ℕ) : ℕ := if i = 0 then 2305843146686201858 + 262144 else 2305843146686201858

def guarded (M : Tab) (p o f : ℕ) : ℕ := if o + f < p then M (o + f) else 0

def bodyM (M : Tab) (JD JW : Ker) (T : Tab) (c m p : ℕ) : ℕ :=
  let dn := dN (m + p / 256); let dq := dQ (m + p / 256); let tm := mT dn; let i := mI dn / 64 * 256 + p % 256
  let A := guarded M p (mX dq); let JA v z := JD v ((if tm % 4 = 0 then mX dq else mY dq) + z + 3)
  if c < mU dn ∨ mI dn % 64 * 8 ≤ p % 256 then 0 else if tm = 8 then mirror (T i) (mB dn + i / 32) (mU dn)
  else if tm % 4 = 0 then stC JA (mB dn) c i else if tm % 4 = 1 then stD JA A (mB dn) c i else if tm % 4 = 3 then stR A (mB dn) c i
  else if tm = 2 then stW (fun z => JW (mX dq + z)) (mB dn) (mY dq) (mU dn) c i
  else stV A (guarded M p (if c = 3 then mY dq else mX dq)) (mB dn) c i

def TailRec : Prop := ∀ c T m p, let Part o n Z := o + n ≤ p ∧ p < 2 ^ 31 ∧ Agree (fun i => run.M c T m (o + i)) Z n
  ∃ JD JW : Ker, (∀ o n Z, Part o (32 * n) Z → DotOk (fun v z => JD v (o + z + 3)) Z n) ∧
    (∀ o n Z, Part o (64 * n) Z → WinOk (fun z => JW (o + z)) Z n) ∧ run.M c T m p = bodyM (run.M c T m) JD JW T c m p

def wordG (L : ℕ → Tab) (M : Tab) (j l u i : ℕ) : ℕ := if l ≤ KS then mirror (L l i) (tR l 0 + i / 32) u else M (mb j (8 * (l - KS)) u + i)

def tailG (c : ℕ) (L : ℕ → Tab) (M : Tab) (j : ℕ) : ℕ :=
  ∑ k ∈ range NT, ∑ h ∈ range 2, ∑ u ∈ range (min (c + 1) 2), overs (site j (KS + k)) h (fun i => M (mb j (8 * k + 4 * h + 2) u + i)) +
    ∑ k ∈ range (NM + 1), leafG (formG (wordG L M j) j) c j k

def runG (c : ℕ) (L DT : ℕ → Tab) (T : Tab) : ℕ := if ∑ s ∈ range KS, ∑ h ∈ range 2, overs s h (DT (2 * s + h)) = 0 ∧
  (∑ j ∈ range (NJ + 8), if j < NJ then tailG c L (run.M c T (mo (j * QN))) j else 0) = 0 then 1 else 0

def Unrolled (s c : ℕ) (H Y D H' : Tab) : Prop := Wfs H (nIn s 0) → overs s 0 Y = 0 → overs s 1 D = 0 → Run s c 0 H D D H'

@[simp] lemma nIn_one : nIn n 1 = nR n 1 := by simp [nIn]

def padded (n : ℕ) (T : Tab) (p : ℕ) : ℕ := if n ≤ p then 0 else T (if p < n then p else 0)

lemma padded_eq (h : j < n) : padded n T j = T j := by simp [padded, h, h.not_ge]

lemma unrolled (F : Facts) (s c : ℕ) (T0 T1 T2 T3 T4 T5 T6 T7 T8 : Tab) (B0 B1 B2 B3 B4 B5 B6 B7 y a b : ℕ)
    (e : [B0, B1, B2, B3, B4, B5, B6, B7] = [0, 1, 2, 3, 4, 5, 6, 7].map (tbase s)) (h : s < KS ∧ cap (3 * s + 2) = y ∧ cap (3 * s + 2 + 1) = a ∧ cap (3 * s + 4) = b)
    {J0 J2 J4 : Ker} (k0 : DotOk J0 T0 (nIn s 0)) (k2 : WinOk J2 T2 (nD s 0)) (k4 : DotOk J4 T4 (nIn s 1))
    (e1 : T1 = stC J0 B0 c) (e2 : T2 = padded y (stD J0 T1 B1 c)) (e3 : T3 = stW J2 B2 B1 0 c)
    (e4 : T4 = padded a (stR T3 B3 c)) (e5 : T5 = stC J4 B4 c) (e6 : T6 = stD J4 T5 B5 c)
    (e7 : T7 = stV T6 T6 B6 c) (e8 : T8 = padded b (stR T7 B7 c)) : Unrolled s c T0 T2 T6 T8 := by
  have := F.caps.2.2.2 s h.1 1 (by simp)
  --> this : size s 7 ≤ cap (3 * s + 4) ∧ 64 * nD s 0 ≤ cap (3 * s + 2) ∧ 32 * nIn s 1 ≤ cap (3 * s + 2 * 1 + 1)
  simp [tbase, size] at e this
  --> e : B0 = tC s 0 ∧ B1 = tD s 0 ∧ B2 = tW s 0 ∧ B3 = tR s 1 ∧ B4 = tC s 1 ∧ B5 = tD s 1 ∧ B6 = tW s 1 ∧ B7 = tR (s + 1) 0
  --> this : 32 * nR (s + 1) 0 ≤ cap (3 * s + 4) ∧ 64 * nD s 0 ≤ cap (3 * s + 2) ∧ 32 * nR s 1 ≤ cap (3 * s + 2 + 1)
  simp only [e] at e1 e2 e3 e4 e5 e6 e7 e8
  --> e1 : T1 = stC J0 (tC s 0) c;  e2 : T2 = padded y (stD J0 T1 (tD s 0) c)
  --> e3 : T3 = stW J2 (tW s 0) (tD s 0) 0 c;  e4 : T4 = padded a (stR T3 (tR s 1) c)
  --> e5 : T5 = stC J4 (tC s 1) c;  e6 : T6 = stD J4 T5 (tD s 1) c;  e7 : T7 = stV T6 T6 (tW s 1) c
  --> e8 : T8 = padded b (stR T7 (tR (s + 1) 0) c)
  have z : Cuts c (tR s 1) (nW s 0) (nR s 1) T3 T4 := fun i _ => ⟨_, .rfl, by rw [e4, padded_eq (by omega)]⟩
  exact fun w y d => ⟨_, _, _, T7, ⟨w, y, _, fun i _ => ⟨_, k0, congrFun e1 i⟩, fun i _ => ⟨_, _, k0, .rfl, by rw [e2, padded_eq (by omega)]⟩⟩,
    fun i _ => ⟨_, k2, congrFun e3 i⟩, z, ⟨nIn_one ▸ z.wfs, d, _, fun i _ => ⟨_, k4, congrFun e5 i⟩, fun i _ => ⟨_, _, k4, .rfl, congrFun e6 i⟩⟩,
    fun i _ => ⟨_, _, .rfl, .rfl, congrFun e7 i⟩, fun i _ => ⟨_, .rfl, by rw [e8, padded_eq (by omega)]⟩⟩

def Swept (c : ℕ) (L : ℕ → Tab) : Prop := L 0 = start ∧ (∀ s ≤ KS, Wfs (L s) (nR s 0)) ∧
  (∀ s < KS, ∃ D, Run s c 0 (L s) D D (L (s + 1))) ∧ ∀ j < NJ, tailG c L (run.M c (L KS) (mo (j * QN))) j = 0

lemma bond_trunk (h : n ≤ KS) : bond j n = n := by unfold bond site; /-> ⊢ (if n = 0 then 0 else (if n - 1 < KS then n - 1 else n - 1 + j * NT) + 1) = n -/ split_ifs <;> omega
lemma inb_trunk (h : n < KS) : inb n = n := by simp [inb, mode, h, bond_trunk h.le]
lemma bond_succ : bond j (n + 1) = site j n + 1 := by simp [bond]

lemma Run.wfs {H D D' : Tab} (h : Run n c u H D D' T) : Wfs T (nR (n + 1) 0) := let ⟨_, _, _, _, h⟩ := h; h.2.2.2.2.2.wfs

lemma below_zero {P : ℕ → Prop} : ∀ s < 0, P s := by simp
lemma below_succ {P : ℕ → Prop} (a : ∀ s < n, P s) (b : P n) : ∀ s < n + 1, P s := Nat.forall_lt_succ_right.2 ⟨a, b⟩

lemma swept (h0 : L 0 = start) (e : T = L KS) (h : ∀ s < KS, Unrolled s c (L s) (DT (2 * s)) (DT (2 * s + 1)) (L (s + 1)))
    (r : runG c L DT T = 1) : ∃ L, Swept c L := by
  simp only [runG, ok_iff, sum_eq_zero_iff, mem_range, e, ite_eq_right_iff] at r
  --> r : (∀ i < KS, ∀ i_1 < 2, overs i i_1 (DT (2 * i + i_1)) = 0) ∧ ∀ i < NJ + 8, i < NJ → tailG c L (run.M c (L KS) (mo (i * QN))) i = 0
  have a s hs (w : Wfs (L s) (nR s 0)) := h s hs (by simpa [nIn, inb_trunk hs]) (r.1 s hs 0 (by simp)) (r.1 s hs 1 (by simp))
  --> a : ∀ s < KS, Wfs (L s) (nR s 0) → Run s c 0 (L s) (DT (2 * s + 1)) (DT (2 * s + 1)) (L (s + 1))
  have b s (hs : s ≤ KS) : Wfs (L s) (nR s 0) := by
    induction s with
    --> hs : 0 ≤ KS  ⊢ Wfs (L 0) (nR 0 0)
    | zero => intro i _; rw [h0, start, Wf]; /-> i : ℕ;  a✝ : i < 32 * nR 0 0  ⊢ (if i = 0 then 2305843146686201858 + 262144 else 2305843146686201858) % 68719476736 ≤ 67108868 ∧ (if i = 0 then 2305843146686201858 + 262144 else 2305843146686201858) / 68719476736 ≤ 67108868 -/ split <;> simp
    --> ih : s ≤ KS → Wfs (L s) (nR s 0);  hs : s + 1 ≤ KS  ⊢ Wfs (L (s + 1)) (nR (s + 1) 0)
    | succ s ih => exact (a s hs (ih (by omega))).wfs
  exact ⟨L, h0, b, fun s hs => ⟨_, a s hs (b s hs.le)⟩, fun j hj => r.2 j (by omega) hj⟩

def piece (c : ℕ) (T : Tab) (j n u i : ℕ) : ℕ := if n = 0 then mirror (T i) (tR KS 0 + i / 32) u else run.M c T (mo (j * QN)) (mb j n u + i)

variable (F : Facts) (G : TailRec) (hj : j < NJ)
include F hj

lemma part_at {i : ℕ} (hn : n < 8 * NT + 1) (hu : u < 2) (hi : i < msize j n) : let p := mb j n u + i; let x := mo (j * QN) + p / 256
    ∃ y, wM_ok (dN x) j n u y = 1 ∧ wQ_ok (dQ x) j n u = 1 ∧ y / 64 * 256 + p % 256 = i ∧ ¬y % 64 * 8 ≤ p % 256 := by
  obtain ⟨-, -, -, _, h⟩ := F.parts j hj n hn u hu
  --> left✝ : msize j n % 8 = 0;  h : ∀ i < (msize j n + 255) / 256, part_ok j n u i = 1
  specialize h (i / 256) (by omega)
  --> h : part_ok j n u (i / 256) = 1
  have : mb j n u % 256 = 0 := by simp [mb]
  simp only [part_ok, ok_iff, show mb j n u / 256 + i / 256 = (mb j n u + i) / 256 by omega] at h
  --> h : wM_ok (dN (mo (j * QN) + (mb j n u + i) / 256)) j n u (64 * (i / 256) + min (msize j n / 8 - 32 * (i / 256)) 32) = 1 ∧ wQ_ok (dQ (mo (j * QN) + (mb j n u + i) / 256)) j n u = 1
  exact ⟨_, h.1, h.2, by omega⟩

include G

lemma piece_eq (T : Tab) (hn : n < 8 * NT) (hu : u < min (c + 1) 2) (i : ℕ) (hi : i < msize j (n + 1)) :
    ∃ (K J : ℕ → Ker) (A : ℕ → Tab), (∀ l ≤ n, ∀ m, msize j l = 32 * m → DotOk (K (mb j l u)) (piece c T j l u) m) ∧
    (∀ m, msize j n = 64 * m → WinOk (J u) (piece c T j n u) m) ∧ (∀ v < min (c + 1) 2, Agree (A v) (piece c T j n v) (msize j n)) ∧
    piece c T j (n + 1) u i = let s := site j (KS + n / 8); let B := tbase s (n % 8)
      if n % 4 = 0 then stC (K (mb j n u)) B c i else if n % 4 = 1 then stD (K (mb j (n - 1) u)) (A u) B c i else if n % 4 = 3 then stR (A u) B c i
      else if n % 8 = 2 then stW (J u) B (tD s 0) u c i else stV (A u) (A (if c = 3 then 1 - u else u)) B c i := by
  have f := F.parts j hj
  --> f : ∀ n < 8 * NT + 1, ∀ u < 2, mb j n u + msize j n ≤ mb j (n + 1) 0 ∧ mb j n 0 ≤ mb j n u ∧ mb j (n + 1) 0 < 2147483648 ∧ msize j n % 8 = 0 ∧ ∀ i < (msize j n + 255) / 256, part_ok j n u i = 1
  have a l (hl : l ≤ n) v (hv : v < min (c + 1) 2) : mb j l v + msize j l ≤ mb j (n + 1) u + i ∧ mb j (n + 1) u + i < 2 ^ 31 ∧
      Agree (fun i => run.M c T (mo (j * QN)) (mb j l v + i)) (piece c T j l v) (msize j l) := by
    refine ⟨le_add_right ((f l (by omega) v (by omega)).1.trans ?_), by have := f (n + 1) (by omega) u (by omega); omega, fun i hi => ?_⟩
    --> ⊢ mb j (l + 1) 0 ≤ mb j (n + 1) u
    · unfold mb; gcongr 2; /-> ⊢ mo (j * QN + 2 * (l + 1) + 0) ≤ mo (j * QN + 2 * (n + 1) + u) -/ exact Ragged.mono mo.eq_1 (by omega)
    --> hi✝ : i✝ < msize j (n + 1);  hi : i < msize j l
    --> ⊢ (fun i => run.M c T (mo (j * QN)) (mb j l v + i)) i = piece c T j l v i
    unfold piece; split_ifs with h; swap; /-> h : ¬l = 0  ⊢ (fun i => run.M c T (mo (j * QN)) (mb j l v + i)) i = run.M c T (mo (j * QN)) (mb j l v + i) -/ rfl
    --> h : l = 0  ⊢ (fun i => run.M c T (mo (j * QN)) (mb j l v + i)) i = mirror (T i) (tR KS 0 + i / 32) v
    obtain ⟨_, _, -, -, e⟩ := G c T (mo (j * QN)) (mb j l v + i)
    --> w✝¹ w✝ : Ker
    --> e : run.M c T (mo (j * QN)) (mb j l v + i) = bodyM (run.M c T (mo (j * QN))) w✝¹ w✝ T c (mo (j * QN)) (mb j l v + i)
    obtain ⟨y, p⟩ := part_at (u := v) F hj (by omega) (by omega) hi
    --> y : ℕ
    --> p : wM_ok (dN (mo (j * QN) + (mb j l v + i) / 256)) j l v y = 1 ∧ wQ_ok (dQ (mo (j * QN) + (mb j l v + i) / 256)) j l v = 1 ∧ y / 64 * 256 + (mb j l v + i) % 256 = i ∧ ¬y % 64 * 8 ≤ (mb j l v + i) % 256
    open_ok p
    simp only [e, bodyM, p]; simp [h]; /-> ⊢ c < v → 0 = mirror (T i) (tR KS 0 + i / 32) v -/ omega
  obtain ⟨K, J, k, w, e⟩ := G c T (mo (j * QN)) (mb j (n + 1) u + i)
  --> K J : Ker
  --> k : ∀ (o n_1 : ℕ) (Z : Tab), (fun o n_2 Z => o + n_2 ≤ mb j (n + 1) u + i ∧ mb j (n + 1) u + i < 2 ^ 31 ∧ Agree (fun i => run.M c T (mo (j * QN)) (o + i)) Z n_2) o (32 * n_1) Z → DotOk (fun v z => K v (o + z + 3)) Z n_1
  --> w : ∀ (o n_1 : ℕ) (Z : Tab), (fun o n_2 Z => o + n_2 ≤ mb j (n + 1) u + i ∧ mb j (n + 1) u + i < 2 ^ 31 ∧ Agree (fun i => run.M c T (mo (j * QN)) (o + i)) Z n_2) o (64 * n_1) Z → WinOk (fun z => J (o + z)) Z n_1
  --> e : run.M c T (mo (j * QN)) (mb j (n + 1) u + i) = bodyM (run.M c T (mo (j * QN))) K J T c (mo (j * QN)) (mb j (n + 1) u + i)
  obtain ⟨y, p⟩ := part_at (u := u) F hj (by omega) (by omega) hi
  --> y : ℕ
  --> p : wM_ok (dN (mo (j * QN) + (mb j (n + 1) u + i) / 256)) j (n + 1) u y = 1 ∧ wQ_ok (dQ (mo (j * QN) + (mb j (n + 1) u + i) / 256)) j (n + 1) u = 1 ∧ y / 64 * 256 + (mb j (n + 1) u + i) % 256 = i ∧ ¬y % 64 * 8 ≤ (mb j (n + 1) u + i) % 256
  open_ok p
  refine ⟨fun o v z => K v (o + z + 3), fun u z => J (mb j n u + z), fun v => guarded (run.M c T (mo (j * QN))) (mb j (n + 1) u + i) (mb j n v),
    fun l hl m e => k _ _ _ (e ▸ a l hl u hu), fun m e => w _ _ _ (e ▸ a n le_rfl u hu), fun v hv x hx => ?_, ?_⟩
  --> v : ℕ;  hv : v < min (c + 1) 2;  x : ℕ;  hx : x < msize j n
  --> ⊢ (fun v => guarded (run.M c T (mo (j * QN))) (mb j (n + 1) u + i) (mb j n v)) v x = piece c T j n v x
  · obtain ⟨_, -, a⟩ := a n le_rfl v hv
    --> left✝ : mb j n v + msize j n ≤ mb j (n + 1) u + i
    --> a : Agree (fun i => run.M c T (mo (j * QN)) (mb j n v + i)) (piece c T j n v) (msize j n)
    exact (if_pos (by omega)).trans (a x hx)
  simp only [piece, e, bodyM, p]
  simp [show ¬c < u ∧ n % 8 ≠ 8 by omega]
  iterate 4 refine if_ctx_congr .rfl (fun _ => by first | with_reducible rfl | simp (disch := omega) only [if_pos, if_neg]) fun _ => ?_
  --> x✝³ : ¬n % 4 = 0;  x✝² : ¬n % 4 = 1;  x✝¹ : ¬n % 4 = 3;  x✝ : ¬n % 8 = 2  ⊢ (long)
  simp [show (n + 1) % 8 = 7 by omega, apply_ite (mb j n)]

theorem Swept.tail (S : Swept c L) (hu : u < min (c + 1) 2) {k : ℕ} (hk : k < NT) : let w := wordG L (run.M c (L KS) (mo (j * QN))) j
    let D := piece c (L KS) j (8 * k + 6)
    Run (site j (KS + k)) c u (w (KS + k) u) (D u) (D (if c = 3 then 1 - u else u)) (w (KS + k + 1) u) := by
  intro w D
  --> w : ℕ → ℕ → ℕ → ℕ;  D : ℕ → ℕ → ℕ
  --> ⊢ Run (site j (KS + k)) c u (w (KS + k) u) (D u) (D (if c = 3 then 1 - u else u)) (w (KS + k + 1) u)
  have e k : w (KS + k) u = piece c (L KS) j (8 * k) u := by ext; /-> ⊢ w (KS + k) u x✝ = piece c (L KS) j (8 * k) u x✝ -/ cases k <;> simp [w, wordG, piece]
  rw [add_assoc, e, e]; subst D
  --> ⊢ Run (site j (KS + k)) c u (piece c (L KS) j (8 * k) u) (piece c (L KS) j (8 * k + 6) u) (piece c (L KS) j (8 * k + 6) (if c = 3 then 1 - u else u)) (piece c (L KS) j (8 * (k + 1)) u)
  induction k using Nat.strong_induction_on with | _ k ih =>
  --> ih : ∀ m < k, m < NT → Run (site j (KS + m)) c u (piece c (L KS) j (8 * m) u) (piece c (L KS) j (8 * m + 6) u) (piece c (L KS) j (8 * m + 6) (if c = 3 then 1 - u else u)) (piece c (L KS) j (8 * (m + 1)) u)
  have b := S.2.2.2 j hj
  --> b : tailG c L (run.M c (L KS) (mo (j * QN))) j = 0
  simp only [tailG, Nat.add_eq_zero_iff, sum_eq_zero_iff, mem_range] at b
  --> b : (∀ i < NT, ∀ i_1 < 2, ∀ i_2 < min (c + 1) 2, (overs (site j (KS + i)) i_1 fun i_3 => run.M c (L KS) (mo (j * QN)) (mb j (8 * i + 4 * i_1 + 2) i_2 + i_3)) = 0) ∧ ∀ i < NM + 1, leafG (formG (wordG L (run.M c (L KS) (mo (j * QN))) j) j) c j i = 0
  have i0 := (F.sites.2.2.2 j hj (KS + k) (by unfold NM; omega)).2.1
  --> i0 : inb (site j (KS + k)) = bond j (KS + k)
  have m0 : msize j (8 * k) = 32 * nIn (site j (KS + k)) 0 ∧ Wfs (piece c (L KS) j (8 * k) u) (nIn (site j (KS + k)) 0) := by
    rw [nIn, if_pos rfl, i0]
    --> ⊢ msize j (8 * k) = 32 * nR (bond j (KS + k)) 0 ∧ Wfs (piece c (L KS) j (8 * k) u) (nR (bond j (KS + k)) 0)
    rcases k with _ | k
    --> ih : ∀ m < 0, m < NT → Run (site j (KS + m)) c u (piece c (L KS) j (8 * m) u) (piece c (L KS) j (8 * m + 6) u) (piece c (L KS) j (8 * m + 6) (if c = 3 then 1 - u else u)) (piece c (L KS) j (8 * (m + 1)) u)
    --> hk : 0 < NT;  i0 : inb (site j (KS + 0)) = bond j (KS + 0)
    --> ⊢ msize j (8 * 0) = 32 * nR (bond j (KS + 0)) 0 ∧ Wfs (piece c (L KS) j (8 * 0) u) (nR (bond j (KS + 0)) 0)
    · simp [msize, bond_trunk]; intro i hi
      --> i : ℕ;  hi : i < 32 * nR KS 0  ⊢ Wf (piece c (L KS) j 0 u i)
      have := S.2.1 KS le_rfl i hi
      --> this : Wf (L KS i)
      simp only [piece, if_true, mirror, Wf] at this ⊢; /-> this : L KS i % 68719476736 ≤ 67108868 ∧ L KS i / 68719476736 ≤ 67108868  ⊢ (if u = 1 ∧ fl (dR (tR KS 0 + i / 32)) = 1 then 2 * 2305843146686201858 - L KS i else L KS i) % 68719476736 ≤ 67108868 ∧ (if u = 1 ∧ fl (dR (tR KS 0 + i / 32)) = 1 then 2 * 2305843146686201858 - L KS i else L KS i) / 68719476736 ≤ 67108868 -/ split_ifs <;> omega
    --> ih : ∀ m < k + 1, …;  hk : k + 1 < NT;  i0 : inb (site j (KS + (k + 1))) = bond j (KS + (k + 1))
    --> ⊢ msize j (8 * (k + 1)) = 32 * nR (bond j (KS + (k + 1))) 0 ∧ Wfs (piece c (L KS) j (8 * (k + 1)) u) (nR (bond j (KS + (k + 1))) 0)
    rw [← add_assoc, bond_succ]
    --> ⊢ msize j (8 * (k + 1)) = 32 * nR (site j (KS + k) + 1) 0 ∧ Wfs (piece c (L KS) j (8 * (k + 1)) u) (nR (site j (KS + k) + 1) 0)
    exact ⟨by simp [msize, mul_add, Nat.mul_add_div, size], (ih k (by simp) (by omega)).wfs⟩
  have m1 t (h : t < 8) : msize j (8 * k + (t + 1)) = size (site j (KS + k)) t := by
    simp [msize, Nat.mul_add_div, Nat.div_eq_of_lt h, Nat.mod_eq_of_lt h]
  have s t (h : t < 8) i hi := piece_eq (n := 8 * k + t) F G hj (L KS) (by omega) hu i (lt_of_lt_of_eq hi (m1 t h).symm)
  have r t : (8 * k + t) % 4 = t % 4 := by omega
  simp +contextual only [r, Nat.mul_add_mod, Nat.mul_add_div (by simp : 0 < 8), Nat.div_eq_of_lt, Nat.mod_eq_of_lt] at s
  have z : Cuts c (tR (site j (KS + k)) 1) (nW (site j (KS + k)) 0) (nR (site j (KS + k)) 1)
    (piece c (L KS) j (8 * k + 3) u) (piece c (L KS) j (8 * k + 4) u) := (?_ : _ → _) (s 3)
  refine ⟨piece c (L KS) j (8 * k + 2) u, _, _, piece c (L KS) j (8 * k + 7) u,
    ⟨m0.2, b.1 k hk 0 (by simp) u hu, piece c (L KS) j (8 * k + 1) u, (?_ : _ → _) (s 0), (?_ : _ → _) (s 1)⟩, (?_ : _ → _) (s 2), z,
    ⟨nIn_one ▸ z.wfs, b.1 k hk 1 (by simp) u hu, piece c (L KS) j (8 * k + 5) u, (?_ : _ → _) (s 4), (?_ : _ → _) (s 5)⟩,
    (?_ : _ → _) (s 6), (?_ : _ → _) (s 7)⟩
  all_goals
    intro s i hi
    obtain ⟨K, J, A, hK, hJ, hA, e⟩ := s (by simp) i (by simpa [size])
    simp [tbase, m1, size] at e hJ
    try rw [m1 _ (by simp), size] at hA
    first
    | exact ⟨_, hA _ hu, e⟩
    | exact ⟨_, hJ, e⟩
    | exact ⟨_, _, hA _ hu, hA _ (by split <;> omega), e⟩
    | refine ⟨_, hK _ ?_ _ ?_, e⟩ <;> simp [m0, m1, size]
    | refine ⟨_, _, hK _ ?_ _ ?_, hA _ hu, e⟩ <;> simp [m0, m1, size]

end Numerics
end
end

section -- A.Links


/-! Adding one mode: the new form is at most a tridiagonal one, whose links are bounded relative to its diagonal. -/

open Finset
open Real (exp)
noncomputable section
namespace IS

variable {x l g m μ χ p q r ν γ v u K u1 b : ℝ} {i n N : ℕ}

lemma low_sq : low x i n ^ 2 = n.choose i / (n - i).factorial * (x ^ 2) ^ (n - i) := by
  rcases lt_or_ge n i with h | h
  --> h : n < i
  · simp [low, Nat.choose_eq_zero_of_lt h]
  --> h : i ≤ n
  simp [low, sf, mul_pow, div_pow, Nat.cast_choose ℝ h, pow_right_comm x 2]; left; /-> ⊢ ↑n.factorial ^ 2 / (↑i.factorial ^ 2 * ↑(n - i).factorial ^ 2) * ↑i.factorial / ↑n.factorial = ↑n.factorial / (↑i.factorial * ↑(n - i).factorial) / ↑(n - i).factorial -/ field

lemma row_sq_le (hl : 0 < l) (hγ : 0 < γ) (hx : x ^ 2 ≤ l * γ) (a c : ℕ → ℝ) (d : ℕ) (hd : 0 < d) (c0 : ∀ n, 0 ≤ c n)
    (hc : ∀ n, i + d ≤ n → n.choose i * γ ^ (n - i) ≤ c n) :
    l ^ i * (∑ n ∈ Ico (i + d) N, low x i n * a n) ^ 2 ≤ d.succ / (d.factorial * d) * ∑ n ∈ range N, c n * (l ^ n * a n ^ 2) := by
  have h0 n : 0 ≤ c n * (l ^ n * a n ^ 2) := mul_nonneg (c0 n) (by positivity)
  have h1 : ∑ n ∈ Ico (i + d) N, (1 / (n - i).factorial : ℝ) ≤ _ := (sum_nbij' (· - i) (· + i) (by grind) (by grind) (by grind)
    (by grind) (by simp)).trans_le (Complex.sum_div_factorial_le d (N - i) hd)
  --> h1 : ∑ n ∈ Ico (i + d) N, 1 / ↑(n - i).factorial ≤ ↑d.succ / (↑d.factorial * ↑d)
  have := sum_nonneg (s := range N) fun n _ => h0 n
  --> this : 0 ≤ ∑ i ∈ range N, c i * (l ^ i * a i ^ 2)
  grw [← h1, ← sum_le_sum_of_subset_of_nonneg (by grind : Ico (i + d) N ⊆ range N) fun n _ _ => h0 n,
    ← le_div_iff₀' (by positivity), mul_div_assoc, sum_div]
  --> ⊢ … ≤ (∑ n ∈ Ico (i + d) N, 1 / ↑(n - i).factorial) * ∑ i_1 ∈ Ico (i + d) N, c i_1 * (l ^ i_1 * a i_1 ^ 2) / l ^ i
  refine sum_sq_le_sum_mul_sum_of_sq_le_mul _ (by simp) (fun n _ => div_nonneg (h0 n) (by positivity)) fun n hn => ?_
  --> n : ℕ;  hn : n ∈ Ico (i + d) N
  --> ⊢ (low x i n * a n) ^ 2 ≤ 1 / ↑(n - i).factorial * (c n * (l ^ n * a n ^ 2) / l ^ i)
  grw [mul_pow, low_sq, hx, ← hc n (mem_Ico.1 hn).1, ← pow_sub_mul_pow l (by grind : i ≤ n), mul_pow]
  --> ⊢ ↑(n.choose i) / ↑(n - i).factorial * (l ^ (n - i) * γ ^ (n - i)) * a n ^ 2 ≤ 1 / ↑(n - i).factorial * (↑(n.choose i) * γ ^ (n - i) * (l ^ (n - i) * l ^ i * a n ^ 2) / l ^ i)
  apply le_of_eq; /-> ⊢ ↑(n.choose i) / ↑(n - i).factorial * (l ^ (n - i) * γ ^ (n - i)) * a n ^ 2 = 1 / ↑(n - i).factorial * (↑(n.choose i) * γ ^ (n - i) * (l ^ (n - i) * l ^ i * a n ^ 2) / l ^ i) -/ field

def remCoef (γ ν : ℝ) (n : ℕ) : ℝ := 1 + ν * γ * (n + 1) + (2 + if 2 ≤ n then 1 / (2 * ν) else 0) * ((1 + γ) ^ n - 1)

lemma tridiagonal (hl : 0 < l) (hγ : 0 < γ) (hν : 0 < ν) (hx : x ^ 2 ≤ l * γ) (a : ℕ → ℝ) :
    ∑ i ∈ range N, l ^ i * (∑ n ∈ range N, low x i n * a n) ^ 2 ≤
    ∑ n ∈ range N, (l ^ n * remCoef γ ν n * a n ^ 2 + if n + 1 < N then 2 * x * l ^ n * √(n + 1) * (a n * a (n + 1)) else 0) := by
  let φ (i n : ℕ) : ℝ := if i = n then 0 else n.choose i * γ ^ (n - i)
  have φ0 i n : 0 ≤ φ i n := by positivity
  have h1 i (hi : i ∈ range N) : l ^ i * (∑ n ∈ range N, low x i n * a n) ^ 2 ≤ l ^ i * (1 + ν * γ * (i + 1)) * a i ^ 2 +
      (if i + 1 < N then 2 * x * l ^ i * √(i + 1) * (a i * a (i + 1)) else 0) +
      ∑ n ∈ range N, (2 * φ i n + 1 / (2 * ν) * φ (i + 1) n) * (l ^ n * a n ^ 2) := by
    have a1 := row_sq_le (i := i) (N := N) hl hγ hx a (φ i) 1 one_pos (φ0 i) (by grind)
    --> a1 : l ^ i * (∑ n ∈ Ico (i + 1) N, low x i n * a n) ^ 2 ≤ ↑(Nat.succ 1) / (↑(Nat.factorial 1) * ↑1) * ∑ n ∈ range N, φ i n * (l ^ n * a n ^ 2)
    have a2 := row_sq_le (i := i) (N := N) hl hγ hx a (γ * (i + 1) / 2 * φ (i + 1) ·) 2 two_pos (fun _ => by positivity) fun n hn => by
      --> n : ℕ;  hn : i + 2 ≤ n  ⊢ ↑(n.choose i) * γ ^ (n - i) ≤ γ * (↑i + 1) / 2 * φ (i + 1) n
      have : (n.choose i : ℝ) * 2 ≤ n.choose (i + 1) * (i + 1) := by norm_cast; rw [Nat.choose_succ_right_eq]; gcongr; /-> ⊢ 2 ≤ n - i -/ omega
      unfold φ
      --> ⊢ ↑(n.choose i) * γ ^ (n - i) ≤ γ * (↑i + 1) / 2 * if i + 1 = n then 0 else ↑(n.choose (i + 1)) * γ ^ (n - (i + 1))
      grw [(le_div_iff₀ two_pos).2 this, if_neg (by omega), show n - i = n - (i + 1) + 1 by omega, pow_succ]; /-> ⊢ ↑(n.choose (i + 1)) * (↑i + 1) / 2 * (γ ^ (n - (i + 1)) * γ) ≤ γ * (↑i + 1) / 2 * (↑(n.choose (i + 1)) * γ ^ (n - (i + 1))) -/ linarith
    --> a2 : l ^ i * (∑ n ∈ Ico (i + 2) N, low x i n * a n) ^ 2 ≤ ↑(Nat.succ 2) / (↑(Nat.factorial 2) * ↑2) * ∑ n ∈ range N, γ * (↑i + 1) / 2 * φ (i + 1) n * (l ^ n * a n ^ 2)
    have e1 : ∑ n ∈ range N, low x i n * a n = a i + ∑ n ∈ Ico (i + 1) N, low x i n * a n := by
      simp +contextual [← sum_range_add_sum_Ico _ (mem_range.1 hi), sum_range_succ, sum_eq_zero, low_eq_zero]
    have e2 : 2 * l ^ i * a i * ∑ n ∈ Ico (i + 1) N, low x i n * a n = 2 * l ^ i * a i * ∑ n ∈ Ico (i + 2) N, low x i n * a n +
        if i + 1 < N then 2 * x * l ^ i * √(i + 1) * (a i * a (i + 1)) else 0 := by
      split_ifs with h
      --> h : i + 1 < N
      --> ⊢ 2 * l ^ i * a i * ∑ n ∈ Ico (i + 1) N, low x i n * a n = 2 * l ^ i * a i * ∑ n ∈ Ico (i + 2) N, low x i n * a n + 2 * x * l ^ i * √(↑i + 1) * (a i * a (i + 1))
      · have := sf_pos i
        --> this : 0 < sf i
        have : low x i (i + 1) = x * ((i + 1) / √(i + 1)) := by simp [low, sf_succ, -Real.div_sqrt]; /-> ⊢ (↑i + 1) * sf i / (√(↑i + 1) * sf i) * x = x * ((↑i + 1) / √(↑i + 1)) -/ field
        rw [sum_eq_sum_Ico_succ_bot h, this, Real.div_sqrt]; /-> ⊢ 2 * l ^ i * a i * (x * √(↑i + 1) * a (i + 1) + ∑ k ∈ Ico (i + 1 + 1) N, low x i k * a k) = … -/ ring
      --> h : ¬i + 1 < N
      --> ⊢ 2 * l ^ i * a i * ∑ n ∈ Ico (i + 1) N, low x i n * a n = 2 * l ^ i * a i * ∑ n ∈ Ico (i + 2) N, low x i n * a n + 0
      rw [Ico_eq_empty h, Ico_eq_empty (by omega), add_zero]
    simp only [add_mul (2 * φ _ _), sum_add_distrib, mul_assoc _ (φ _ _), ← mul_sum, e1] at a2 ⊢
    --> a2 : … ≤ … * (γ * (↑i + 1) / 2 * ∑ i_1 ∈ range N, φ (i + 1) i_1 * (l ^ i_1 * a i_1 ^ 2))
    --> ⊢ l ^ i * (a i + ∑ n ∈ Ico (i + 1) N, low x i n * a n) ^ 2 ≤ … + (2 * ∑ i_1 ∈ range N, φ i i_1 * (l ^ i_1 * a i_1 ^ 2) + 1 / (2 * ν) * ∑ i_1 ∈ range N, φ (i + 1) i_1 * (l ^ i_1 * a i_1 ^ 2))
    have y0 : 0 ≤ ∑ n ∈ range N, φ (i + 1) n * (l ^ n * a n ^ 2) := by positivity
    generalize ∑ n ∈ range N, φ (i + 1) n * _ = y at *
    --> y : ℝ;  a2 : … ≤ … * (γ * (↑i + 1) / 2 * y);  y0 : 0 ≤ y  ⊢ … ≤ … + (… + 1 / (2 * ν) * y)
    generalize ∑ n ∈ Ico (i + 2) N, low x i n * a n = t at *
    --> t : ℝ;  e2 : … = 2 * l ^ i * a i * t + …
    --> a2 : l ^ i * t ^ 2 ≤ ↑(Nat.succ 2) / (↑(Nat.factorial 2) * ↑2) * (γ * (↑i + 1) / 2 * y)
    have a3 : l ^ i * t ^ 2 / (ν * γ * (i + 1)) ≤ 1 / (2 * ν) * y := by grw [a2]; norm_num; field_simp; /-> ⊢ 3 * y ≤ 4 * y -/ linarith
    have a4 : 0 ≤ l ^ i * t ^ 2 / (ν * γ * (i + 1)) - 2 * l ^ i * a i * t + l ^ i * (ν * γ * (i + 1)) * a i ^ 2 :=
      (by positivity : 0 ≤ l ^ i * (t - ν * γ * (i + 1) * a i) ^ 2 / (ν * γ * (i + 1))).trans_eq (by field)
    norm_num at a1; /-> a1 : l ^ i * (∑ n ∈ Ico (i + 1) N, low x i n * a n) ^ 2 ≤ 2 * ∑ n ∈ range N, φ i n * (l ^ n * a n ^ 2) -/ linarith
  grw [sum_le_sum h1, sum_add_distrib, sum_comm, ← sum_add_distrib]
  --> ⊢ ∑ x_1 ∈ range N, ((l ^ x_1 * (1 + ν * γ * (↑x_1 + 1)) * a x_1 ^ 2 + if x_1 + 1 < N then 2 * x * l ^ x_1 * √(↑x_1 + 1) * (a x_1 * a (x_1 + 1)) else 0) + ∑ x ∈ range N, (2 * φ x x_1 + 1 / (2 * ν) * φ (x + 1) x_1) * (l ^ x_1 * a x_1 ^ 2)) ≤ …
  refine sum_le_sum fun n hn => ?_
  --> n : ℕ;  hn : n ∈ range N
  --> ⊢ (l ^ n * (1 + ν * γ * (↑n + 1)) * a n ^ 2 + …) + ∑ x ∈ range N, (2 * φ x n + 1 / (2 * ν) * φ (x + 1) n) * (l ^ n * a n ^ 2) ≤ l ^ n * remCoef γ ν n * a n ^ 2 + if n + 1 < N then 2 * x * l ^ n * √(↑n + 1) * (a n * a (n + 1)) else 0
  clear h1
  have h1 i (h : n ≤ i) : φ i n = 0 := by simp [φ, Nat.choose_eq_zero_iff]; /-> ⊢ ¬i = n → n < i ∨ γ = 0 ∧ ¬n - i = 0 -/ omega
  have h2 N (h : n < N) : ∑ i ∈ range N, φ i n = (1 + γ) ^ n - 1 := by
    rw [← sum_subset (range_mono h.le) fun i _ h => h1 i (by simpa using h), add_pow, sum_range_succ]
    --> ⊢ ∑ x ∈ range n, φ x n = ∑ x ∈ range n, 1 ^ x * γ ^ (n - x) * ↑(n.choose x) + 1 ^ n * γ ^ (n - n) * ↑(n.choose n) - 1
    simpa using sum_congr rfl (by grind)
  have h3 : ∑ i ∈ range N, φ (i + 1) n ≤ if 2 ≤ n then (1 + γ) ^ n - 1 else 0 := by
    split_ifs
    --> h✝ : 2 ≤ n  ⊢ ∑ i ∈ range N, φ (i + 1) n ≤ (1 + γ) ^ n - 1
    · simp [← h2 (N + 1) (by grind), sum_range_succ', φ0]
    --> h✝ : ¬2 ≤ n  ⊢ ∑ i ∈ range N, φ (i + 1) n ≤ 0
    exact (sum_eq_zero fun i _ => h1 _ (by omega)).le
  grw [← sum_mul, sum_add_distrib, ← mul_sum, ← mul_sum, h2 N (mem_range.1 hn), h3, remCoef]
  --> ⊢ … + (2 * ((1 + γ) ^ n - 1) + 1 / (2 * ν) * if 2 ≤ n then (1 + γ) ^ n - 1 else 0) * (l ^ n * a n ^ 2) ≤ l ^ n * (1 + ν * γ * (↑n + 1) + (2 + if 2 ≤ n then 1 / (2 * ν) else 0) * ((1 + γ) ^ n - 1)) * a n ^ 2 + …
  split_ifs <;> linarith

variable {V : Type} [AddCommGroup V] [Module ℝ V]

lemma link {S G : Form V} (hS : ∀ y z, S y z = S z y) (H : ∀ y, |u * S y y| ≤ G y y) (hp : 0 ≤ p) (hq : 0 ≤ q)
    (h : g ^ 2 ≤ p * q * u ^ 2) (y z : V) (c : Prop) [Decidable c] :
    (if c then 2 * g * S y z else 0) ≤ p * G y y + if c then q * G z z else 0 := by
  have := (abs_nonneg _).trans (H y)
  --> this : 0 ≤ (G y) y
  have := (abs_nonneg _).trans (H z)
  --> this : 0 ≤ (G z) z
  have h1 : discrim (G y y) (2 * u * S y z) (G z z) ≤ 0 := discrim_le_zero fun t => by
    --> t : ℝ  ⊢ 0 ≤ (G y) y * (t * t) + 2 * u * (S y) z * t + (G z) z
    have a := abs_le.1 (H (t • y + z))
    --> a : -(G (t • y + z)) (t • y + z) ≤ u * (S (t • y + z)) (t • y + z) ∧ u * (S (t • y + z)) (t • y + z) ≤ (G (t • y + z)) (t • y + z)
    have b := abs_le.1 (H (t • y - z))
    --> b : -(G (t • y - z)) (t • y - z) ≤ u * (S (t • y - z)) (t • y - z) ∧ u * (S (t • y - z)) (t • y - z) ≤ (G (t • y - z)) (t • y - z)
    simp [hS z y] at a b; linarith
  split_ifs
  swap; /-> h✝ : ¬c  ⊢ 0 ≤ p * (G y) y + 0 -/ positivity
  --> h✝ : c  ⊢ 2 * g * (S y) z ≤ p * (G y) y + q * (G z) z
  rw [mul_assoc]
  --> ⊢ 2 * (g * (S y) z) ≤ p * (G y) y + q * (G z) z
  apply two_mul_le_add_of_sq_le_mul (by positivity) (by positivity)
  --> ⊢ (g * (S y) z) ^ 2 ≤ p * (G y) y * (q * (G z) z)
  unfold discrim at h1
  --> h1 : (2 * u * (S y) z) ^ 2 - 4 * (G y) y * (G z) z ≤ 0
  grw [mul_pow, h]; /-> ⊢ p * q * u ^ 2 * (S y) z ^ 2 ≤ p * (G y) y * (q * (G z) z) -/ linarith [mul_le_mul_of_nonneg_left h1 (mul_nonneg hp hq)]

def kap (μ χ u : ℝ) : ℝ := μ * u + χ * u ^ 2 / 2

lemma relative_le {a c I : ℝ} (a0 : 0 ≤ a) (c0 : 0 ≤ c) (hμ : 0 ≤ μ) (hχ : 1 ≤ χ) (hm : |m| ≤ 1 / 4)
    (H : ∀ u, exp (u * (1 - m)) * a + exp (u * (-1 - m)) * c ≤ exp (kap μ χ |u|) * I) (u : ℝ) :
    u * ((1 - m) * a + (-1 - m) * c) ≤ (1 + 2 * kap μ χ |u|) * I - (a + c) := by
  have h0 : a + c ≤ I := by simpa [kap] using H 0
  have I0 : 0 ≤ I := by linarith
  have k0 : 0 ≤ kap μ χ |u| := by unfold kap; /-> ⊢ 0 ≤ μ * |u| + χ * |u| ^ 2 / 2 -/ positivity
  rcases le_total (kap μ χ |u|) 1 with h | h
  --> h : kap μ χ |u| ≤ 1
  · have h1 := le_of_abs_le (Real.abs_exp_sub_one_le ((abs_of_nonneg k0).trans_le h))
    --> h1 : exp (kap μ χ |u|) - 1 ≤ 2 * |kap μ χ |u||
    rw [abs_of_nonneg k0] at h1
    --> h1 : exp (kap μ χ |u|) - 1 ≤ 2 * kap μ χ |u|
    specialize H u
    --> H : exp (u * (1 - m)) * a + exp (u * (-1 - m)) * c ≤ exp (kap μ χ |u|) * I
    grw [← Real.add_one_le_exp, ← Real.add_one_le_exp] at H
    --> H : (u * (1 - m) + 1) * a + (u * (-1 - m) + 1) * c ≤ exp (kap μ χ |u|) * I
    grw [← h1]; /-> ⊢ u * ((1 - m) * a + (-1 - m) * c) ≤ (1 + (exp (kap μ χ |u|) - 1)) * I - (a + c) -/ linarith
  --> h : 1 ≤ kap μ χ |u|
  have h1 : |u| * (5 / 4) ≤ 2 * kap μ χ |u| := by
    have : 0 * |u| + 1 * |u| ^ 2 / 2 ≤ kap μ χ |u| := by unfold kap; /-> ⊢ 0 * |u| + 1 * |u| ^ 2 / 2 ≤ μ * |u| + χ * |u| ^ 2 / 2 -/ gcongr
    linarith [sq_nonneg (|u| - 5 / 4)]
  have h2 : |(1 - m) * a + (-1 - m) * c| ≤ 5 / 4 * I := by rw [abs_le] at hm ⊢; /-> hm : -(1 / 4) ≤ m ∧ m ≤ 1 / 4  ⊢ -(5 / 4 * I) ≤ (1 - m) * a + (-1 - m) * c ∧ (1 - m) * a + (-1 - m) * c ≤ 5 / 4 * I -/ constructor <;> nlinarith
  grw [le_abs_self (u * _), abs_mul, h2, ← h1]; /-> ⊢ |u| * (5 / 4 * I) ≤ (1 + |u| * (5 / 4)) * I - (a + c) -/ linarith

/-- The conditions on the parameters of a step. -/
def Step (l g m μ χ p q r ν γ v u K u1 b : ℝ) : Prop :=
  let A := 1 + r * kap μ χ u1 + ν * γ; let B := kap μ χ u1 + (ν + 2 + 1 / (2 * ν)) * γ
  let F y := (1 + u * y) * exp (kap μ χ v) ≤ (1 + K) * exp (v * y)
  0 ≤ μ ∧ |m| ≤ 1 / 4 ∧ 0 ≤ p ∧ p ≤ 1 ∧ 0 ≤ q ∧ 0 < r ∧ 0 < 1 - r ∧ 0 < ν ∧ 0 < γ ∧ 0 ≤ v ∧ 0 ≤ u1 ∧ 0 < 1 + K ∧
  ((1 + |m|) * g) ^ 2 ≤ l * γ ∧ g ^ 2 ≤ p * q * u ^ 2 ∧ g ^ 2 ≤ l * r * (1 - r) * u1 ^ 2 / 2 ∧
  F (1 - m) ∧ F (-1 - m) ∧ F (-(1 - m)) ∧ F (-(-1 - m)) ∧
  max l (q + l * r) + q * K + l * (2 * r * kap μ χ u1 + (2 * ν + 2) * γ) ≤ b ∧
  (l * (1 + γ)) ^ 2 * (A + 2 * B) ≤ b ∧ l * (1 + γ) * (A + 3 * B) ≤ A + 2 * B

lemma Step.sum_le (C : Step l g m μ χ p q r ν γ v u K u1 b) (hl : 0 < l) (hχ : 1 ≤ χ) (X Y I : Form V)
    (sX : ∀ y z, X y z = X z y) (sY : ∀ y z, Y y z = Y z y) (X0 : ∀ y, 0 ≤ X y y) (Y0 : ∀ y, 0 ≤ Y y y)
    (H : ∀ y u, exp (u * (1 - m)) * X y y + exp (u * (-1 - m)) * Y y y ≤ exp (kap μ χ |u|) * I y y) (w : ℕ → V) :
    ∑ n ∈ range (N + 1), (l ^ n * remCoef γ ν n * (X + Y) (w n) (w n) +
      if n < N then 2 * (g * l ^ n * √(n + 1)) * ((1 - m) • X + (-1 - m) • Y) (w n) (w (n + 1)) else 0) ≤
    ∑ n ∈ range N, b * I (w (n + 1)) (w (n + 1)) + ((1 - p) * (X + Y) (w 0) (w 0) + (p + p * K + ν * γ) * I (w 0) (w 0)) := by
  unfold Step at C; extract_lets A B F at C
  --> A B : ℝ;  F : ℝ → Prop
  --> C : 0 ≤ μ ∧ |m| ≤ 1 / 4 ∧ 0 ≤ p ∧ p ≤ 1 ∧ 0 ≤ q ∧ 0 < r ∧ 0 < 1 - r ∧ 0 < ν ∧ 0 < γ ∧ 0 ≤ v ∧ 0 ≤ u1 ∧ 0 < 1 + K ∧ ((1 + |m|) * g) ^ 2 ≤ l * γ ∧ g ^ 2 ≤ p * q * u ^ 2 ∧ g ^ 2 ≤ l * r * (1 - r) * u1 ^ 2 / 2 ∧ F (1 - m) ∧ F (-1 - m) ∧ F (-(1 - m)) ∧ F (-(-1 - m)) ∧ max l (q + l * r) + q * K + l * (2 * r * kap μ χ u1 + (2 * ν + 2) * γ) ≤ b ∧ (l * (1 + γ)) ^ 2 * (A + 2 * B) ≤ b ∧ l * (1 + γ) * (A + 3 * B) ≤ A + 2 * B
  obtain ⟨hμ, hm, p0, -, q0, r0, r1, hν, hγ, v0, u0, K0, -, g0, g1, f1, f2, f3, f4, b1, b2, b3⟩ := C
  --> hμ : 0 ≤ μ;  hm : |m| ≤ 1 / 4;  p0 : 0 ≤ p;  q0 : 0 ≤ q;  r0 : 0 < r;  r1 : 0 < 1 - r;  hν : 0 < ν
  --> hγ : 0 < γ;  v0 : 0 ≤ v;  u0 : 0 ≤ u1;  K0 : 0 < 1 + K;  g0 : g ^ 2 ≤ p * q * u ^ 2
  --> g1 : g ^ 2 ≤ l * r * (1 - r) * u1 ^ 2 / 2;  f1 : F (1 - m);  f2 : F (-1 - m);  f3 : F (-(1 - m))
  --> f4 : F (-(-1 - m));  b1 : max l (q + l * r) + q * K + l * (2 * r * kap μ χ u1 + (2 * ν + 2) * γ) ≤ b
  --> b2 : (l * (1 + γ)) ^ 2 * (A + 2 * B) ≤ b;  b3 : l * (1 + γ) * (A + 3 * B) ≤ A + 2 * B
  set S := (1 - m) • X + (-1 - m) • Y
  --> ⊢ ∑ n ∈ range (N + 1), (… + if n < N then 2 * (g * l ^ n * √(↑n + 1)) * (S (w n)) (w (n + 1)) else 0) ≤ …
  set T := X + Y
  --> ⊢ ∑ n ∈ range (N + 1), (l ^ n * remCoef γ ν n * (T (w n)) (w n) + …) ≤ … + ((1 - p) * (T (w 0)) (w 0) + …)
  have sS y z : S y z = S z y := by simp [S, sX y z, sY y z]
  have T1 y : T y y ≤ I y y := by simpa [kap, T] using H y 0
  have I0 y : 0 ≤ I y y := (add_nonneg (X0 y) (Y0 y)).trans (T1 y)
  have k0 : 0 ≤ kap μ χ u1 := by unfold kap; /-> ⊢ 0 ≤ μ * u1 + χ * u1 ^ 2 / 2 -/ positivity
  let G (n : ℕ) := (1 + if n = 0 then K else (n + 1) * kap μ χ u1) • I - T
  have h1 (n : ℕ) : (if n < N then 2 * (g * l ^ n * √(n + 1)) * S (w n) (w (n + 1)) else 0) ≤
      (if n = 0 then p else r * l ^ n) * G n (w n) (w n) +
      if n < N then (if n = 0 then q else (1 - r) * l ^ (n + 1)) * G n (w (n + 1)) (w (n + 1)) else 0 := by
    by_cases hn : n = 0
    --> hn : n = 0
    · refine link (u := u) sS (fun y => ?_) (by positivity) (by positivity) (by simpa [hn]) ..
      --> y : V  ⊢ |u * (S y) y| ≤ ((G n) y) y
      have a (e : ℝ) (he : |e| = 1) (f1 : F (e * (1 - m))) (f2 : F (e * (-1 - m))) : e * u * S y y ≤ G n y y := by
        have := mul_le_mul_of_nonneg_left (H y (v * e)) K0.le
        --> this : (1 + K) * (exp (v * e * (1 - m)) * (X y) y + exp (v * e * (-1 - m)) * (Y y) y) ≤ (1 + K) * (exp (kap μ χ |v * e|) * (I y) y)
        rw [abs_mul, he, mul_one, abs_of_nonneg v0, mul_assoc, mul_assoc] at this
        --> this : (1 + K) * (exp (v * (e * (1 - m))) * (X y) y + exp (v * (e * (-1 - m))) * (Y y) y) ≤ (1 + K) * (exp (kap μ χ v) * (I y) y)
        apply le_of_mul_le_mul_left _ (Real.exp_pos (kap μ χ v))
        --> ⊢ exp (kap μ χ v) * (e * u * (S y) y) ≤ exp (kap μ χ v) * ((G n) y) y
        simp [G, S, T, hn]
        --> ⊢ exp (kap μ χ v) * (e * u * ((1 - m) * (X y) y + (-1 - m) * (Y y) y)) ≤ exp (kap μ χ v) * ((1 + K) * (I y) y - ((X y) y + (Y y) y))
        linarith [mul_le_mul_of_nonneg_left f1 (X0 y), mul_le_mul_of_nonneg_left f2 (Y0 y)]
      exact abs_le'.2 ⟨by simpa [f1, f2] using a 1, by simpa [f3, f4, -neg_sub] using a (-1)⟩
    --> hn : ¬n = 0
    have n1 : (1 : ℝ) ≤ n := by norm_cast; /-> ⊢ 1 ≤ n -/ omega
    obtain ⟨t, t1, e⟩ : ∃ t : ℝ, 1 ≤ t ∧ n + 1 = 2 * t ^ 2 :=
      ⟨√((n + 1) / 2), Real.one_le_sqrt.2 (by linarith), by rw [Real.sq_sqrt (by positivity)]; /-> ⊢ ↑n + 1 = 2 * ((↑n + 1) / 2) -/ ring⟩
    refine link (u := t * u1) sS (fun y => ?_) (by positivity) (by positivity) ?_ ..
    --> y : V  ⊢ |t * u1 * (S y) y| ≤ ((G n) y) y
    · have a := relative_le (X0 y) (Y0 y) hμ hχ hm (H y)
      --> a : ∀ (u : ℝ), u * ((1 - m) * (X y) y + (-1 - m) * (Y y) y) ≤ (1 + 2 * kap μ χ |u|) * (I y) y - ((X y) y + (Y y) y)
      have c : 2 * kap μ χ |t * u1| ≤ (n + 1) * kap μ χ u1 := by
        rw [abs_of_nonneg (by positivity), e, kap, kap]
        --> ⊢ 2 * (μ * (t * u1) + χ * (t * u1) ^ 2 / 2) ≤ 2 * t ^ 2 * (μ * u1 + χ * u1 ^ 2 / 2)
        linarith [mul_le_mul_of_nonneg_left t1 (by positivity : 0 ≤ μ * t * u1)]
      simp [G, S, T, hn, -abs_mul]
      --> ⊢ |t * u1 * ((1 - m) * (X y) y + (-1 - m) * (Y y) y)| ≤ (1 + (↑n + 1) * kap μ χ u1) * (I y) y - ((X y) y + (Y y) y)
      specialize I0 y; grw [← c]
      --> I0 : 0 ≤ (I y) y  ⊢ … ≤ (1 + 2 * kap μ χ |t * u1|) * (I y) y - ((X y) y + (Y y) y)
      exact abs_le'.2 ⟨a _, by simpa using a (-(t * u1))⟩
    --> ⊢ (g * l ^ n * √(↑n + 1)) ^ 2 ≤ ((if n = 0 then p else r * l ^ n) * if n = 0 then q else (1 - r) * l ^ (n + 1)) * (t * u1) ^ 2
    grw [if_neg hn, if_neg hn, mul_pow, mul_pow, g1, Real.sq_sqrt (by positivity), e]
    --> ⊢ l * r * (1 - r) * u1 ^ 2 / 2 * (l ^ n) ^ 2 * (2 * t ^ 2) ≤ r * l ^ n * ((1 - r) * l ^ (n + 1)) * (t * u1) ^ 2
    apply le_of_eq; /-> ⊢ l * r * (1 - r) * u1 ^ 2 / 2 * (l ^ n) ^ 2 * (2 * t ^ 2) = r * l ^ n * ((1 - r) * l ^ (n + 1)) * (t * u1) ^ 2 -/ ring
  refine (Finset.sum_le_sum fun n _ => add_le_add le_rfl (h1 n)).trans ?_
  --> ⊢ ∑ i ∈ range (N + 1), (l ^ i * remCoef γ ν i * (T (w i)) (w i) + ((if i = 0 then p else r * l ^ i) * ((G i) (w i)) (w i) + if i < N then (if i = 0 then q else (1 - r) * l ^ (i + 1)) * ((G i) (w (i + 1))) (w (i + 1)) else 0)) ≤ …
  conv_lhs => simp only [← add_assoc]
  --> ⊢ ∑ x ∈ range (N + 1), (l ^ x * remCoef γ ν x * (T (w x)) (w x) + (if x = 0 then p else r * l ^ x) * ((G x) (w x)) (w x) + if x < N then (if x = 0 then q else (1 - r) * l ^ (x + 1)) * ((G x) (w (x + 1))) (w (x + 1)) else 0) ≤ …
  rw [sum_add_distrib, sum_range_succ', sum_range_succ, if_neg N.lt_irrefl, add_zero, add_right_comm, ← sum_add_distrib]
  --> ⊢ ∑ x ∈ range N, (l ^ (x + 1) * remCoef γ ν (x + 1) * (T (w (x + 1))) (w (x + 1)) + (if x + 1 = 0 then p else r * l ^ (x + 1)) * ((G (x + 1)) (w (x + 1))) (w (x + 1)) + …) + (l ^ 0 * remCoef γ ν 0 * (T (w 0)) (w 0) + (if 0 = 0 then p else r * l ^ 0) * ((G 0) (w 0)) (w 0)) ≤ …
  refine add_le_add (Finset.sum_le_sum fun n hn => ?_) ?_
  swap
  --> ⊢ … + … ≤ (1 - p) * (T (w 0)) (w 0) + …
  · simp [G, remCoef]; /-> ⊢ (1 + ν * γ) * (T (w 0)) (w 0) + p * ((1 + K) * (I (w 0)) (w 0) - (T (w 0)) (w 0)) ≤ … -/ linarith [mul_le_mul_of_nonneg_left (T1 (w 0)) (mul_pos hν hγ).le]
  --> n : ℕ;  hn : n ∈ range N
  --> ⊢ (l ^ (n + 1) * remCoef γ ν (n + 1) * (T (w (n + 1))) (w (n + 1)) + (if n + 1 = 0 then p else r * l ^ (n + 1)) * ((G (n + 1)) (w (n + 1))) (w (n + 1)) + if n < N then (if n = 0 then q else (1 - r) * l ^ (n + 1)) * ((G n) (w (n + 1))) (w (n + 1)) else 0) ≤ b * (I (w (n + 1))) (w (n + 1))
  generalize w (n + 1) = y
  --> y : V
  --> ⊢ (l ^ (n + 1) * remCoef γ ν (n + 1) * (T y) y + … * ((G (n + 1)) y) y + if n < N then … * ((G n) y) y else 0) ≤ b * (I y) y
  specialize T1 y; specialize I0 y
  --> I0 : 0 ≤ (I y) y;  T1 : (T y) y ≤ (I y) y
  rw [if_pos (mem_range.1 hn)]
  --> ⊢ … + … ≤ b * (I y) y
  rcases n with _ | n
  --> hn : 0 ∈ range N
  --> ⊢ l ^ (0 + 1) * remCoef γ ν (0 + 1) * (T y) y + (if 0 + 1 = 0 then p else r * l ^ (0 + 1)) * ((G (0 + 1)) y) y + (if 0 = 0 then q else (1 - r) * l ^ (0 + 1)) * ((G 0) y) y ≤ b * (I y) y
  · grw [← b1]; simp [G, remCoef]
    --> ⊢ l * (1 + ν * γ * (1 + 1) + 2 * γ) * (T y) y + r * l * ((1 + (1 + 1) * kap μ χ u1) * (I y) y - (T y) y) + q * ((1 + K) * (I y) y - (T y) y) ≤ (max l (q + l * r) + q * K + l * (2 * r * kap μ χ u1 + (2 * ν + 2) * γ)) * (I y) y
    have a := mul_le_mul_of_nonneg_left T1 (by positivity : 0 ≤ l * (ν + 1) * γ)
    --> a : l * (ν + 1) * γ * (T y) y ≤ l * (ν + 1) * γ * (I y) y
    have c : _ * T y y ≤ _ * T y y := mul_le_mul_of_nonneg_right (le_max_left l (q + l * r)) (add_nonneg (X0 y) (Y0 y))
    --> c : l * (T y) y ≤ max l (q + l * r) * (T y) y
    linarith [mul_le_mul_of_nonneg_right (le_max_right l (q + l * r)) (sub_nonneg.2 T1)]
  --> hn : n + 1 ∈ range N
  --> ⊢ l ^ (n + 1 + 1) * remCoef γ ν (n + 1 + 1) * (T y) y + (if n + 1 + 1 = 0 then p else r * l ^ (n + 1 + 1)) * ((G (n + 1 + 1)) y) y + (if n + 1 = 0 then q else (1 - r) * l ^ (n + 1 + 1)) * ((G (n + 1)) y) y ≤ b * (I y) y
  have h2 : (l * (1 + γ)) ^ (n + 2) * (A + (n + 2) * B) ≤ b := by
    have h3 : l * (1 + γ) ≤ 1 := by nlinarith [(by positivity : 0 < A), (by positivity : 0 < B)]
    clear hn
    induction n with
    --> ⊢ (l * (1 + γ)) ^ (0 + 2) * (A + (↑0 + 2) * B) ≤ b
    | zero => simpa
    | succ n ih =>
      --> ih : (l * (1 + γ)) ^ (n + 2) * (A + (↑n + 2) * B) ≤ b
      --> ⊢ (l * (1 + γ)) ^ (n + 1 + 2) * (A + (↑(n + 1) + 2) * B) ≤ b
      grw [← ih, pow_succ, mul_assoc]; gcongr _ * ?_
      --> ⊢ l * (1 + γ) * (A + (↑(n + 1) + 2) * B) ≤ A + (↑n + 2) * B
      push_cast; /-> ⊢ l * (1 + γ) * (A + (↑n + 1 + 2) * B) ≤ A + (↑n + 2) * B -/ linarith [mul_le_mul_of_nonneg_left h3 (by positivity : 0 ≤ n * B)]
  have h3 (n : ℕ) : (1 + γ) ^ n - 1 ≤ n * γ * (1 + γ) ^ n := by
    induction n with
    --> hn : n + 1 ∈ range N;  h2 : (l * (1 + γ)) ^ (n + 2) * (A + (↑n + 2) * B) ≤ b
    --> ⊢ (1 + γ) ^ 0 - 1 ≤ ↑0 * γ * (1 + γ) ^ 0
    | zero => simp
    --> ih : (1 + γ) ^ n - 1 ≤ ↑n * γ * (1 + γ) ^ n
    --> ⊢ (1 + γ) ^ (n + 1) - 1 ≤ ↑(n + 1) * γ * (1 + γ) ^ (n + 1)
    | succ n ih => push_cast [pow_succ]; /-> ⊢ (1 + γ) ^ n * (1 + γ) - 1 ≤ (↑n + 1) * γ * ((1 + γ) ^ n * (1 + γ)) -/ linarith [(by positivity : 0 ≤ (n + 1) * γ ^ 2 * (1 + γ) ^ n)]
  specialize h3 (n + 2)
  --> h3 : (1 + γ) ^ (n + 2) - 1 ≤ ↑(n + 2) * γ * (1 + γ) ^ (n + 2)
  have h4 : 0 ≤ (1 + γ) ^ (n + 2) - 1 := sub_nonneg.2 (one_le_pow₀ (by linarith))
  have h5 : 0 ≤ l ^ (n + 2) * (ν * γ * (n + 3) + (2 + ν⁻¹ / 2) * ((1 + γ) ^ (n + 2) - 1)) := by positivity
  grw [remCoef, if_pos (by omega), ← h2, mul_pow]
  --> ⊢ l ^ (n + 1 + 1) * (1 + ν * γ * (↑(n + 1 + 1) + 1) + (2 + 1 / (2 * ν)) * ((1 + γ) ^ (n + 1 + 1) - 1)) * (T y) y + … + … ≤ l ^ (n + 2) * (1 + γ) ^ (n + 2) * (A + (↑n + 2) * B) * (I y) y
  simp [G, A, B, add_assoc n] at h3 ⊢
  --> h3 : (1 + γ) ^ (n + 2) ≤ (↑n + 2) * γ * (1 + γ) ^ (n + 2) + 1
  --> ⊢ l ^ (n + 2) * (1 + ν * γ * (↑n + 2 + 1) + (2 + ν⁻¹ * 2⁻¹) * ((1 + γ) ^ (n + 2) - 1)) * (T y) y + r * l ^ (n + 2) * ((1 + (↑n + 2 + 1) * kap μ χ u1) * (I y) y - (T y) y) + (1 - r) * l ^ (n + 2) * ((1 + (↑n + 1 + 1) * kap μ χ u1) * (I y) y - (T y) y) ≤ l ^ (n + 2) * (1 + γ) ^ (n + 2) * (1 + r * kap μ χ u1 + ν * γ + (↑n + 2) * (kap μ χ u1 + (ν + 2 + ν⁻¹ * 2⁻¹) * γ)) * (I y) y
  linarith [mul_le_mul_of_nonneg_left h3 (by positivity : 0 ≤ l ^ (n + 2) * (2 + ν⁻¹ / 2) * I y y),
    mul_le_mul_of_nonneg_left T1 h5, mul_nonneg h4 (by positivity : 0 ≤ l ^ (n + 2) * (1 + (r + n + 2) * kap μ χ u1 + ν * γ * (n + 3)) * I y y)]

end IS
end
end

section -- A.Basic


/-! The Ising model on a finite set of integers. `j n` is the coupling at distance `n + 1`. -/

open Finset Filter Topology Problem
noncomputable section
namespace IS

def cp (j : ℕ → ℝ) (r : ℤ) : ℝ := if r = 0 then 0 else j (r.natAbs - 1)

def pairE (j : ℕ → ℝ) (V S : Finset ℤ) : ℝ :=
  (∑ x ∈ V, ∑ y ∈ V, cp j (x - y) * (spin S x * spin S y)) / 2

def total (V S : Finset ℤ) : ℝ := ∑ x ∈ V, spin S x

def wt (j : ℕ → ℝ) (h : ℝ) (V S : Finset ℤ) : ℝ := Real.exp (pairE j V S + h * total V S)

def Zr (j : ℕ → ℝ) (h : ℝ) (V : Finset ℤ) : ℝ := ∑ S ∈ V.powerset, wt j h V S

def av (j : ℕ → ℝ) (h : ℝ) (V : Finset ℤ) (f : Finset ℤ → ℝ) : ℝ :=
  (∑ S ∈ V.powerset, f S * wt j h V S) / Zr j h V

def cov (j : ℕ → ℝ) (h : ℝ) (V : Finset ℤ) (f g : Finset ℤ → ℝ) : ℝ :=
  av j h V (fun S => f S * g S) - av j h V f * av j h V g

def Zc (j : ℕ → ℝ) (V : Finset ℤ) (h : ℤ → ℂ) : ℂ :=
  ∑ S ∈ V.powerset, Complex.exp (pairE j V S + ∑ x ∈ V, h x * spin S x)

variable {j : ℕ → ℝ} {h : ℝ} {V S : Finset ℤ} {x y : ℤ} {f g : Finset ℤ → ℝ}

@[simp] lemma cp_zero : cp j 0 = 0 := by simp [cp]
@[simp] lemma cp_neg (r : ℤ) : cp j (-r) = cp j r := by simp [cp]
lemma cp_comm (x y : ℤ) : cp j (x - y) = cp j (y - x) := by rw [← cp_neg, neg_sub]
@[simp] lemma cp_succ (n : ℕ) : cp j (n + 1) = j n := by
  rw [cp, if_neg (by omega)]; /-> ⊢ j ((↑n + 1).natAbs - 1) = j n -/ congr 1
lemma cp_nonneg (hj : ∀ n, 0 ≤ j n) (r : ℤ) : 0 ≤ cp j r := by
  unfold cp; /-> ⊢ 0 ≤ if r = 0 then 0 else j (r.natAbs - 1) -/ split_ifs <;> simp [hj]

lemma hasSum_cp {a : ℝ} (hj : HasSum j a) : HasSum (cp j) (2 * a) := by
  have := HasSum.of_add_one_of_neg_add_one (f := cp j) (m := a) (m' := a) (by simpa using hj)
    (by simpa only [cp_neg, cp_succ] using hj)
  --> this : HasSum (cp j) (a + cp j 0 + a)
  simpa [two_mul] using this

lemma sum_cp_le (hj : ∀ n, 0 ≤ j n) (hs : Summable j) (V : Finset ℤ) (x : ℤ) :
    ∑ y ∈ V, cp j (x - y) ≤ 2 * ∑' n, j n :=
  sum_le_hasSum V (fun _ _ => cp_nonneg hj _) ((Equiv.subLeft x).hasSum_iff.2 (hasSum_cp hs.hasSum))

lemma spin_cases (S : Finset ℤ) (x : ℤ) : spin S x = 1 ∨ spin S x = -1 := by
  unfold spin; /-> ⊢ (if x ∈ S then -1 else 1) = 1 ∨ (if x ∈ S then -1 else 1) = -1 -/ split_ifs <;> simp
@[simp] lemma abs_spin : |spin S x| = 1 := by rcases spin_cases S x with h | h <;> simp [h]
@[simp] lemma spin_insert_self : spin (insert x S) x = -1 := by simp [spin]
lemma spin_insert (h : y ≠ x) : spin (insert x S) y = spin S y := by simp [spin, h]
lemma spin_outside (hx : x ∉ V) (hS : S ∈ V.powerset) : spin S x = 1 :=
  if_neg fun h => hx (mem_powerset.1 hS h)
lemma spin_inside (hx : x ∉ V) (hy : y ∈ V) : spin (insert x S) y = spin S y :=
  spin_insert (by rintro rfl; /-> hx : y ∉ V  ⊢ False -/ exact hx hy)

lemma pairE_insert (hx : x ∉ V) :
    pairE j (insert x V) S = pairE j V S + spin S x * ∑ y ∈ V, cp j (x - y) * spin S y := by
  simp only [pairE, sum_insert hx, sum_add_distrib, sub_self, cp_zero, cp_comm _ x, mul_sum,
    mul_comm _ (spin S x), mul_left_comm _ (spin S x)]
  --> ⊢ (spin S x * (spin S x * 0) + ∑ x_1 ∈ V, spin S x * (cp j (x - x_1) * spin S x_1) + (∑ x_1 ∈ V, spin S x * (cp j (x - x_1) * spin S x_1) + ∑ x ∈ V, ∑ y ∈ V, cp j (x - y) * (spin S x * spin S y))) / 2 = (∑ x ∈ V, ∑ y ∈ V, cp j (x - y) * (spin S x * spin S y)) / 2 + ∑ i ∈ V, spin S x * (cp j (x - i) * spin S i)
  ring

lemma pairE_flip (hx : x ∉ V) : pairE j V (insert x S) = pairE j V S := by
  simp +contextual only [pairE, spin_inside hx]

lemma total_flip (hx : x ∉ V) : total V (insert x S) = total V S := by
  simp +contextual only [total, spin_inside hx]

lemma Zc_insert (hx : x ∉ V) (h : ℤ → ℂ) : Zc j (insert x V) h =
    Complex.exp (h x) * Zc j V (fun y => h y + cp j (x - y)) +
    Complex.exp (-h x) * Zc j V (fun y => h y - cp j (x - y)) := by
  simp only [Zc, sum_powerset_insert hx, mul_sum, ← Complex.exp_add]
  congr 1 <;> refine sum_congr rfl fun S hS => congrArg _ ?_
  --> S : Finset ℤ;  hS : S ∈ V.powerset
  --> ⊢ ↑(pairE j (insert x V) S) + ∑ x ∈ insert x V, h x * ↑(spin S x) = h x + (↑(pairE j V S) + ∑ x_1 ∈ V, (h x_1 + ↑(cp j (x - x_1))) * ↑(spin S x_1))
  · simp [pairE_insert hx, sum_insert hx, spin_outside hx hS, add_mul, sum_add_distrib]; /-> ⊢ ↑(pairE j V S) + ∑ x_1 ∈ V, ↑(cp j (x - x_1)) * ↑(spin S x_1) + (h x + ∑ x ∈ V, h x * ↑(spin S x)) = h x + (↑(pairE j V S) + (∑ x ∈ V, h x * ↑(spin S x) + ∑ x_1 ∈ V, ↑(cp j (x - x_1)) * ↑(spin S x_1))) -/ ring
  --> S : Finset ℤ;  hS : S ∈ V.powerset
  --> ⊢ ↑(pairE j (insert x V) (insert x S)) + ∑ x_1 ∈ insert x V, h x_1 * ↑(spin (insert x S) x_1) = -h x + (↑(pairE j V S) + ∑ x_1 ∈ V, (h x_1 - ↑(cp j (x - x_1))) * ↑(spin S x_1))
  · simp +contextual [pairE_insert hx, sum_insert hx, spin_inside hx, pairE_flip hx, sub_mul]; /-> ⊢ ↑(pairE j V S) + -∑ x_1 ∈ V, ↑(cp j (x - x_1)) * ↑(spin S x_1) + (-h x + ∑ x ∈ V, h x * ↑(spin S x)) = -h x + (↑(pairE j V S) + (∑ x ∈ V, h x * ↑(spin S x) - ∑ x_1 ∈ V, ↑(cp j (x - x_1)) * ↑(spin S x_1))) -/ ring

lemma Zc_congr {h h' : ℤ → ℂ} (H : ∀ x ∈ V, h x = h' x) : Zc j V h = Zc j V h' := by
  simp +contextual only [Zc, H]

lemma Zc_neg (h : ℤ → ℂ) : Zc j V (fun x => -h x) = Zc j V h := by
  induction V using Finset.induction_on generalizing h with
  --> ⊢ (Zc j ∅ fun x => -h x) = Zc j ∅ h
  | empty => simp [Zc]
  | insert x V hx ih =>
    --> x : ℤ;  hx : x ∉ V;  ih : ∀ (h : ℤ → ℂ), (Zc j V fun x => -h x) = Zc j V h
    --> ⊢ (Zc j (insert x V) fun x => -h x) = Zc j (insert x V) h
    rw [Zc_insert hx, Zc_insert hx, add_comm, neg_neg]
    --> ⊢ ((Complex.exp (h x) * Zc j V fun y => -h y - ↑(cp j (x - y))) + Complex.exp (-h x) * Zc j V fun y => -h y + ↑(cp j (x - y))) = (Complex.exp (h x) * Zc j V fun y => h y + ↑(cp j (x - y))) + Complex.exp (-h x) * Zc j V fun y => h y - ↑(cp j (x - y))
    congr 2 <;> rw [← ih] <;> exact Zc_congr fun _ _ => by ring

lemma Zc_real : Zc j V (fun _ => h) = Zr j h V := by simp [Zc, Zr, wt, total, mul_sum]

lemma wt_pos : 0 < wt j h V S := Real.exp_pos _
lemma Zr_pos : 0 < Zr j h V := sum_pos (fun _ _ => wt_pos) (powerset_nonempty V)

@[simp] lemma av_const (c : ℝ) : av j h V (fun _ => c) = c := by
  rw [av, ← mul_sum]; /-> ⊢ (c * ∑ i ∈ V.powerset, wt j h V i) / Zr j h V = c -/ exact mul_div_cancel_right₀ c Zr_pos.ne'
lemma av_add : av j h V (fun S => f S + g S) = av j h V f + av j h V g := by
  simp only [av, add_mul, sum_add_distrib, add_div]
lemma av_mul (c : ℝ) : av j h V (fun S => c * f S) = c * av j h V f := by
  simp only [av, mul_assoc, ← mul_sum, mul_div_assoc]
lemma av_sum {ι : Type} (s : Finset ι) (f : ι → Finset ℤ → ℝ) :
    av j h V (fun S => ∑ i ∈ s, f i S) = ∑ i ∈ s, av j h V (f i) := by
  simp only [av, sum_mul, ← sum_div]; /-> ⊢ (∑ x ∈ V.powerset, ∑ i ∈ s, f i x * wt j h V x) / Zr j h V = (∑ i ∈ s, ∑ S ∈ V.powerset, f i S * wt j h V S) / Zr j h V -/ rw [sum_comm]
lemma av_mono (H : ∀ S, f S ≤ g S) : av j h V f ≤ av j h V g :=
  div_le_div_of_nonneg_right (sum_le_sum fun S _ => mul_le_mul_of_nonneg_right (H S) wt_pos.le) Zr_pos.le

lemma cov_comm : cov j h V f g = cov j h V g f := by simp only [cov, mul_comm]
lemma cov_total : cov j h V (total V) g = ∑ x ∈ V, cov j h V (spin · x) g := by
  unfold cov total; /-> ⊢ (av j h V fun S => (∑ x ∈ V, spin S x) * g S) - (av j h V fun S => ∑ x ∈ V, spin S x) * av j h V g = ∑ x ∈ V, ((av j h V fun S => (fun x_1 => spin x_1 x) S * g S) - (av j h V fun x_1 => spin x_1 x) * av j h V g) -/ simp only [sum_mul, av_sum, sum_sub_distrib]

/-- The non-backtracking walks with these couplings have total weight at most `1 / (1 - A)`. -/
structure Weak (j : ℕ → ℝ) (A : ℝ) : Prop where
  nonneg : ∀ n, 0 ≤ j n
  summable : Summable j
  lt : A < 1
  le : ∀ (V : Finset ℤ) x, ∑ y ∈ V, cp j (x - y) / (1 + cp j (x - y)) ≤ A

lemma Weak.of_hasSum {a A : ℝ} (hj : ∀ n, 0 ≤ j n) (hs : HasSum j a) (R : ℕ) (h1 : A < 1)
    (hA : 2 * (a - ∑ n ∈ range R, j n ^ 2 / (1 + j n)) ≤ A) : Weak j A := by
  refine ⟨hj, hs.summable, h1, fun V x => ?_⟩
  --> V : Finset ℤ;  x : ℤ  ⊢ ∑ y ∈ V, cp j (x - y) / (1 + cp j (x - y)) ≤ A
  have h0 n : 0 ≤ j n / (1 + j n) := by have := hj n; /-> this : 0 ≤ j n -/ positivity
  have h2 : Summable fun n => j n / (1 + j n) :=
    hs.summable.of_nonneg_of_le h0 fun n => div_le_self (hj n) (by linarith [hj n])
  have h3 n : j n - j n / (1 + j n) = j n ^ 2 / (1 + j n) := by have := hj n; field
  have h4 := sum_le_hasSum (range R) (fun n _ => by have := hj n; rw [h3]; positivity) (hs.sub h2.hasSum)
  --> h4 : ∑ i ∈ range R, (j i - j i / (1 + j i)) ≤ a - ∑' (b : ℕ), j b / (1 + j b)
  have h5 := sum_cp_le h0 h2 V x
  --> h5 : ∑ y ∈ V, cp (fun n => j n / (1 + j n)) (x - y) ≤ 2 * ∑' (n : ℕ), j n / (1 + j n)
  have h6 r : cp (fun n => j n / (1 + j n)) r = cp j r / (1 + cp j r) := by
    unfold cp; /-> ⊢ (if r = 0 then 0 else (fun n => j n / (1 + j n)) (r.natAbs - 1)) = (if r = 0 then 0 else j (r.natAbs - 1)) / (1 + if r = 0 then 0 else j (r.natAbs - 1)) -/ split_ifs <;> simp
  simp only [h3, h6] at h4 h5
  --> h4 : ∑ x ∈ range R, j x ^ 2 / (1 + j x) ≤ a - ∑' (b : ℕ), j b / (1 + j b)
  --> h5 : ∑ x_1 ∈ V, cp j (x - x_1) / (1 + cp j (x - x_1)) ≤ 2 * ∑' (n : ℕ), j n / (1 + j n)
  linarith

lemma Weak.pos {A : ℝ} (H : Weak j A) : 0 ≤ A := by simpa using H.le ∅ 0

end IS
end
end

section -- A.Weitz


/-! A zero-free strip, and a bound on the susceptibility, from the recursion for cavity fields. -/

open Finset Filter Topology Problem
noncomputable section
namespace IS

variable {j : ℕ → ℝ} {A θ φ κ : ℝ} {V : Finset ℤ} {x : ℤ}

structure Strip (A θ φ κ : ℝ) : Prop where
  nonneg : 0 ≤ φ
  one : 1 ≤ κ
  cos : 1 ≤ κ * (1 - φ ^ 2 / 2)
  le : θ + κ * φ * A ≤ φ

lemma Strip.tanh (H : Strip A θ φ κ) {w : ℂ} (hw : |w.im| ≤ φ) :
    0 < (Complex.cosh w).re ∧ |(Complex.sinh w / Complex.cosh w).im| ≤ κ * |w.im| := by
  obtain ⟨u, v, rfl⟩ : ∃ u v : ℝ, w = u + v * Complex.I := ⟨_, _, w.re_add_im.symm⟩
  --> ⊢ 0 < (Complex.cosh (↑u + ↑v * Complex.I)).re ∧ |(Complex.sinh (↑u + ↑v * Complex.I) / Complex.cosh (↑u + ↑v * Complex.I)).im| ≤ κ * |(↑u + ↑v * Complex.I).im|
  simp at hw
  --> hw : |v| ≤ φ
  have k1 := H.one
  --> k1 : 1 ≤ κ
  have h1 : 1 ≤ κ * Real.cos v := H.cos.trans <| by
    --> ⊢ κ * (1 - φ ^ 2 / 2) ≤ κ * Real.cos v
    gcongr; /-> ⊢ 1 - φ ^ 2 / 2 ≤ Real.cos v -/ nlinarith [Real.one_sub_sq_div_two_le_cos (x := v), sq_abs v, abs_nonneg v]
  have h2 : 0 < Real.cos v := by nlinarith
  have e : (Complex.sinh (u + v * Complex.I) / Complex.cosh (u + v * Complex.I)).im =
      Real.sin v * (Real.cos v / (Real.sinh u ^ 2 + Real.cos v ^ 2)) := by
    rw [Complex.div_im, ← sub_div, ← mul_div_assoc, Complex.normSq_apply]
    --> ⊢ ((Complex.sinh (↑u + ↑v * Complex.I)).im * (Complex.cosh (↑u + ↑v * Complex.I)).re - (Complex.sinh (↑u + ↑v * Complex.I)).re * (Complex.cosh (↑u + ↑v * Complex.I)).im) / ((Complex.cosh (↑u + ↑v * Complex.I)).re * (Complex.cosh (↑u + ↑v * Complex.I)).re + (Complex.cosh (↑u + ↑v * Complex.I)).im * (Complex.cosh (↑u + ↑v * Complex.I)).im) = Real.sin v * Real.cos v / (Real.sinh u ^ 2 + Real.cos v ^ 2)
    simp only [Complex.sinh_add, Complex.cosh_add, Complex.cosh_mul_I, Complex.sinh_mul_I]
    simp [Complex.cos_ofReal_re, Complex.sin_ofReal_re, Complex.sinh_ofReal_re]
    --> ⊢ (Real.cosh u * Real.sin v * (Real.cosh u * Real.cos v) - Real.sinh u * Real.cos v * (Real.sinh u * Real.sin v)) / (Real.cosh u * Real.cos v * (Real.cosh u * Real.cos v) + Real.sinh u * Real.sin v * (Real.sinh u * Real.sin v)) = …
    have := Real.cosh_sq u
    --> this : Real.cosh u ^ 2 = Real.sinh u ^ 2 + 1
    have := Real.sin_sq v
    --> this : Real.sin v ^ 2 = 1 - Real.cos v ^ 2
    congr 1 <;> grind
  constructor
  --> ⊢ 0 < (Complex.cosh (↑u + ↑v * Complex.I)).re
  · simp [Complex.cosh_add, Complex.cosh_mul_I, Complex.sinh_mul_I, Complex.cos_ofReal_re]; /-> ⊢ 0 < Real.cosh u * Real.cos v -/ positivity
  --> ⊢ |(Complex.sinh (↑u + ↑v * Complex.I) / Complex.cosh (↑u + ↑v * Complex.I)).im| ≤ κ * |(↑u + ↑v * Complex.I).im|
  rw [e, abs_mul, mul_comm]
  --> ⊢ |Real.cos v / (Real.sinh u ^ 2 + Real.cos v ^ 2)| * |Real.sin v| ≤ κ * |(↑u + ↑v * Complex.I).im|
  gcongr ?_ * ?_
  --> ⊢ |Real.cos v / (Real.sinh u ^ 2 + Real.cos v ^ 2)| ≤ κ
  · rw [abs_of_pos (by positivity), div_le_iff₀ (by positivity)]
    --> ⊢ Real.cos v ≤ κ * (Real.sinh u ^ 2 + Real.cos v ^ 2)
    nlinarith [sq_nonneg (Real.sinh u)]
  --> ⊢ |Real.sin v| ≤ |(↑u + ↑v * Complex.I).im|
  · simpa using Real.abs_sin_le_abs

lemma Strip.ne (H : Strip A θ φ κ) {w : ℂ} (hw : |w.im| ≤ φ) : Complex.cosh w ≠ 0 :=
  fun h => by simpa [h] using (H.tanh hw).1

lemma Strip.ratio (H : Strip A θ φ κ) {w : ℂ} (hw : |w.im| ≤ φ) (t : ℝ) :
    ∃ z : ℂ, Complex.cosh (w + t) = Complex.exp z * Complex.cosh w ∧ |z.im| ≤ κ * |w.im| * |t| := by
  have h1 (s : ℝ) : |(w + s).im| ≤ φ := by simpa
  refine ⟨Complex.log (Complex.cosh (w + t)) - Complex.log (Complex.cosh w), ?_, ?_⟩
  --> ⊢ Complex.cosh (w + ↑t) = Complex.exp (Complex.log (Complex.cosh (w + ↑t)) - Complex.log (Complex.cosh w)) * Complex.cosh w
  · rw [Complex.exp_sub, Complex.exp_log (H.ne (h1 t)), Complex.exp_log (H.ne hw), div_mul_cancel₀ _ (H.ne hw)]
  --> ⊢ |(Complex.log (Complex.cosh (w + ↑t)) - Complex.log (Complex.cosh w)).im| ≤ κ * |w.im| * |t|
  have h2 (s : ℝ) := Complex.imCLM.hasFDerivAt.comp_hasDerivAt s
    ((((hasDerivAt_id' (s : ℂ)).const_add w).ccosh.clog (Or.inl (H.tanh (h1 s)).1)).comp_ofReal)
  --> h2 : ∀ (s : ℝ), HasDerivAt (⇑Complex.imCLM ∘ fun y => Complex.log (Complex.cosh (w + ↑y))) (Complex.imCLM (Complex.sinh (w + ↑s) * 1 / Complex.cosh (w + ↑s))) s
  simpa using convex_univ.norm_image_sub_le_of_norm_hasDerivWithin_le (C := κ * |w.im|)
    (fun s _ => (h2 s).hasDerivWithinAt) (fun s _ => by simpa using (H.tanh (h1 s)).2)
    (Set.mem_univ 0) (Set.mem_univ t)

def Cavity (j : ℕ → ℝ) (θ c : ℝ) (V : Finset ℤ) : Prop :=
  ∀ x ∈ V, ∀ h : ℤ → ℂ, (∀ y, |(h y).im| ≤ θ) → ∃ C w : ℂ, C ≠ 0 ∧
    |w.im| ≤ θ + c * ∑ y ∈ V, cp j (x - y) / (1 + cp j (x - y)) ∧
    ∀ t : ℝ, Zc j V (fun y => h y + if y = x then (t : ℂ) else 0) = C * Complex.cosh (w + t)

lemma Strip.sum_le (H : Strip A θ φ κ) (W : Weak j A) (V : Finset ℤ) (x : ℤ) :
    θ + κ * φ * ∑ y ∈ V, cp j (x - y) / (1 + cp j (x - y)) ≤ φ := by
  have := H.one; have := H.nonneg
  --> this✝ : 1 ≤ κ;  this : 0 ≤ φ
  grw [W.le V x]; /-> ⊢ θ + κ * φ * A ≤ φ -/ exact H.le

lemma Cavity.ne (c : Cavity j θ (κ * φ) V) (H : Strip A θ φ κ) (W : Weak j A) {h : ℤ → ℂ}
    (hh : ∀ y, |(h y).im| ≤ θ) : Zc j V h ≠ 0 := by
  rcases V.eq_empty_or_nonempty with rfl | ⟨x, hx⟩
  --> c : Cavity j θ (κ * φ) ∅  ⊢ Zc j ∅ h ≠ 0
  · simp [Zc]
  --> x : ℤ;  hx : x ∈ V
  obtain ⟨C, w, hC, hw, e⟩ := c x hx h hh
  --> C w : ℂ;  hC : C ≠ 0;  hw : |w.im| ≤ θ + κ * φ * ∑ y ∈ V, cp j (x - y) / (1 + cp j (x - y))
  --> e : ∀ (t : ℝ), (Zc j V fun y => h y + if y = x then ↑t else 0) = C * Complex.cosh (w + ↑t)
  have := e 0
  --> this : (Zc j V fun y => h y + if y = x then ↑0 else 0) = C * Complex.cosh (w + ↑0)
  simp at this
  --> this : (Zc j V fun y => h y) = C * Complex.cosh w
  exact this ▸ mul_ne_zero hC (H.ne (hw.trans (H.sum_le W V x)))

lemma Cavity.ratio (c : Cavity j θ (κ * φ) V) (H : Strip A θ φ κ) (W : Weak j A) {h : ℤ → ℂ}
    (hh : ∀ y, |(h y).im| ≤ θ) (hx : x ∉ V) (U : Finset ℤ) (hU : U ⊆ V) : ∃ z : ℂ,
    Zc j V (fun y => h y + (if y ∈ U then 2 * cp j (x - y) else 0 : ℝ)) = Complex.exp z * Zc j V h ∧
    |z.im| ≤ 2 * (κ * φ) * ∑ y ∈ U, cp j (x - y) / (1 + cp j (x - y)) := by
  induction U using Finset.induction_on with
  --> hU : ∅ ⊆ V
  --> ⊢ ∃ z, (Zc j V fun y => h y + ↑(if y ∈ ∅ then 2 * cp j (x - y) else 0)) = Complex.exp z * Zc j V h ∧ |z.im| ≤ 2 * (κ * φ) * ∑ y ∈ ∅, cp j (x - y) / (1 + cp j (x - y))
  | empty => exact ⟨0, by simp⟩
  | insert y U hy ih =>
    --> y : ℤ;  hy : y ∉ U
    --> ih : U ⊆ V → ∃ z, (Zc j V fun y => h y + ↑(if y ∈ U then 2 * cp j (x - y) else 0)) = Complex.exp z * Zc j V h ∧ |z.im| ≤ 2 * (κ * φ) * ∑ y ∈ U, cp j (x - y) / (1 + cp j (x - y))
    --> hU : insert y U ⊆ V
    --> ⊢ ∃ z, (Zc j V fun y_1 => h y_1 + ↑(if y_1 ∈ insert y U then 2 * cp j (x - y_1) else 0)) = Complex.exp z * Zc j V h ∧ |z.im| ≤ 2 * (κ * φ) * ∑ y ∈ insert y U, cp j (x - y) / (1 + cp j (x - y))
    obtain ⟨hyV, hU⟩ := insert_subset_iff.1 hU
    --> hyV : y ∈ V;  hU : U ⊆ V
    obtain ⟨z, e1, hz⟩ := ih hU
    --> z : ℂ
    --> e1 : (Zc j V fun y => h y + ↑(if y ∈ U then 2 * cp j (x - y) else 0)) = Complex.exp z * Zc j V h
    --> hz : |z.im| ≤ 2 * (κ * φ) * ∑ y ∈ U, cp j (x - y) / (1 + cp j (x - y))
    obtain ⟨C, w, -, hw, e⟩ := c y hyV (fun y => h y + (if y ∈ U then 2 * cp j (x - y) else 0 : ℝ)) (by simpa)
    --> C w : ℂ;  hw : |w.im| ≤ θ + κ * φ * ∑ y_1 ∈ V, cp j (y - y_1) / (1 + cp j (y - y_1))
    --> e : ∀ (t : ℝ), (Zc j V fun y_1 => h y_1 + ↑(if y_1 ∈ U then 2 * cp j (x - y_1) else 0) + if y_1 = y then ↑t else 0) = C * Complex.cosh (w + ↑t)
    obtain ⟨u, e2, hu⟩ := H.ratio (hw.trans (H.sum_le W V y)) (2 * cp j (x - y))
    --> u : ℂ;  e2 : Complex.cosh (w + ↑(2 * cp j (x - y))) = Complex.exp u * Complex.cosh w
    --> hu : |u.im| ≤ κ * |w.im| * |2 * cp j (x - y)|
    refine ⟨u + z, ?_, ?_⟩
    --> ⊢ … = Complex.exp (u + z) * Zc j V h
    · have e0 := e 0
      --> e0 : (Zc j V fun y_1 => h y_1 + ↑(if y_1 ∈ U then 2 * cp j (x - y_1) else 0) + if y_1 = y then ↑0 else 0) = C * Complex.cosh (w + ↑0)
      simp only [Complex.ofReal_zero, ite_self, add_zero] at e0
      --> e0 : (Zc j V fun y => h y + ↑(if y ∈ U then 2 * cp j (x - y) else 0)) = C * Complex.cosh w
      rw [Complex.exp_add, mul_assoc, ← e1, e0, mul_left_comm, ← e2, ← e]
      --> ⊢ … = Zc j V fun y_1 => h y_1 + ↑(if y_1 ∈ U then 2 * cp j (x - y_1) else 0) + if y_1 = y then ↑(2 * cp j (x - y)) else 0
      refine Zc_congr fun a _ => ?_
      --> a : ℤ;  x✝ : a ∈ V
      --> ⊢ h a + ↑(if a ∈ insert y U then 2 * cp j (x - a) else 0) = h a + ↑(if a ∈ U then 2 * cp j (x - a) else 0) + if a = y then ↑(2 * cp j (x - y)) else 0
      by_cases ha : a = y <;> simp [ha, hy]
    --> ⊢ |(u + z).im| ≤ 2 * (κ * φ) * ∑ y ∈ insert y U, cp j (x - y) / (1 + cp j (x - y))
    have h1 := H.sum_le W (insert x V) y
    --> h1 : θ + κ * φ * ∑ y_1 ∈ insert x V, cp j (y - y_1) / (1 + cp j (y - y_1)) ≤ φ
    have h0 := cp_nonneg W.nonneg (x - y)
    --> h0 : 0 ≤ cp j (x - y)
    rw [sum_insert hx, cp_comm y x] at h1
    --> h1 : θ + κ * φ * (cp j (x - y) / (1 + cp j (x - y)) + ∑ x ∈ V, cp j (y - x) / (1 + cp j (y - x))) ≤ φ
    rw [sum_insert hy, mul_add]
    --> ⊢ |(u + z).im| ≤ 2 * (κ * φ) * (cp j (x - y) / (1 + cp j (x - y))) + 2 * (κ * φ) * ∑ x_1 ∈ U, cp j (x - x_1) / (1 + cp j (x - x_1))
    refine (abs_add_le _ _).trans (add_le_add (hu.trans ?_) hz)
    --> ⊢ κ * |w.im| * |2 * cp j (x - y)| ≤ 2 * (κ * φ) * (cp j (x - y) / (1 + cp j (x - y)))
    generalize cp j (x - y) = J at h0 h1
    --> J : ℝ;  h0 : 0 ≤ J;  h1 : θ + κ * φ * (J / (1 + J) + ∑ x ∈ V, cp j (y - x) / (1 + cp j (y - x))) ≤ φ
    --> ⊢ κ * |w.im| * |2 * J| ≤ 2 * (κ * φ) * (J / (1 + J))
    have k1 := H.one; have := H.nonneg
    --> k1 : 1 ≤ κ;  this : 0 ≤ φ
    have h2 : 1 * φ * (J / (1 + J)) ≤ κ * φ * (J / (1 + J)) := by gcongr
    have h3 : |w.im| ≤ φ * (1 - J / (1 + J)) := by linarith
    grw [h3, abs_of_nonneg (by positivity)]
    --> ⊢ κ * (φ * (1 - J / (1 + J))) * (2 * J) ≤ 2 * (κ * φ) * (J / (1 + J))
    apply le_of_eq; /-> ⊢ κ * (φ * (1 - J / (1 + J))) * (2 * J) = 2 * (κ * φ) * (J / (1 + J)) -/ field

lemma cavity (H : Strip A θ φ κ) (W : Weak j A) (V : Finset ℤ) : Cavity j θ (κ * φ) V := by
  induction V using Finset.strongInduction with | H V ih =>
  --> ih : ∀ t ⊂ V, Cavity j θ (κ * φ) t
  intro x hx h hh
  --> x : ℤ;  hx : x ∈ V;  h : ℤ → ℂ;  hh : ∀ (y : ℤ), |(h y).im| ≤ θ
  --> ⊢ ∃ C w, C ≠ 0 ∧ |w.im| ≤ θ + κ * φ * ∑ y ∈ V, cp j (x - y) / (1 + cp j (x - y)) ∧ ∀ (t : ℝ), (Zc j V fun y => h y + if y = x then ↑t else 0) = C * Complex.cosh (w + ↑t)
  obtain ⟨U, hU, rfl⟩ : ∃ U, x ∉ U ∧ insert x U = V := ⟨_, notMem_erase x V, insert_erase hx⟩
  --> ⊢ ∃ C w, C ≠ 0 ∧ |w.im| ≤ θ + κ * φ * ∑ y ∈ insert x U, cp j (x - y) / (1 + cp j (x - y)) ∧ ∀ (t : ℝ), (Zc j (insert x U) …) = C * Complex.cosh (w + ↑t)
  have c := ih U (ssubset_insert hU)
  --> c : Cavity j θ (κ * φ) U
  have h1 y : |(h y - cp j (x - y)).im| ≤ θ := by simpa using hh y
  obtain ⟨z, e, hz⟩ := c.ratio H W h1 hU U subset_rfl
  --> z : ℂ
  --> e : (Zc j U fun y => h y - ↑(cp j (x - y)) + ↑(if y ∈ U then 2 * cp j (x - y) else 0)) = Complex.exp z * Zc j U fun y => h y - ↑(cp j (x - y))
  --> hz : |z.im| ≤ 2 * (κ * φ) * ∑ y ∈ U, cp j (x - y) / (1 + cp j (x - y))
  refine ⟨2 * Complex.exp (z / 2) * Zc j U fun y => h y - cp j (x - y), h x + z / 2,
    by simpa using c.ne H W h1, ?_, fun t => ?_⟩
  --> ⊢ |(h x + z / 2).im| ≤ θ + κ * φ * ∑ y ∈ insert x U, cp j (x - y) / (1 + cp j (x - y))
  · refine (abs_add_le _ _).trans (add_le_add (hh x) ?_)
    --> ⊢ |(z / 2).im| ≤ κ * φ * ∑ y ∈ insert x U, cp j (x - y) / (1 + cp j (x - y))
    simp [abs_div]; /-> ⊢ |z.im| / 2 ≤ κ * φ * ∑ y ∈ U, cp j (x - y) / (1 + cp j (x - y)) -/ linarith
  --> t : ℝ
  --> ⊢ … = (2 * Complex.exp (z / 2) * Zc j U fun y => h y - ↑(cp j (x - y))) * Complex.cosh (h x + z / 2 + ↑t)
  have h2 y (hy : y ∈ U) : y ≠ x := by grind
  have e1 : Zc j U (fun y => (h y + if y = x then (t : ℂ) else 0) + cp j (x - y)) = _ :=
    (Zc_congr fun y hy => by simp [hy, h2 y hy]; ring).trans e
  --> e1 : (Zc j U fun y => (h y + if y = x then ↑t else 0) + ↑(cp j (x - y))) = Complex.exp z * Zc j U fun y => h y - ↑(cp j (x - y))
  have e2 : Zc j U (fun y => (h y + if y = x then (t : ℂ) else 0) - cp j (x - y)) =
    Zc j U fun y => h y - cp j (x - y) := Zc_congr fun y hy => by simp [h2 y hy]
  rw [Zc_insert hU, e1, e2]
  --> ⊢ (Complex.exp (h x + if x = x then ↑t else 0) * (Complex.exp z * …) + Complex.exp (-(h x + if x = x then ↑t else 0)) * Zc j U fun y => h y - ↑(cp j (x - y))) = (2 * Complex.exp (z / 2) * Zc j U fun y => h y - ↑(cp j (x - y))) * Complex.cosh (h x + z / 2 + ↑t)
  nth_rw 1 [← add_halves z]
  --> ⊢ (… * (Complex.exp (z / 2 + z / 2) * …) + …) = …
  simp only [if_true, Complex.cosh, Complex.exp_neg, Complex.exp_add]
  --> ⊢ (Complex.exp (h x) * Complex.exp ↑t * (Complex.exp (z / 2) * Complex.exp (z / 2) * …) + (Complex.exp (h x) * Complex.exp ↑t)⁻¹ * …) = … * ((Complex.exp (h x) * Complex.exp (z / 2) * Complex.exp ↑t + (Complex.exp (h x) * Complex.exp (z / 2) * Complex.exp ↑t)⁻¹) / 2)
  field

lemma Weak.zero_free (W : Weak j A) (H : Strip A θ φ κ) {h : ℂ} (hh : |h.im| ≤ θ) :
    Zc j V (fun _ => h) ≠ 0 := (cavity H W V).ne H W fun _ => hh

def twisted (j : ℕ → ℝ) (h : ℝ) (V : Finset ℤ) (f : Finset ℤ → ℝ) (θ : ℂ) : ℂ :=
  ∑ S ∈ V.powerset, f S * wt j h V S * Complex.exp (θ * (total V S * Complex.I))

lemma Weak.twisted_le (W : Weak j A) (H : Strip A |θ| φ κ) (h : ℝ) (hx : x ∈ V) :
    |(twisted j h V (spin · x) θ / twisted j h V 1 θ).im| ≤ κ * φ := by
  obtain ⟨C, w, hC, hw, e⟩ := cavity H W V x hx (fun _ => h + θ * Complex.I) (by simp)
  --> C w : ℂ;  hC : C ≠ 0;  hw : |w.im| ≤ |θ| + κ * φ * ∑ y ∈ V, cp j (x - y) / (1 + cp j (x - y))
  --> e : ∀ (t : ℝ), (Zc j V fun y => ↑h + ↑θ * Complex.I + if y = x then ↑t else 0) = C * Complex.cosh (w + ↑t)
  replace hw := hw.trans (H.sum_le W V x)
  --> hw : |w.im| ≤ φ
  have e1 (t : ℝ) : twisted j h V 1 θ * Complex.cosh t + twisted j h V (spin · x) θ * Complex.sinh t =
      C * Complex.cosh (w + t) := by
    rw [← e]
    --> ⊢ … = Zc j V fun y => ↑h + ↑θ * Complex.I + if y = x then ↑t else 0
    simp only [twisted, Zc, sum_mul, ← sum_add_distrib]
    --> ⊢ ∑ x_1 ∈ V.powerset, (↑(1 x_1) * ↑(wt j h V x_1) * Complex.exp (↑θ * (↑(total V x_1) * Complex.I)) * Complex.cosh ↑t + ↑(spin x_1 x) * ↑(wt j h V x_1) * Complex.exp (↑θ * (↑(total V x_1) * Complex.I)) * Complex.sinh ↑t) = ∑ x_1 ∈ V.powerset, Complex.exp (↑(pairE j V x_1) + ∑ x_2 ∈ V, (↑h + ↑θ * Complex.I + if x_2 = x then ↑t else 0) * ↑(spin x_1 x_2))
    refine sum_congr rfl fun S _ => ?_
    --> S : Finset ℤ;  x✝ : S ∈ V.powerset
    --> ⊢ ↑(1 S) * ↑(wt j h V S) * Complex.exp (↑θ * (↑(total V S) * Complex.I)) * Complex.cosh ↑t + ↑(spin S x) * ↑(wt j h V S) * Complex.exp (↑θ * (↑(total V S) * Complex.I)) * Complex.sinh ↑t = Complex.exp (↑(pairE j V S) + ∑ x_1 ∈ V, (↑h + ↑θ * Complex.I + if x_1 = x then ↑t else 0) * ↑(spin S x_1))
    have : Complex.exp (t * spin S x) = Complex.cosh t + spin S x * Complex.sinh t := by
      rcases spin_cases S x with h | h <;> simp [h, ← sub_eq_add_neg]
    simp [add_mul, sum_add_distrib, hx, Complex.exp_add, this, wt, total, ← mul_sum]
    ring_nf
  have e2 : twisted j h V 1 θ = C * Complex.cosh w := by simpa using e1 0
  have e3 : twisted j h V (spin · x) θ = C * Complex.sinh w := by
    have h1 := e1 1
    --> h1 : twisted j h V 1 ↑θ * Complex.cosh ↑1 + twisted j h V (fun x_1 => spin x_1 x) ↑θ * Complex.sinh ↑1 = C * Complex.cosh (w + ↑1)
    have h2 : Complex.sinh (1 : ℝ) ≠ 0 := by rw [← Complex.ofReal_sinh, Complex.ofReal_ne_zero]; /-> ⊢ Real.sinh 1 ≠ 0 -/ simp
    rw [e2, Complex.cosh_add] at h1
    --> h1 : C * Complex.cosh w * Complex.cosh ↑1 + … = C * (Complex.cosh w * Complex.cosh ↑1 + Complex.sinh w * Complex.sinh ↑1)
    apply mul_right_cancel₀ h2; /-> ⊢ twisted j h V (fun x_1 => spin x_1 x) ↑θ * Complex.sinh ↑1 = C * Complex.sinh w * Complex.sinh ↑1 -/ linear_combination h1
  have := H.one
  --> this : 1 ≤ κ
  grw [e2, e3, mul_div_mul_left _ _ hC, (H.tanh hw).2, hw]

lemma hasDerivAt_twisted (j : ℕ → ℝ) (h : ℝ) (V : Finset ℤ) (f : Finset ℤ → ℝ) :
    HasDerivAt (fun θ : ℝ => (twisted j h V f θ / twisted j h V 1 θ).im) (cov j h V f (total V)) 0 ∧
    (twisted j h V f 0 / twisted j h V 1 0).im = 0 := by
  have hZ : (Zr j h V : ℂ) ≠ 0 := by exact_mod_cast Zr_pos.ne'
  have h0 f : twisted j h V f 0 = av j h V f * Zr j h V := by simp [twisted, av, hZ]
  have h1 f : HasDerivAt (twisted j h V f) (av j h V (fun S => f S * total V S) * Zr j h V * Complex.I) 0 := by
    refine (HasDerivAt.fun_sum fun S _ => (hasDerivAt_mul_const _).cexp.const_mul _).congr_deriv ?_
    --> ⊢ ∑ i ∈ V.powerset, ↑(f i) * ↑(wt j h V i) * (Complex.exp (0 * (↑(total V i) * Complex.I)) * (↑(total V i) * Complex.I)) = … * Complex.I
    simp [av, hZ, sum_mul]
    --> ⊢ ∑ x ∈ V.powerset, ↑(f x) * ↑(wt j h V x) * (↑(total V x) * Complex.I) = ∑ i ∈ V.powerset, ↑(f i) * ↑(total V i) * ↑(wt j h V i) * Complex.I
    exact sum_congr rfl fun _ _ => by ring
  have h2 : twisted j h V 1 0 = Zr j h V := by simp [h0, Pi.one_def]
  have h3 : HasDerivAt (twisted j h V f / twisted j h V 1) (cov j h V f (total V) * Complex.I) (0 : ℝ) :=
    ((h1 f).div (h1 1) (h2 ▸ hZ)).congr_deriv (by rw [h2, h0]; simp [cov]; /-> ⊢ (↑(av j h V fun S => f S * total V S) * ↑(Zr j h V) * Complex.I * ↑(Zr j h V) - ↑(av j h V f) * ↑(Zr j h V) * (↑(av j h V fun S => total V S) * ↑(Zr j h V) * Complex.I)) / ↑(Zr j h V) ^ 2 = (↑(av j h V fun S => f S * total V S) - ↑(av j h V f) * ↑(av j h V (total V))) * Complex.I -/ field)
  exact ⟨(Complex.imCLM.hasFDerivAt.comp_hasDerivAt 0 h3.comp_ofReal).congr_deriv (by simp),
    by rw [h2, h0]; /-> ⊢ (↑(av j h V f) * ↑(Zr j h V) / ↑(Zr j h V)).im = 0 -/ simp [hZ]⟩

lemma Weak.cov_le (W : Weak j A) (h : ℝ) (hx : x ∈ V) :
    cov j h V (spin · x) (total V) ≤ 1 / (1 - A) := by
  have hA := W.lt
  --> hA : A < 1
  have h1 : ContinuousAt (fun κ : ℝ => κ / (1 - κ * A)) 1 := by fun_prop (disch := linarith)
  have h2 : ∀ᶠ κ in 𝓝 (1 : ℝ), κ * A < 1 := (tendsto_id.mul_const A).eventually_lt_const (by simpa)
  suffices cov j h V (spin · x) (total V) ≤ 1 / (1 - 1 * A) by simpa
  refine ge_of_tendsto (h1.tendsto.mono_left (nhdsWithin_le_nhds (s := Set.Ioi 1))) ?_
  --> ⊢ ∀ᶠ (c : ℝ) in 𝓝[>] 1, cov j h V (fun x_1 => spin x_1 x) (total V) ≤ c / (1 - c * A)
  filter_upwards [self_mem_nhdsWithin, nhdsWithin_le_nhds h2] with κ (k1 : 1 < κ) (k2 : κ * A < 1)
  --> κ : ℝ;  k1 : 1 < κ;  k2 : κ * A < 1  ⊢ cov j h V (fun x_1 => spin x_1 x) (total V) ≤ κ / (1 - κ * A)
  have k3 : 0 < 1 - κ * A := by linarith
  obtain ⟨d, d0⟩ := hasDerivAt_twisted j h V (spin · x)
  --> d : HasDerivAt (fun θ => (twisted j h V (fun x_1 => spin x_1 x) ↑θ / twisted j h V 1 ↑θ).im) (cov j h V (fun x_1 => spin x_1 x) (total V)) 0
  --> d0 : (twisted j h V (fun x_1 => spin x_1 x) 0 / twisted j h V 1 0).im = 0
  refine (le_abs_self _).trans (d.le_of_lip' (by positivity) ?_)
  --> ⊢ ∀ᶠ (x_1 : ℝ) in 𝓝 0, ‖(twisted j h V (fun x_2 => spin x_2 x) ↑x_1 / twisted j h V 1 ↑x_1).im - (twisted j h V (fun x_2 => spin x_2 x) ↑0 / twisted j h V 1 ↑0).im‖ ≤ κ / (1 - κ * A) * ‖x_1 - 0‖
  have h3 : ContinuousAt (fun θ : ℝ => κ * (1 - (|θ| / (1 - κ * A)) ^ 2 / 2)) 0 := by fun_prop
  filter_upwards [h3.eventually_const_le (u := 1) (by simpa)] with θ hθ
  --> θ : ℝ;  hθ : 1 ≤ κ * (1 - (|θ| / (1 - κ * A)) ^ 2 / 2)
  --> ⊢ ‖(twisted j h V (fun x_1 => spin x_1 x) ↑θ / twisted j h V 1 ↑θ).im - (twisted j h V (fun x_1 => spin x_1 x) ↑0 / twisted j h V 1 ↑0).im‖ ≤ κ / (1 - κ * A) * ‖θ - 0‖
  simp only [Complex.ofReal_zero, d0, sub_zero, Real.norm_eq_abs]
  --> ⊢ |(twisted j h V (fun x_1 => spin x_1 x) ↑θ / twisted j h V 1 ↑θ).im| ≤ κ / (1 - κ * A) * |θ|
  exact (W.twisted_le ⟨by positivity, k1.le, hθ, le_of_eq (by field)⟩ h hx).trans_eq (by ring)

lemma Weak.var_le (W : Weak j A) (h : ℝ) : cov j h V (total V) (total V) ≤ #V / (1 - A) := by
  rw [cov_total]
  --> ⊢ ∑ x ∈ V, cov j h V (fun x_1 => spin x_1 x) (total V) ≤ ↑(#V) / (1 - A)
  exact (sum_le_sum fun x hx => W.cov_le h hx).trans (by simp [div_eq_mul_inv])

end IS
end
end

section -- A.Griffiths


/-! Griffiths' inequalities, and the infinite-volume limit. -/

open Finset Filter Topology Problem
noncomputable section
namespace IS

variable {j : ℕ → ℝ} {h : ℝ} {V : Finset ℤ} {x : ℤ} {f g : Finset ℤ → ℝ}

lemma sum_prod_spin {R : Type} [CommRing R] (φ : ℤ → ℝ → R) :
    ∑ S ∈ V.powerset, ∏ x ∈ V, φ x (spin S x) = ∏ x ∈ V, (φ x 1 + φ x (-1)) := by
  induction V using Finset.induction_on with
  --> ⊢ ∑ S ∈ ∅.powerset, ∏ x ∈ ∅, φ x (spin S x) = ∏ x ∈ ∅, (φ x 1 + φ x (-1))
  | empty => simp
  | insert x V hx ih =>
    --> x : ℤ;  hx : x ∉ V;  ih : ∑ S ∈ V.powerset, ∏ x ∈ V, φ x (spin S x) = ∏ x ∈ V, (φ x 1 + φ x (-1))
    --> ⊢ ∑ S ∈ (insert x V).powerset, ∏ x ∈ insert x V, φ x (spin S x) = ∏ x ∈ insert x V, (φ x 1 + φ x (-1))
    simp +contextual only [sum_powerset_insert hx, prod_insert hx, spin_outside hx, spin_inside hx,
      spin_insert_self, ← mul_sum, ih, add_mul]

inductive PosPoly : (Finset ℤ → ℝ) → Prop
  | const {c : ℝ} : 0 ≤ c → PosPoly fun _ => c
  | spin (x : ℤ) : PosPoly (spin · x)
  | add {f g : Finset ℤ → ℝ} : PosPoly f → PosPoly g → PosPoly fun S => f S + g S
  | mul {f g : Finset ℤ → ℝ} : PosPoly f → PosPoly g → PosPoly fun S => f S * g S

inductive Ferro : (Finset ℤ → ℝ) → Prop
  | term {c : ℝ} {f : Finset ℤ → ℝ} : 0 ≤ c → PosPoly f → (∀ S, |f S| = 1) → Ferro fun S => c * f S
  | add {f g : Finset ℤ → ℝ} : Ferro f → Ferro g → Ferro fun S => f S + g S

lemma Ferro.const (hh : 0 ≤ h) : Ferro fun _ => h := by
  simpa using Ferro.term hh (.const zero_le_one) (by simp)

lemma Ferro.sum {f : ℤ → Finset ℤ → ℝ} (V : Finset ℤ) (H : ∀ x, Ferro (f x)) : Ferro fun S => ∑ x ∈ V, f x S := by
  induction V using Finset.induction_on with
  --> ⊢ Ferro fun S => ∑ x ∈ ∅, f x S
  | empty => exact .const le_rfl
  --> x : ℤ;  hx : x ∉ V;  ih : Ferro fun S => ∑ x ∈ V, f x S  ⊢ Ferro fun S => ∑ x ∈ insert x V, f x S
  | insert x V hx ih => simpa only [sum_insert hx] using (H x).add ih

lemma Ferro.cosh (H : Ferro f) : (PosPoly fun S => Real.cosh (f S)) ∧ PosPoly fun S => Real.sinh (f S) := by
  induction H with
  | @term c f hc hf h1 =>
    --> c : ℝ;  hc : 0 ≤ c;  hf : PosPoly f;  h1 : ∀ (S : Finset ℤ), |f S| = 1
    --> ⊢ (PosPoly fun S => Real.cosh ((fun S => c * f S) S)) ∧ PosPoly fun S => Real.sinh ((fun S => c * f S) S)
    have h2 S := (abs_eq zero_le_one).1 (h1 S)
    --> h2 : ∀ (S : Finset ℤ), f S = 1 ∨ f S = -1
    constructor
    --> ⊢ PosPoly fun S => Real.cosh ((fun S => c * f S) S)
    · convert PosPoly.const (Real.cosh_pos c).le using 2 with S
      --> S : Finset ℤ  ⊢ Real.cosh ((fun S => c * f S) S) = Real.cosh c
      rcases h2 S with h | h <;> simp [h]
    --> ⊢ PosPoly fun S => Real.sinh ((fun S => c * f S) S)
    · convert (PosPoly.const (Real.sinh_nonneg_iff.2 hc)).mul hf using 2 with S
      --> S : Finset ℤ  ⊢ Real.sinh ((fun S => c * f S) S) = Real.sinh c * f S
      rcases h2 S with h | h <;> simp [h]
  | add _ _ a b =>
    --> a✝¹ : Ferro f✝;  a✝ : Ferro g✝
    --> a : (PosPoly fun S => Real.cosh (f✝ S)) ∧ PosPoly fun S => Real.sinh (f✝ S)
    --> b : (PosPoly fun S => Real.cosh (g✝ S)) ∧ PosPoly fun S => Real.sinh (g✝ S)
    --> ⊢ (PosPoly fun S => Real.cosh ((fun S => f✝ S + g✝ S) S)) ∧ PosPoly fun S => Real.sinh ((fun S => f✝ S + g✝ S) S)
    simp only [Real.cosh_add, Real.sinh_add]
    --> ⊢ (PosPoly fun S => Real.cosh (f✝ S) * Real.cosh (g✝ S) + Real.sinh (f✝ S) * Real.sinh (g✝ S)) ∧ PosPoly fun S => Real.sinh (f✝ S) * Real.cosh (g✝ S) + Real.cosh (f✝ S) * Real.sinh (g✝ S)
    exact ⟨(a.1.mul b.1).add (a.2.mul b.2), (a.2.mul b.1).add (a.1.mul b.2)⟩

def Ginibre (V : Finset ℤ) (F : Finset ℤ → Finset ℤ → ℝ) : Prop := ∀ a b : ℤ → ℕ,
  0 ≤ ∑ S ∈ V.powerset, ∑ T ∈ V.powerset, F S T * ∏ x ∈ V, (spin S x + spin T x) ^ a x * (spin S x - spin T x) ^ b x

lemma ginibre_one : Ginibre V fun _ _ => 1 := fun a b => by
  --> ⊢ 0 ≤ ∑ S ∈ V.powerset, ∑ T ∈ V.powerset, (fun x x_1 => 1) S T * ∏ x ∈ V, (spin S x + spin T x) ^ a x * (spin S x - spin T x) ^ b x
  simp only [one_mul, fun S => sum_prod_spin (V := V) fun x t => (spin S x + t) ^ a x * (spin S x - t) ^ b x]
  --> ⊢ 0 ≤ ∑ x ∈ V.powerset, ∏ x_1 ∈ V, ((spin x x_1 + 1) ^ a x_1 * (spin x x_1 - 1) ^ b x_1 + (spin x x_1 + -1) ^ a x_1 * (spin x x_1 - -1) ^ b x_1)
  rw [sum_prod_spin fun x s => (s + 1) ^ a x * (s - 1) ^ b x + (s + -1) ^ a x * (s - -1) ^ b x]
  --> ⊢ 0 ≤ ∏ x ∈ V, ((1 + 1) ^ a x * (1 - 1) ^ b x + (1 + -1) ^ a x * (1 - -1) ^ b x + ((-1 + 1) ^ a x * (-1 - 1) ^ b x + (-1 + -1) ^ a x * (-1 - -1) ^ b x))
  refine prod_nonneg fun x _ => ?_
  --> x : ℤ;  x✝ : x ∈ V
  --> ⊢ 0 ≤ (1 + 1) ^ a x * (1 - 1) ^ b x + (1 + -1) ^ a x * (1 - -1) ^ b x + ((-1 + 1) ^ a x * (-1 - 1) ^ b x + (-1 + -1) ^ a x * (-1 - -1) ^ b x)
  have h (n : ℕ) : (0 : ℝ) ≤ 2 ^ n + (-2) ^ n := by
    rcases n.even_or_odd with h | h <;> simp [h.neg_pow]
  have := mul_nonneg (h (a x)) (pow_nonneg le_rfl (b x))
  --> this : 0 ≤ (2 ^ a x + (-2) ^ a x) * 0 ^ b x
  have := mul_nonneg (h (b x)) (pow_nonneg le_rfl (a x))
  --> this : 0 ≤ (2 ^ b x + (-2) ^ b x) * 0 ^ a x
  norm_num; /-> ⊢ 0 ≤ 2 ^ a x * 0 ^ b x + 0 ^ a x * 2 ^ b x + (0 ^ a x * (-2) ^ b x + (-2) ^ a x * 0 ^ b x) -/ linarith

def Mult (V : Finset ℤ) (q : Finset ℤ → Finset ℤ → ℝ) : Prop :=
  ∀ F, Ginibre V F → Ginibre V fun S T => q S T * F S T

variable {p q : Finset ℤ → Finset ℤ → ℝ}

lemma Mult.const (hh : 0 ≤ h) : Mult V fun _ _ => h := fun F H a b => by
  --> ⊢ 0 ≤ ∑ S ∈ V.powerset, ∑ T ∈ V.powerset, (fun S T => (fun x x_1 => h) S T * F S T) S T * ∏ x ∈ V, (spin S x + spin T x) ^ a x * (spin S x - spin T x) ^ b x
  simpa only [mul_assoc, ← mul_sum] using mul_nonneg hh (H a b)
lemma Mult.add (hp : Mult V p) (hq : Mult V q) : Mult V fun S T => p S T + q S T := fun F H a b => by
  --> ⊢ 0 ≤ ∑ S ∈ V.powerset, ∑ T ∈ V.powerset, (fun S T => (fun S T => p S T + q S T) S T * F S T) S T * ∏ x ∈ V, (spin S x + spin T x) ^ a x * (spin S x - spin T x) ^ b x
  simpa only [add_mul, sum_add_distrib] using add_nonneg (hp F H a b) (hq F H a b)
lemma Mult.mul (hp : Mult V p) (hq : Mult V q) : Mult V fun S T => p S T * q S T := fun F H => by
  --> ⊢ Ginibre V fun S T => (fun S T => p S T * q S T) S T * F S T
  simpa only [mul_assoc] using hp _ (hq F H)
lemma Mult.congr (hp : Mult V p) (e : ∀ S ∈ V.powerset, ∀ T ∈ V.powerset, q S T = p S T) : Mult V q :=
  fun F H a b => (hp F H a b).trans_eq (sum_congr rfl fun S hS => sum_congr rfl fun T hT => by simp only [e S hS T hT])
lemma Mult.nonneg (hp : Mult V p) : 0 ≤ ∑ S ∈ V.powerset, ∑ T ∈ V.powerset, p S T := by
  simpa using hp _ ginibre_one 0 0

lemma PosPoly.mult (H : PosPoly f) : (Mult V fun S T => f S + f T) ∧ Mult V fun S T => f S - f T := by
  induction H with
  --> c✝ : ℝ;  hc : 0 ≤ c✝
  --> ⊢ (Mult V fun S T => (fun x => c✝) S + (fun x => c✝) T) ∧ Mult V fun S T => (fun x => c✝) S - (fun x => c✝) T
  | const hc => exact ⟨.const (by positivity), .const (by simp)⟩
  | spin x =>
    --> x : ℤ
    --> ⊢ (Mult V fun S T => (fun x_1 => Problem.spin x_1 x) S + (fun x_1 => Problem.spin x_1 x) T) ∧ Mult V fun S T => (fun x_1 => Problem.spin x_1 x) S - (fun x_1 => Problem.spin x_1 x) T
    by_cases hx : x ∈ V
    --> hx : x ∈ V
    · constructor <;> intro F H a b
      --> F : Finset ℤ → Finset ℤ → ℝ;  H : Ginibre V F;  a b : ℤ → ℕ
      --> ⊢ 0 ≤ ∑ S ∈ V.powerset, ∑ T ∈ V.powerset, (fun S T => (fun S T => …) S T * F S T) S T * ∏ x ∈ V, (Problem.spin S x + Problem.spin T x) ^ a x * (Problem.spin S x - Problem.spin T x) ^ b x
      · convert H (fun y => a y + if y = x then 1 else 0) b using 3
        --> a✝¹ : x✝¹ ∈ V.powerset;  a✝ : x✝ ∈ V.powerset
        --> ⊢ … x✝¹ x✝ * ∏ x ∈ V, (Problem.spin x✝¹ x + Problem.spin x✝ x) ^ a x * (Problem.spin x✝¹ x - Problem.spin x✝ x) ^ b x = F x✝¹ x✝ * ∏ x_1 ∈ V, (Problem.spin x✝¹ x_1 + Problem.spin x✝ x_1) ^ (a x_1 + if x_1 = x then 1 else 0) * (Problem.spin x✝¹ x_1 - Problem.spin x✝ x_1) ^ b x_1
        simp [pow_add, prod_mul_distrib, hx, -mul_ite, -ite_mul]; /-> ⊢ … * F x✝¹ x✝ * ((∏ x ∈ V, (Problem.spin x✝¹ x + Problem.spin x✝ x) ^ a x) * ∏ x ∈ V, …) = F x✝¹ x✝ * ((∏ x ∈ V, (Problem.spin x✝¹ x + Problem.spin x✝ x) ^ a x) * (Problem.spin x✝¹ x + Problem.spin x✝ x) * ∏ x ∈ V, (Problem.spin x✝¹ x - Problem.spin x✝ x) ^ b x) -/ ring
      --> F : Finset ℤ → Finset ℤ → ℝ;  H : Ginibre V F;  a b : ℤ → ℕ
      --> ⊢ 0 ≤ ∑ S ∈ V.powerset, ∑ T ∈ V.powerset, (fun S T => (fun S T => …) S T * F S T) S T * ∏ x ∈ V, (Problem.spin S x + Problem.spin T x) ^ a x * (Problem.spin S x - Problem.spin T x) ^ b x
      · convert H a (fun y => b y + if y = x then 1 else 0) using 3
        --> a✝¹ : x✝¹ ∈ V.powerset;  a✝ : x✝ ∈ V.powerset
        --> ⊢ … x✝¹ x✝ * ∏ x ∈ V, (Problem.spin x✝¹ x + Problem.spin x✝ x) ^ a x * (Problem.spin x✝¹ x - Problem.spin x✝ x) ^ b x = F x✝¹ x✝ * ∏ x_1 ∈ V, (Problem.spin x✝¹ x_1 + Problem.spin x✝ x_1) ^ a x_1 * (Problem.spin x✝¹ x_1 - Problem.spin x✝ x_1) ^ (b x_1 + if x_1 = x then 1 else 0)
        simp [pow_add, prod_mul_distrib, hx, -mul_ite, -ite_mul]; /-> ⊢ … * F x✝¹ x✝ * ((∏ x ∈ V, (Problem.spin x✝¹ x + Problem.spin x✝ x) ^ a x) * ∏ x ∈ V, (Problem.spin x✝¹ x - Problem.spin x✝ x) ^ b x) = F x✝¹ x✝ * ((∏ x ∈ V, (Problem.spin x✝¹ x + Problem.spin x✝ x) ^ a x) * ((∏ x ∈ V, (Problem.spin x✝¹ x - Problem.spin x✝ x) ^ b x) * (Problem.spin x✝¹ x - Problem.spin x✝ x))) -/ ring
    --> hx : x ∉ V
    · refine ⟨(Mult.const zero_le_two).congr ?_, (Mult.const le_rfl).congr ?_⟩ <;> intro S hS T hT <;>
        norm_num [spin_outside hx hS, spin_outside hx hT]
  --> a✝¹ : PosPoly f✝;  a✝ : PosPoly g✝
  --> a : (Mult V fun S T => f✝ S + f✝ T) ∧ Mult V fun S T => f✝ S - f✝ T
  --> b : (Mult V fun S T => g✝ S + g✝ T) ∧ Mult V fun S T => g✝ S - g✝ T
  --> ⊢ (Mult V fun S T => (fun S => f✝ S + g✝ S) S + (fun S => f✝ S + g✝ S) T) ∧ Mult V fun S T => (fun S => f✝ S + g✝ S) S - (fun S => f✝ S + g✝ S) T
  | add _ _ a b => exact ⟨(a.1.add b.1).congr (by intros; ring), (a.2.add b.2).congr (by intros; /-> a✝¹ : S✝ ∈ V.powerset;  a✝ : T✝ ∈ V.powerset  ⊢ (fun S => f✝ S + g✝ S) S✝ - (fun S => f✝ S + g✝ S) T✝ = f✝ S✝ - f✝ T✝ + (g✝ S✝ - g✝ T✝) -/ ring)⟩
  | mul _ _ a b =>
    --> a✝¹ : PosPoly f✝;  a✝ : PosPoly g✝
    --> a : (Mult V fun S T => f✝ S + f✝ T) ∧ Mult V fun S T => f✝ S - f✝ T
    --> b : (Mult V fun S T => g✝ S + g✝ T) ∧ Mult V fun S T => g✝ S - g✝ T
    --> ⊢ (Mult V fun S T => (fun S => f✝ S * g✝ S) S + (fun S => f✝ S * g✝ S) T) ∧ Mult V fun S T => (fun S => f✝ S * g✝ S) S - (fun S => f✝ S * g✝ S) T
    have c : Mult V fun _ _ => 1 / 2 := .const (by simp)
    --> c : Mult V fun x x_1 => 1 / 2
    exact ⟨(c.mul ((a.1.mul b.1).add (a.2.mul b.2))).congr (by intros; /-> a✝¹ : S✝ ∈ V.powerset;  a✝ : T✝ ∈ V.powerset  ⊢ (fun S => f✝ S * g✝ S) S✝ + (fun S => f✝ S * g✝ S) T✝ = 1 / 2 * ((f✝ S✝ + f✝ T✝) * (g✝ S✝ + g✝ T✝) + (f✝ S✝ - f✝ T✝) * (g✝ S✝ - g✝ T✝)) -/ ring),
      (c.mul ((a.1.mul b.2).add (a.2.mul b.1))).congr (by intros; /-> a✝¹ : S✝ ∈ V.powerset;  a✝ : T✝ ∈ V.powerset  ⊢ (fun S => f✝ S * g✝ S) S✝ - (fun S => f✝ S * g✝ S) T✝ = 1 / 2 * ((f✝ S✝ + f✝ T✝) * (g✝ S✝ - g✝ T✝) + (f✝ S✝ - f✝ T✝) * (g✝ S✝ + g✝ T✝)) -/ ring)⟩

lemma Ferro.mult (H : Ferro f) : Mult V fun S T => Real.exp (f S) * Real.exp (f T) := by
  induction H with
  | @term c f hc hf h1 =>
    --> c : ℝ;  hc : 0 ≤ c;  hf : PosPoly f;  h1 : ∀ (S : Finset ℤ), |f S| = 1
    --> ⊢ Mult V fun S T => Real.exp ((fun S => c * f S) S) * Real.exp ((fun S => c * f S) T)
    have h2 S := (abs_eq zero_le_one).1 (h1 S)
    --> h2 : ∀ (S : Finset ℤ), f S = 1 ∨ f S = -1
    have s := (Mult.const (V := V) (Real.sinh_nonneg_iff.2 hc)).mul hf.mult.1
    --> s : Mult V fun S T => Real.sinh c * (f S + f T)
    refine (((Mult.const zero_le_one).add (s.mul (.const (Real.cosh_pos c).le))).add
      ((s.mul s).mul (.const (h := 1 / 2) (by simp)))).congr fun S _ T _ => ?_
    --> S : Finset ℤ;  x✝¹ : S ∈ V.powerset;  T : Finset ℤ;  x✝ : T ∈ V.powerset
    --> ⊢ … = 1 + Real.sinh c * (f S + f T) * Real.cosh c + Real.sinh c * (f S + f T) * (Real.sinh c * (f S + f T)) * (1 / 2)
    rcases h2 S with h | h <;> rcases h2 T with h' | h' <;>
      simp only [h, h', mul_one, mul_neg, Real.cosh_eq, Real.sinh_eq, Real.exp_neg] <;> field
  --> a✝¹ : Ferro f✝;  a✝ : Ferro g✝;  a : Mult V fun S T => Real.exp (f✝ S) * Real.exp (f✝ T)
  --> b : Mult V fun S T => Real.exp (g✝ S) * Real.exp (g✝ T)
  --> ⊢ Mult V fun S T => Real.exp ((fun S => f✝ S + g✝ S) S) * Real.exp ((fun S => f✝ S + g✝ S) T)
  | add _ _ a b => exact (a.mul b).congr fun _ _ _ _ => by simp only [Real.exp_add]; /-> x✝² : x✝³ ∈ V.powerset;  x✝ : x✝¹ ∈ V.powerset  ⊢ Real.exp (f✝ x✝³) * Real.exp (g✝ x✝³) * (Real.exp (f✝ x✝¹) * Real.exp (g✝ x✝¹)) = Real.exp (f✝ x✝³) * Real.exp (f✝ x✝¹) * (Real.exp (g✝ x✝³) * Real.exp (g✝ x✝¹)) -/ ring

variable (hj : ∀ n, 0 ≤ j n) (hh : 0 ≤ h)
section
include hj hh

lemma mult_wt : Mult V fun S T => wt j h V S * wt j h V T := by
  apply Ferro.mult (f := fun S => pairE j V S + h * total V S)
  --> ⊢ Ferro fun S => pairE j V S + h * total V S
  simp only [pairE, total, sum_div, mul_sum, mul_div_right_comm (cp _ _)]
  --> ⊢ Ferro fun S => ∑ x ∈ V, ∑ x_1 ∈ V, cp j (x - x_1) / 2 * (spin S x * spin S x_1) + ∑ i ∈ V, h * spin S i
  exact (Ferro.sum _ fun x => .sum _ fun y => .term (div_nonneg (cp_nonneg hj _) zero_le_two)
    (.mul (.spin x) (.spin y)) (by simp)).add (.sum _ fun x => .term hh (.spin x) (by simp))

lemma PosPoly.av_nonneg (H : PosPoly f) : 0 ≤ av j h V f := by
  have := (H.mult.1.mul (mult_wt hj hh (V := V))).congr
    (q := fun S T => f S * wt j h V S * wt j h V T + wt j h V S * (f T * wt j h V T)) (by intros; ring) |>.nonneg
  --> this : 0 ≤ ∑ S ∈ V.powerset, ∑ T ∈ V.powerset, (f S * wt j h V S * wt j h V T + wt j h V S * (f T * wt j h V T))
  simp only [sum_add_distrib, ← sum_mul_sum] at this
  --> this : 0 ≤ (∑ i ∈ V.powerset, f i * wt j h V i) * ∑ j_1 ∈ V.powerset, wt j h V j_1 + (∑ j_1 ∈ V.powerset, wt j h V j_1) * ∑ i ∈ V.powerset, f i * wt j h V i
  have hZ := @Zr_pos j h V
  --> hZ : 0 < Zr j h V
  exact div_nonneg (by unfold Zr at hZ; nlinarith) hZ.le

lemma PosPoly.cov_nonneg (H : PosPoly f) (H' : PosPoly g) : 0 ≤ cov j h V f g := by
  have := ((H.mult.2.mul H'.mult.2).mul (mult_wt hj hh (V := V))).congr
    (q := fun S T => f S * g S * wt j h V S * wt j h V T + wt j h V S * (f T * g T * wt j h V T) -
      (f S * wt j h V S * (g T * wt j h V T) + g S * wt j h V S * (f T * wt j h V T))) (by intros; ring) |>.nonneg
  --> this : 0 ≤ ∑ S ∈ V.powerset, ∑ T ∈ V.powerset, (f S * g S * wt j h V S * wt j h V T + wt j h V S * (f T * g T * wt j h V T) - (f S * wt j h V S * (g T * wt j h V T) + g S * wt j h V S * (f T * wt j h V T)))
  simp only [sum_sub_distrib, sum_add_distrib, ← sum_mul_sum] at this
  --> this : 0 ≤ (∑ i ∈ V.powerset, f i * g i * wt j h V i) * ∑ j_1 ∈ V.powerset, wt j h V j_1 + (∑ j_1 ∈ V.powerset, wt j h V j_1) * ∑ i ∈ V.powerset, f i * g i * wt j h V i - ((∑ i ∈ V.powerset, f i * wt j h V i) * ∑ j_1 ∈ V.powerset, g j_1 * wt j h V j_1 + (∑ j_1 ∈ V.powerset, g j_1 * wt j h V j_1) * ∑ i ∈ V.powerset, f i * wt j h V i)
  have hZ := @Zr_pos j h V
  --> hZ : 0 < Zr j h V
  refine (div_nonneg this (by positivity : 0 ≤ 2 * Zr j h V ^ 2)).trans_eq ?_
  --> ⊢ ((∑ i ∈ V.powerset, f i * g i * wt j h V i) * ∑ j_1 ∈ V.powerset, wt j h V j_1 + (∑ j_1 ∈ V.powerset, wt j h V j_1) * ∑ i ∈ V.powerset, f i * g i * wt j h V i - ((∑ i ∈ V.powerset, f i * wt j h V i) * ∑ j_1 ∈ V.powerset, g j_1 * wt j h V j_1 + (∑ j_1 ∈ V.powerset, g j_1 * wt j h V j_1) * ∑ i ∈ V.powerset, f i * wt j h V i)) / (2 * Zr j h V ^ 2) = cov j h V f g
  simp only [cov, av, ← Zr.eq_1]
  --> ⊢ (… * Zr j h V + Zr j h V * … - …) / (2 * Zr j h V ^ 2) = (∑ i ∈ V.powerset, f i * g i * wt j h V i) / Zr j h V - (∑ i ∈ V.powerset, f i * wt j h V i) / Zr j h V * ((∑ j_1 ∈ V.powerset, g j_1 * wt j h V j_1) / Zr j h V)
  generalize ∑ S ∈ V.powerset, f S * g S * wt j h V S = a
  --> a : ℝ  ⊢ (a * Zr j h V + Zr j h V * a - …) / (2 * Zr j h V ^ 2) = a / Zr j h V - …
  field

lemma PosPoly.av_le_insert (H : PosPoly f) (hx : x ∉ V) (hf : ∀ S, f (insert x S) = f S) :
    av j h V f ≤ av j h (insert x V) f := by
  let g S := Real.cosh (h + ∑ y ∈ V, cp j (x - y) * Problem.spin S y)
  have h1 := H.cov_nonneg (V := V) (g := g) hj hh
    ((Ferro.const hh).add (.sum V fun y => .term (cp_nonneg hj _) (.spin y) (by simp))).cosh.1
  --> h1 : 0 ≤ cov j h V f g
  have hZ := @Zr_pos j h V
  --> hZ : 0 < Zr j h V
  have e (f : Finset ℤ → ℝ) (hf : ∀ S, f (insert x S) = f S) :
      ∑ S ∈ (insert x V).powerset, f S * wt j h (insert x V) S = av j h V (fun S => f S * g S) * Zr j h V * 2 := by
    rw [av, div_mul_cancel₀ _ hZ.ne', sum_mul, sum_powerset_insert hx, ← sum_add_distrib]
    --> ⊢ ∑ x_1 ∈ V.powerset, (f x_1 * wt j h (insert x V) x_1 + f (insert x x_1) * wt j h (insert x V) (insert x x_1)) = ∑ i ∈ V.powerset, f i * g i * wt j h V i * 2
    refine sum_congr rfl fun S hS => ?_
    --> S : Finset ℤ;  hS : S ∈ V.powerset
    --> ⊢ f S * wt j h (insert x V) S + f (insert x S) * wt j h (insert x V) (insert x S) = f S * g S * wt j h V S * 2
    simp +contextual [g, hf, wt, pairE_insert hx, pairE_flip hx, total, sum_insert hx, spin_outside hx hS,
      spin_inside hx, Real.cosh_eq, mul_add, Real.exp_add]
    ring
  have e1 : Zr j h (insert x V) = av j h V g * Zr j h V * 2 := by simpa [Zr] using e 1 (by simp)
  rw [av.eq_1 j h (insert x V), le_div_iff₀ Zr_pos, e f hf, e1]
  --> ⊢ av j h V f * (av j h V g * Zr j h V * 2) ≤ (av j h V fun S => f S * g S) * Zr j h V * 2
  unfold cov at h1; /-> h1 : 0 ≤ (av j h V fun S => f S * g S) - av j h V f * av j h V g -/ nlinarith

end

def corr (j : ℕ → ℝ) (h : ℝ) (l : List ℤ) (V : Finset ℤ) (x : ℤ) : ℝ :=
  if ∀ r ∈ l, x + r ∈ V then av j h V fun S => (l.map fun r => spin S (x + r)).prod else 0

lemma av_shift (t : ℤ) : av j h (V.map (addLeftEmbedding t)) f = av j h V fun S => f (S.map (addLeftEmbedding t)) := by
  have e : (V.map (addLeftEmbedding t)).powerset = V.powerset.map (mapEmbedding (addLeftEmbedding t)).toEmbedding := by
    ext S; /-> S : Finset ℤ  ⊢ S ∈ (Finset.map (addLeftEmbedding t) V).powerset ↔ S ∈ Finset.map (mapEmbedding (addLeftEmbedding t)).toEmbedding V.powerset -/ simp [subset_map_iff, eq_comm]
  simp [av, Zr, e, wt, pairE, total, spin]

structure Local (F : Finset ℤ → ℤ → ℝ) : Prop where
  nonneg : ∀ V x, 0 ≤ F V x
  mono : ∀ x, Monotone (F · x)
  shift : ∀ V x, F (V.map (addLeftEmbedding x)) x = F V 0
  bdd : ∃ c, ∀ n, F (chain n) 0 ≤ c

lemma corr_le_one (l : List ℤ) : corr j h l V x ≤ 1 := by
  unfold corr; split_ifs with h1
  swap; /-> h1 : ¬∀ r ∈ l, x + r ∈ V  ⊢ 0 ≤ 1 -/ simp
  --> h1 : ∀ r ∈ l, x + r ∈ V  ⊢ (av j h V fun S => (List.map (fun r => spin S (x + r)) l).prod) ≤ 1
  refine (av_mono fun S => (le_abs_self _).trans_eq ?_).trans_eq (av_const 1)
  --> S : Finset ℤ  ⊢ |(List.map (fun r => spin S (x + r)) l).prod| = 1
  clear h1; induction l <;> simp [*]

include hj hh in
lemma local_corr (l : List ℤ) : Local (corr j h l) := by
  have hp x : PosPoly fun S => (l.map fun r => spin S (x + r)).prod := by
    induction l with
    --> ⊢ PosPoly fun S => (List.map (fun r => spin S (x + r)) []).prod
    | nil => exact .const zero_le_one
    --> r : ℤ;  ih : PosPoly fun S => (List.map (fun r => spin S (x + r)) l).prod
    --> ⊢ PosPoly fun S => (List.map (fun r => spin S (x + r)) (r :: l)).prod
    | cons r l ih => exact .mul (.spin _) ih
  have h0 V x : 0 ≤ corr j h l V x := by unfold corr; split_ifs; /-> h✝ : ∀ r ∈ l, x + r ∈ V  ⊢ 0 ≤ av j h V fun S => (List.map (fun r => spin S (x + r)) l).prod -/ exacts [(hp x).av_nonneg hj hh, le_rfl]
  refine ⟨h0, fun x => monotone_iff_forall_le_insert.2 fun V y hy => ?_, fun V x => ?_, 1, fun n => corr_le_one l⟩
  --> x : ℤ;  V : Finset ℤ;  y : ℤ;  hy : y ∉ V  ⊢ corr j h l V x ≤ corr j h l (insert y V) x
  · rw [corr]; split_ifs with h1
    swap; /-> h1 : ¬∀ r ∈ l, x + r ∈ V  ⊢ 0 ≤ corr j h l (insert y V) x -/ apply h0
    --> h1 : ∀ r ∈ l, x + r ∈ V
    --> ⊢ (av j h V fun S => (List.map (fun r => spin S (x + r)) l).prod) ≤ corr j h l (insert y V) x
    rw [corr, if_pos (by grind)]
    --> ⊢ … ≤ av j h (insert y V) fun S => (List.map (fun r => spin S (x + r)) l).prod
    exact (hp x).av_le_insert hj hh hy fun S => congrArg _ (List.map_congr_left fun r hr => spin_inside hy (h1 r hr))
  --> V : Finset ℤ;  x : ℤ  ⊢ corr j h l (Finset.map (addLeftEmbedding x) V) x = corr j h l V 0
  · simp [corr, av_shift, spin]

def top (F : Finset ℤ → ℤ → ℝ) : ℝ := ⨆ n, F (chain n) 0

def seg (N : ℕ) : Finset ℤ := Ico 0 N

@[simp] lemma card_seg (N : ℕ) : #(seg N) = N := by simp [seg]

variable {F : Finset ℤ → ℤ → ℝ}

lemma mem_ball {y : ℤ} {n : ℕ} : y ∈ (chain n).map (addLeftEmbedding x) ↔ x - n ≤ y ∧ y ≤ x + n := by
  simp [chain]

lemma Local.le_top (H : Local F) (V : Finset ℤ) (x : ℤ) : F V x ≤ top F := by
  obtain ⟨c, hc⟩ := H.bdd
  --> c : ℝ;  hc : ∀ (n : ℕ), F (chain n) 0 ≤ c
  obtain ⟨n, hn⟩ := (V.image fun y => (y - x).natAbs).exists_le
  --> n : ℕ;  hn : ∀ i ∈ image (fun y => (y - x).natAbs) V, i ≤ n
  refine le_trans ?_ (le_ciSup ⟨c, Set.forall_mem_range.2 hc⟩ n)
  --> ⊢ F V x ≤ F (chain n) 0
  rw [← H.shift _ x]
  --> ⊢ F V x ≤ F (Finset.map (addLeftEmbedding x) (chain n)) x
  exact H.mono x fun y hy => mem_ball.2 (by have := hn _ (mem_image_of_mem _ hy); /-> y : ℤ;  hy : y ∈ V;  this : (y - x).natAbs ≤ n  ⊢ x - ↑n ≤ y ∧ y ≤ x + ↑n -/ omega)

lemma Local.tendsto (H : Local F) (x : ℤ) : Tendsto (F · x) atTop (𝓝 (top F)) :=
  tendsto_atTop_isLUB (H.mono x) ⟨Set.forall_mem_range.2 (H.le_top · x),
    fun _ hc => ciSup_le fun _ => hc ⟨_, H.shift _ x⟩⟩

lemma Local.cesaro (H : Local F) : Tendsto (fun N : ℕ => (∑ x ∈ seg N, F (seg N) x) / N) atTop (𝓝 (top F)) := by
  refine tendsto_order.2 ⟨fun a ha => ?_, fun a ha => ?_⟩
  --> a : ℝ;  ha : a < top F  ⊢ ∀ᶠ (b : ℕ) in atTop, a < (∑ x ∈ seg b, F (seg b) x) / ↑b
  · obtain ⟨n, hn⟩ := exists_lt_of_lt_ciSup ha
    --> n : ℕ;  hn : a < F (chain n) 0
    have := ((tendsto_const_div_atTop_nhds_zero_nat (2 * n : ℝ)).const_sub 1).mul_const (F (chain n) 0)
    --> this : Tendsto (fun x => (1 - 2 * ↑n / ↑x) * F (chain n) 0) atTop (𝓝 ((1 - 0) * F (chain n) 0))
    filter_upwards [this.eventually_const_lt (u := a) (by simpa), eventually_gt_atTop (2 * n)] with N h1 h2
    --> N : ℕ;  h1 : a < (1 - 2 * ↑n / ↑N) * F (chain n) 0;  h2 : 2 * n < N
    --> ⊢ a < (∑ x ∈ seg N, F (seg N) x) / ↑N
    have h0 : (0 : ℝ) < N := by norm_cast; /-> ⊢ 0 < N -/ omega
    refine h1.trans_le ((le_div_iff₀ h0).2 ?_)
    --> ⊢ (1 - 2 * ↑n / ↑N) * F (chain n) 0 * ↑N ≤ ∑ x ∈ seg N, F (seg N) x
    have h3 : (#(Ico (n : ℤ) (N - n)) : ℝ) + 2 * n = N := by exact_mod_cast (by simp; omega : #(Ico (n : ℤ) (N - n)) + 2 * n = N)
    calc _ = ∑ x ∈ Ico (n : ℤ) (N - n), F (chain n) 0 := by rw [sum_const, nsmul_eq_mul, eq_sub_of_add_eq h3]; /-> ⊢ (1 - 2 * ↑n / ↑N) * F (chain n) 0 * ↑N = (↑N - 2 * ↑n) * F (chain n) 0 -/ field
      _ ≤ ∑ x ∈ Ico (n : ℤ) (N - n), F (seg N) x := sum_le_sum fun x hx =>
        H.shift _ x ▸ H.mono x fun y hy => by have := mem_ball.1 hy; simp [seg] at hx ⊢; /-> x y : ℤ;  hy : y ∈ Finset.map (addLeftEmbedding x) (chain n);  this : x - ↑n ≤ y ∧ y ≤ x + ↑n;  hx : ↑n ≤ x ∧ x < ↑N - ↑n  ⊢ 0 ≤ y ∧ y < ↑N -/ omega
      _ ≤ _ := sum_le_sum_of_subset_of_nonneg (Ico_subset_Ico (by simp) (by simp)) fun _ _ _ => H.nonneg _ _
  --> a : ℝ;  ha : a > top F  ⊢ ∀ᶠ (b : ℕ) in atTop, (∑ x ∈ seg b, F (seg b) x) / ↑b < a
  · filter_upwards [eventually_gt_atTop 0] with N h0
    --> N : ℕ;  h0 : 0 < N  ⊢ (∑ x ∈ seg N, F (seg N) x) / ↑N < a
    refine lt_of_le_of_lt ((div_le_iff₀' (by simpa)).2 ?_) ha
    --> ⊢ ∑ x ∈ seg N, F (seg N) x ≤ ↑N * top F
    simpa using sum_le_sum (s := seg N) fun x _ => H.le_top (seg N) x

end IS
end
end

section -- A.Pressure



/-! The pressure, as a limit along an ultrafilter of powers of two. -/

open Finset Filter Topology Problem
noncomputable section
namespace IS

variable {j j' : ℕ → ℝ} {h A : ℝ} {V S : Finset ℤ}

lemma hasDerivAt_sum_wt (f : Finset ℤ → ℝ) : HasDerivAt (fun h => ∑ S ∈ V.powerset, f S * wt j h V S)
    (av j h V (fun S => f S * total V S) * Zr j h V) h := by
  rw [av, div_mul_cancel₀ _ Zr_pos.ne']
  --> ⊢ HasDerivAt (fun h => ∑ S ∈ V.powerset, f S * wt j h V S) (∑ S ∈ V.powerset, f S * total V S * wt j h V S) h
  exact .fun_sum fun S _ => (((hasDerivAt_mul_const _).const_add _).exp.const_mul _).congr_deriv (by rw [wt]; /-> S : Finset ℤ;  x✝ : S ∈ V.powerset  ⊢ f S * (Real.exp (pairE j V S + h * total V S) * total V S) = f S * total V S * Real.exp (pairE j V S + h * total V S) -/ ring)

lemma hasDerivAt_Zr : HasDerivAt (Zr j · V) (av j h V (total V) * Zr j h V) h := by
  simpa [Zr] using hasDerivAt_sum_wt (j := j) (h := h) (V := V) 1

lemma hasDerivAt_logZ : HasDerivAt (fun h => Real.log (Zr j h V)) (av j h V (total V)) h :=
  (hasDerivAt_Zr.log Zr_pos.ne').congr_deriv (mul_div_cancel_right₀ _ Zr_pos.ne')

lemma hasDerivAt_av (f : Finset ℤ → ℝ) : HasDerivAt (av j · V f) (cov j h V f (total V)) h := by
  have := @Zr_pos j h V
  --> this : 0 < Zr j h V
  exact ((hasDerivAt_sum_wt f).div hasDerivAt_Zr this.ne').congr_deriv (by rw [cov, av.eq_1 j h V f]; /-> ⊢ ((av j h V fun S => f S * total V S) * Zr j h V * Zr j h V - (∑ S ∈ V.powerset, f S * wt j h V S) * (av j h V (total V) * Zr j h V)) / Zr j h V ^ 2 = (av j h V fun S => f S * total V S) - (∑ S ∈ V.powerset, f S * wt j h V S) / Zr j h V * av j h V (total V) -/ field)

lemma Weak.logZ_le (W : Weak j A) (u : ℝ) : Real.log (Zr j (h + u) V) ≤
    Real.log (Zr j h V) + av j h V (total V) * u + #V / (1 - A) * u ^ 2 / 2 := by
  have hv := W.var_le (V := V)
  --> hv : ∀ (h : ℝ), cov j h V (total V) (total V) ≤ ↑(#V) / (1 - A)
  generalize #V / (1 - A) = c at *
  --> c : ℝ;  hv : ∀ (h : ℝ), cov j h V (total V) (total V) ≤ c
  --> ⊢ Real.log (Zr j (h + u) V) ≤ Real.log (Zr j h V) + av j h V (total V) * u + c * u ^ 2 / 2
  have d1 x : HasDerivAt (fun x => Real.log (Zr j x V) - c / 2 * x ^ 2) (av j x V (total V) - c * x) x :=
    (hasDerivAt_logZ.sub ((hasDerivAt_pow 2 x).const_mul _)).congr_deriv (by ring)
  have d2 : Antitone fun x => av j x V (total V) - c * x := antitone_of_hasDerivAt_nonpos
    (fun x => (hasDerivAt_av _).sub ((hasDerivAt_id' x).const_mul c)) fun x => by simpa using hv x
  have mv {a b : ℝ} (hab : a < b) := exists_hasDerivAt_eq_slope _ _ hab
    (fun x _ => (d1 x).continuousAt.continuousWithinAt) fun x _ => d1 x
  --> mv : ∀ {a b : ℝ}, a < b → ∃ c_1 ∈ Set.Ioo a b, av j c_1 V (total V) - c * c_1 = (Real.log (Zr j b V) - c / 2 * b ^ 2 - (Real.log (Zr j a V) - c / 2 * a ^ 2)) / (b - a)
  rcases lt_trichotomy h (h + u) with hu | hu | hu
  --> hu : h < h + u
  · obtain ⟨x, hx, e⟩ := mv hu
    --> x : ℝ;  hx : x ∈ Set.Ioo h (h + u)
    --> e : av j x V (total V) - c * x = (Real.log (Zr j (h + u) V) - c / 2 * (h + u) ^ 2 - (Real.log (Zr j h V) - c / 2 * h ^ 2)) / (h + u - h)
    linarith [(div_le_iff₀ (by linarith)).1 (e.ge.trans (d2 hx.1.le))]
  --> hu : h = h + u
  · simp [show u = 0 by linarith]
  --> hu : h + u < h
  · obtain ⟨x, hx, e⟩ := mv hu
    --> x : ℝ;  hx : x ∈ Set.Ioo (h + u) h
    --> e : av j x V (total V) - c * x = (Real.log (Zr j h V) - c / 2 * h ^ 2 - (Real.log (Zr j (h + u) V) - c / 2 * (h + u) ^ 2)) / (h - (h + u))
    linarith [(le_div_iff₀ (by linarith)).1 ((d2 hx.2.le).trans e.le)]

def ult : Ultrafilter ℕ := (hyperfilter ℕ).map (2 ^ ·)

lemma ult_le : (ult : Filter ℕ) ≤ atTop :=
  (tendsto_pow_atTop_atTop_of_one_lt one_lt_two).mono_left Nat.hyperfilter_le_atTop

lemma ult_pow : ∀ᶠ N in (ult : Filter ℕ), ∃ k, N = 2 ^ k := eventually_map.2 (.of_forall fun k => ⟨k, rfl⟩)

lemma ult_pos : ∀ᶠ N : ℕ in ult, (0 : ℝ) < N := ult_pow.mono (by rintro _ ⟨k, rfl⟩; /-> k : ℕ  ⊢ 0 < ↑(2 ^ k) -/ positivity)

lemma exists_limit {f : ℕ → ℝ} {c : ℝ} (H : ∀ N, |f N| ≤ N * c) : ∃ x, Tendsto (fun N : ℕ => f N / N) ult (𝓝 x) := by
  obtain ⟨x, -, hx⟩ := (isCompact_Icc (a := -c) (b := c)).ultrafilter_le_nhds' (ult.map fun N => f N / N)
    (ult_pos.mono fun N hN => abs_le.1 (by rw [abs_div, abs_of_pos hN, div_le_iff₀' hN]; /-> N : ℕ;  hN : 0 < ↑N  ⊢ |f N| ≤ ↑N * c -/ exact H N))
  --> x : ℝ;  hx : ↑(Ultrafilter.map (fun N => f N / ↑N) ult) ≤ 𝓝 x
  exact ⟨x, hx⟩

def pr (j : ℕ → ℝ) (h : ℝ) : ℝ := limUnder (ult : Filter ℕ) fun N => Real.log (Zr j h (seg N)) / N

lemma abs_log_sum_sub {f g : Finset ℤ → ℝ} {c : ℝ} (H : ∀ S, |f S - g S| ≤ c) :
    |Real.log (∑ S ∈ V.powerset, Real.exp (f S)) - Real.log (∑ S ∈ V.powerset, Real.exp (g S))| ≤ c := by
  rw [abs_sub_le_iff]
  --> ⊢ … ≤ c ∧ Real.log (∑ S ∈ V.powerset, Real.exp (g S)) - Real.log (∑ S ∈ V.powerset, Real.exp (f S)) ≤ c
  constructor <;>
  · rw [sub_le_iff_le_add, Real.log_le_iff_le_exp (by positivity), Real.exp_add, Real.exp_log (by positivity), mul_sum]
    gcongr with S; rw [← Real.exp_add]; gcongr; linarith [abs_le.1 (H S)]

lemma abs_total : |total V S| ≤ #V := (abs_sum_le_sum_abs _ _).trans (by simp)

lemma Weak.tendsto (W : Weak j A) (h : ℝ) : Tendsto (fun N : ℕ => Real.log (Zr j h (seg N)) / N) ult (𝓝 (pr j h)) := by
  refine tendsto_nhds_limUnder (exists_limit (c := ∑' n, j n + |h| + Real.log 2) fun N => ?_)
  --> N : ℕ  ⊢ |Real.log (Zr j h (seg N))| ≤ ↑N * (∑' (n : ℕ), j n + |h| + Real.log 2)
  have h1 (V S : Finset ℤ) : |pairE j V S| ≤ (∑ x ∈ V, 2 * ∑' n, j n) / 2 := by
    grw [pairE, abs_div, abs_two, abs_sum_le_sum_abs]
    --> ⊢ (∑ i ∈ V, |∑ y ∈ V, cp j (i - y) * (spin S i * spin S y)|) / 2 ≤ (∑ x ∈ V, 2 * ∑' (n : ℕ), j n) / 2
    gcongr with x
    --> x : ℤ;  a✝ : x ∈ V  ⊢ |∑ y ∈ V, cp j (x - y) * (spin S x * spin S y)| ≤ 2 * ∑' (n : ℕ), j n
    grw [abs_sum_le_sum_abs, ← sum_cp_le W.nonneg W.summable V x]
    --> ⊢ ∑ i ∈ V, |cp j (x - i) * (spin S x * spin S i)| ≤ ∑ y ∈ V, cp j (x - y)
    simp [abs_of_nonneg (cp_nonneg W.nonneg _)]
  have h2 := abs_log_sum_sub (V := seg N) (f := fun S => pairE j (seg N) S + h * total (seg N) S) (g := fun _ => 0)
    (c := N * (∑' n, j n + |h|)) fun S => by grw [sub_zero, abs_add_le, h1, abs_mul, abs_total]; simp; /-> S : Finset ℤ  ⊢ ↑N * (2 * ∑' (n : ℕ), j n) / 2 + |h| * ↑N ≤ ↑N * (∑' (n : ℕ), j n + |h|) -/ linarith
  --> h2 : |Real.log (∑ S ∈ (seg N).powerset, Real.exp (pairE j (seg N) S + h * total (seg N) S)) - Real.log (∑ S ∈ (seg N).powerset, Real.exp 0)| ≤ ↑N * (∑' (n : ℕ), j n + |h|)
  simp [← wt.eq_1, ← Zr.eq_1] at h2
  --> h2 : |Real.log (Zr j h (seg N)) - ↑N * Real.log 2| ≤ ↑N * (∑' (n : ℕ), j n + |h|)
  have : 0 ≤ N * Real.log 2 := by positivity
  rw [abs_le] at h2 ⊢; /-> h2 : -(↑N * (∑' (n : ℕ), j n + |h|)) ≤ … ∧ Real.log (Zr j h (seg N)) - ↑N * Real.log 2 ≤ ↑N * (∑' (n : ℕ), j n + |h|)  ⊢ -(↑N * …) ≤ Real.log (Zr j h (seg N)) ∧ Real.log (Zr j h (seg N)) ≤ ↑N * (∑' (n : ℕ), j n + |h| + Real.log 2) -/ constructor <;> linarith

lemma Weak.semiconcave (W : Weak j A) (h : ℝ) : ∃ m, ∀ u, pr j (h + u) ≤ pr j h + m * u + 1 / (1 - A) * u ^ 2 / 2 := by
  obtain ⟨m, hm⟩ := exists_limit (f := fun N => av j h (seg N) (total (seg N))) (c := 1) fun N => by
    --> N : ℕ  ⊢ |av j h (seg N) (total (seg N))| ≤ ↑N * 1
    have h1 S := abs_le.1 (@abs_total (seg N) S)
    --> h1 : ∀ (S : Finset ℤ), -↑(#(seg N)) ≤ total (seg N) S ∧ total (seg N) S ≤ ↑(#(seg N))
    simpa [abs_le] using And.intro (av_mono (j := j) (h := h) (V := seg N) (h1 · |>.1))
      (av_mono (j := j) (h := h) (V := seg N) (h1 · |>.2))
  --> m : ℝ;  hm : Tendsto (fun N => av j h (seg N) (total (seg N)) / ↑N) (↑ult) (𝓝 m)
  refine ⟨m, fun u => le_of_tendsto_of_tendsto (W.tendsto _) (((W.tendsto h).add (hm.mul_const u)).add_const _) ?_⟩
  --> u : ℝ
  --> ⊢ (fun N => Real.log (Zr j (h + u) (seg N)) / ↑N) ≤ᶠ[↑ult] fun x => Real.log (Zr j h (seg x)) / ↑x + av j h (seg x) (total (seg x)) / ↑x * u + 1 / (1 - A) * u ^ 2 / 2
  filter_upwards [ult_pos] with N hN
  --> N : ℕ;  hN : 0 < ↑N
  --> ⊢ … ≤ Real.log (Zr j h (seg N)) / ↑N + av j h (seg N) (total (seg N)) / ↑N * u + 1 / (1 - A) * u ^ 2 / 2
  grw [W.logZ_le, card_seg]; apply le_of_eq; /-> ⊢ (Real.log (Zr j h (seg N)) + av j h (seg N) (total (seg N)) * u + ↑N / (1 - A) * u ^ 2 / 2) / ↑N = … -/ field

lemma pairE_eq : pairE j V S = ∑ x ∈ V, ∑ y ∈ V, if x < y then cp j (y - x) * (spin S x * spin S y) else 0 := by
  rw [pairE, div_eq_iff two_ne_zero, mul_two]
  --> ⊢ ∑ x ∈ V, ∑ y ∈ V, cp j (x - y) * (spin S x * spin S y) = (∑ x ∈ V, …) + ∑ x ∈ V, ∑ y ∈ V, if x < y then cp j (y - x) * (spin S x * spin S y) else 0
  nth_rw 3 [sum_comm]
  --> ⊢ … = … + ∑ y ∈ V, ∑ x ∈ V, …
  simp only [← sum_add_distrib]
  --> ⊢ … = ∑ x ∈ V, ∑ x_1 ∈ V, ((if x < x_1 then cp j (x_1 - x) * (spin S x * spin S x_1) else 0) + if x_1 < x then cp j (x - x_1) * (spin S x_1 * spin S x) else 0)
  refine sum_congr rfl fun x _ => sum_congr rfl fun y _ => ?_
  --> x : ℤ;  x✝¹ : x ∈ V;  y : ℤ;  x✝ : y ∈ V
  --> ⊢ … = (if x < y then cp j (y - x) * (spin S x * spin S y) else 0) + if y < x then cp j (x - y) * (spin S y * spin S x) else 0
  rcases lt_trichotomy x y with h | rfl | h
  --> h : x < y
  · simp [h, h.not_gt, cp_comm x]
  --> ⊢ cp j (x - x) * (spin S x * spin S x) = (if x < x then cp j (x - x) * (spin S x * spin S x) else 0) + if x < x then cp j (x - x) * (spin S x * spin S x) else 0
  · simp
  --> h : y < x
  · simp [h, h.not_gt, mul_comm]

def twoPt (j : ℕ → ℝ) (h : ℝ) (n : ℕ) : ℝ := top (corr j h [0, n + 1])

lemma Weak.abs_twoPt (W : Weak j A) (hh : 0 ≤ h) (n : ℕ) : |twoPt j h n| ≤ 1 :=
  (abs_of_nonneg (Real.iSup_nonneg fun _ => (local_corr W.nonneg hh _).nonneg _ _)).trans_le (ciSup_le fun _ => corr_le_one _)

lemma hasSum_pairE (d : ℕ → ℝ) : HasSum (fun n => d n * ∑ x ∈ V, corr j h [0, n + 1] V x) (av j h V (pairE d V)) := by
  have e (n : ℕ) x : d n * corr j h [0, n + 1] V x =
      ∑ y ∈ V, if x + (n + 1) = y then d n * av j h V (fun S => spin S x * spin S y) * (if x ∈ V then 1 else 0) else 0 := by
    by_cases hx : x ∈ V <;> simp [corr, hx]
  simp only [funext (@pairE_eq d V), av_sum, mul_sum, e]
  --> ⊢ HasSum (fun n => ∑ x ∈ V, ∑ y ∈ V, if x + (↑n + 1) = y then (d n * av j h V fun S => spin S x * spin S y) * if x ∈ V then 1 else 0 else 0) (∑ x ∈ V, ∑ i ∈ V, av j h V fun S => if x < i then cp d (i - x) * (spin S x * spin S i) else 0)
  refine hasSum_sum fun x hx => hasSum_sum fun y _ => ?_
  --> x : ℤ;  hx : x ∈ V;  y : ℤ;  x✝ : y ∈ V
  --> ⊢ HasSum (fun n => …) (av j h V fun S => if x < y then cp d (y - x) * (spin S x * spin S y) else 0)
  by_cases hxy : x < y
  --> hxy : x < y
  · obtain ⟨n, rfl⟩ := Int.lt.dest hxy
    --> n : ℕ;  x✝ : x + ↑n.succ ∈ V;  hxy : x < x + ↑n.succ
    --> ⊢ HasSum (fun n_1 => if x + (↑n_1 + 1) = x + ↑n.succ then (d n_1 * av j h V fun S => spin S x * spin S (x + ↑n.succ)) * if x ∈ V then 1 else 0 else 0) (av j h V fun S => if x < x + ↑n.succ then cp d (x + ↑n.succ - x) * (spin S x * spin S (x + ↑n.succ)) else 0)
    convert hasSum_ite_eq n _ using 2 with m
    --> m : ℕ
    --> ⊢ (if x + (↑m + 1) = x + ↑n.succ then (d m * …) * if x ∈ V then 1 else 0 else 0) = if m = n then av j h V … else 0
    by_cases hm : m = n <;> simp [hm, hx, av_mul]
  --> hxy : ¬x < y
  · simp [hxy, show ∀ n : ℕ, x + (n + 1) ≠ y by omega]

lemma jensen : av j h V (pairE (j' - j) V) ≤ Real.log (Zr j' h V) - Real.log (Zr j h V) := by
  rw [← Real.log_div Zr_pos.ne' Zr_pos.ne', Real.le_log_iff_exp_le (div_pos Zr_pos Zr_pos)]
  --> ⊢ Real.exp (av j h V (pairE (j' - j) V)) ≤ Zr j' h V / Zr j h V
  have e r : cp (j' - j) r = cp j' r - cp j r := by unfold cp; /-> ⊢ (if r = 0 then 0 else (j' - j) (r.natAbs - 1)) = (if r = 0 then 0 else j' (r.natAbs - 1)) - if r = 0 then 0 else j (r.natAbs - 1) -/ split_ifs <;> simp
  generalize ha : av j h V (pairE (j' - j) V) = a
  --> a : ℝ;  ha : av j h V (pairE (j' - j) V) = a  ⊢ Real.exp a ≤ Zr j' h V / Zr j h V
  calc _ = av j h V fun S => Real.exp a * (pairE (j' - j) V S + (1 - a)) := by simp [av_mul, av_add, ha]
    _ ≤ av j h V fun S => Real.exp a * Real.exp (pairE (j' - j) V S - a) := av_mono fun S => by
      --> S : Finset ℤ
      --> ⊢ Real.exp a * (pairE (j' - j) V S + (1 - a)) ≤ Real.exp a * Real.exp (pairE (j' - j) V S - a)
      gcongr; /-> ⊢ pairE (j' - j) V S + (1 - a) ≤ Real.exp (pairE (j' - j) V S - a) -/ linarith [Real.add_one_le_exp (pairE (j' - j) V S - a)]
    _ = _ := by simp [av, Zr, wt, ← Real.exp_add, pairE, e, sub_mul, sub_div, ← add_assoc]

lemma Weak.jensen {A' : ℝ} (W : Weak j A) (W' : Weak j' A') (hh : 0 ≤ h) :
    ∑' n, (j' n - j n) * twoPt j h n ≤ pr j' h - pr j h := by
  have L := local_corr W.nonneg hh
  --> L : ∀ (l : List ℤ), Local (corr j h l)
  refine le_of_tendsto_of_tendsto' ((tendsto_tsum_of_dominated_convergence (W'.summable.sub W.summable).abs
    (fun n : ℕ => (L [0, n + 1]).cesaro.const_mul (j' n - j n)) (.of_forall fun N n => ?_)).mono_left ult_le)
    ((W'.tendsto h).sub (W.tendsto h)) fun N => ?_
  --> N n : ℕ  ⊢ ‖(j' n - j n) * ((∑ x ∈ seg N, corr j h [0, ↑n + 1] (seg N) x) / ↑N)‖ ≤ |j' n - j n|
  · rw [norm_mul, norm_div]
    --> ⊢ ‖j' n - j n‖ * (‖∑ x ∈ seg N, corr j h [0, ↑n + 1] (seg N) x‖ / ‖↑N‖) ≤ |j' n - j n|
    refine mul_le_of_le_one_right (abs_nonneg _) (div_le_one_of_le₀ ?_ (norm_nonneg _))
    --> ⊢ ‖∑ x ∈ seg N, corr j h [0, ↑n + 1] (seg N) x‖ ≤ ‖↑N‖
    grw [Real.norm_of_nonneg (sum_nonneg fun _ _ => (L _).nonneg _ _), sum_le_sum fun _ _ => corr_le_one _]
    --> ⊢ ∑ i ∈ seg N, 1 ≤ ‖↑N‖
    simp
  --> N : ℕ
  --> ⊢ ∑' (k : ℕ), (j' k - j k) * ((∑ x ∈ seg N, corr j h [0, ↑k + 1] (seg N) x) / ↑N) ≤ Real.log (Zr j' h (seg N)) / ↑N - Real.log (Zr j h (seg N)) / ↑N
  · grw [← sub_div, ← IS.jensen, ← (hasSum_pairE _).tsum_eq, ← tsum_div_const]
    --> ⊢ … ≤ ∑' (x : ℕ), ((j' - j) x * ∑ x_1 ∈ seg N, corr j h [0, ↑x + 1] (seg N) x_1) / ↑N
    simp [mul_div_assoc]

def jT (n : ℕ) : ℝ := coupling (n + 1)

lemma av_total_zero : av j 0 V (total V) = 0 := by
  have e h : Zr j (-h) V = Zr j h V := by
    apply Complex.ofReal_injective; rw [← Zc_real, ← Zc_real, ← Zc_neg]; /-> ⊢ (Zc j V fun x => -↑(-h)) = Zc j V fun x => ↑h -/ simp
  have := (@hasDerivAt_logZ j (-0) V).comp 0 (hasDerivAt_neg 0)
  --> this : HasDerivAt ((fun h => Real.log (Zr j h V)) ∘ Neg.neg) (av j (-0) V (total V) * -1) 0
  simp only [Function.comp_def, e, neg_zero] at this
  --> this : HasDerivAt (fun h => Real.log (Zr j h V)) (av j 0 V (total V) * -1) 0
  linarith [this.unique hasDerivAt_logZ]

lemma tendsto_value (W : Weak jT A) :
    Tendsto (fun N : ℕ => cov jT 0 (seg N) (total (seg N)) (total (seg N)) / N) atTop (𝓝 value) := by
  have L := local_corr W.nonneg le_rfl
  --> L : ∀ (l : List ℤ), Local (corr jT 0 l)
  let F (V : Finset ℤ) x := ∑ y ∈ V, corr jT 0 [0, y - x] V x
  have e {V x} (hx : x ∈ V) : F V x = cov jT 0 V (spin · x) (total V) := by
    rw [cov, av_total_zero]; /-> ⊢ F V x = (av jT 0 V fun S => spin S x * total V S) - (av jT 0 V fun x_1 => spin x_1 x) * 0 -/ simp +contextual [F, corr, hx, total, mul_sum, av_sum]
  have h0 n : 0 ∈ chain n := by simp [chain]
  have H : Local F := ⟨fun V x => sum_nonneg fun _ _ => (L _).nonneg _ _,
    fun x U V hUV => (sum_le_sum fun _ _ => (L _).mono x hUV).trans
      (sum_le_sum_of_subset_of_nonneg hUV fun _ _ _ => (L _).nonneg _ _),
    fun V x => by simp [F, (L _).shift], _, fun n => (e (h0 n)).trans_le (W.cov_le 0 (h0 n))⟩
  convert H.cesaro using 3 with N
  --> N : ℕ  ⊢ cov jT 0 (seg N) (total (seg N)) (total (seg N)) = ∑ x ∈ seg N, F (seg N) x
  · rw [cov_total]; /-> ⊢ ∑ x ∈ seg N, cov jT 0 (seg N) (fun x_1 => spin x_1 x) (total (seg N)) = ∑ x ∈ seg N, F (seg N) x -/ exact sum_congr rfl fun x hx => (e hx).symm
  --> ⊢ value = top F
  refine iSup_congr fun n => ?_
  --> n : ℕ  ⊢ susceptibility n = F (chain n) 0
  have e2 S : weight n S = wt jT 0 (chain n) S := by
    rw [weight, wt, pairE_eq, zero_mul, add_zero]
    --> ⊢ Real.exp (∑ x ∈ chain n, ∑ y ∈ chain n, if x < y then coupling (↑y - ↑x) * spin S x * spin S y else 0) = Real.exp (∑ x ∈ chain n, ∑ y ∈ chain n, if x < y then cp jT (y - x) * (spin S x * spin S y) else 0)
    congr! 4 with x _ y _ hxy
    --> x : ℤ;  a✝¹ : x ∈ chain n;  y : ℤ;  a✝ : y ∈ chain n;  hxy : x < y
    --> ⊢ coupling (↑y - ↑x) * spin S x * spin S y = cp jT (y - x) * (spin S x * spin S y)
    obtain ⟨n, rfl⟩ := Int.lt.dest hxy
    --> a✝¹ : x ∈ chain n✝;  a✝ : x + ↑n.succ ∈ chain n✝;  hxy : x < x + ↑n.succ
    --> ⊢ coupling (↑(x + ↑n.succ) - ↑x) * spin S x * spin S (x + ↑n.succ) = cp jT (x + ↑n.succ - x) * (spin S x * spin S (x + ↑n.succ))
    simp [jT, mul_assoc]
  rw [e (h0 n), cov, av_total_zero]
  --> ⊢ susceptibility n = (av jT 0 (chain n) fun S => spin S 0 * total (chain n) S) - (av jT 0 (chain n) fun x => spin x 0) * 0
  simp [susceptibility, e2, av, Zr, total]

end IS
end
end

section -- A.Reflect


/-! Reflection positivity for sums of exponentials, in a bond (`e = 0`) or a site (`e = 1`). -/

open Finset Filter Topology Problem
noncomputable section
namespace IS

def expSum (M : ℕ) (c l : ℕ → ℝ) (n : ℕ) : ℝ := ∑ i ∈ range M, c i * l i ^ n

def Nodes (M : ℕ) (c l : ℕ → ℝ) : Prop := ∀ i < M, 0 ≤ c i ∧ 0 < l i ∧ l i < 1

variable {M N e : ℕ} {j c l : ℕ → ℝ} {h : ℝ} {K : Finset ℤ → ℝ} {S : Finset ℤ}

lemma Nodes.nonneg (H : Nodes M c l) (n : ℕ) : 0 ≤ expSum M c l n :=
  sum_nonneg fun i hi => by obtain ⟨_, _, -⟩ := H i (mem_range.1 hi); /-> left✝¹ : 0 ≤ c i;  left✝ : 0 < l i  ⊢ 0 ≤ c i * l i ^ n -/ positivity

lemma Nodes.hasSum (H : Nodes M c l) {x : ℝ} (hx : x ∈ Set.Icc 0 1) :
    HasSum (fun n => expSum M c l n * x ^ n) (∑ i ∈ range M, c i / (1 - l i * x)) := by
  simp only [expSum, sum_mul, mul_assoc, ← mul_pow]
  --> ⊢ HasSum (fun n => ∑ x_1 ∈ range M, c x_1 * (l x_1 * x) ^ n) (∑ i ∈ range M, c i / (1 - l i * x))
  refine hasSum_sum fun i hi => .mul_left _ (hasSum_geometric_of_lt_one ?_ ?_) <;>
    obtain ⟨-, _, _⟩ := H i (mem_range.1 hi) <;> nlinarith [hx.1, hx.2]

lemma Nodes.hasSum_one (H : Nodes M c l) : HasSum (expSum M c l) (∑ i ∈ range M, c i / (1 - l i)) := by
  simpa using H.hasSum (x := 1) (by simp)

def rho (e : ℕ) (x : ℤ) : ℝ := if 0 ≤ x then 1 else if -e ≤ x then 1 / 2 else 0
def half (e : ℕ) (S : Finset ℤ) (x : ℤ) : ℝ := rho e x * spin S x
def half' (e : ℕ) (S : Finset ℤ) (x : ℤ) : ℝ := rho e x * spin S (-1 - e - x)
def mirror (e N : ℕ) : Finset ℤ := Ico (-e - N) N

def Reflects (e N : ℕ) (K : Finset ℤ → ℝ) : Prop :=
  ∀ a : (ℤ → ℝ) → ℝ, 0 ≤ ∑ S ∈ (mirror e N).powerset, Real.exp (K S) * (a (half e S) * a (half' e S))

lemma reflects_zero (he : e ≤ 1) : Reflects e N fun _ => 0 := by
  induction N with
  | zero =>
    --> ⊢ Reflects e 0 fun x => 0
    refine fun a => sum_nonneg fun S hS => ?_
    --> a : (ℤ → ℝ) → ℝ;  S : Finset ℤ;  hS : S ∈ (mirror e 0).powerset
    --> ⊢ 0 ≤ Real.exp ((fun x => 0) S) * (a (half e S) * a (half' e S))
    have h1 x (hx : x ∈ S) := mem_Ico.1 (mem_powerset.1 hS hx)
    --> h1 : ∀ x ∈ S, -↑e - ↑0 ≤ x ∧ x < ↑0
    rw [show half' e S = half e S by ext x; /-> x : ℤ  ⊢ half' e S x = half e S x -/ grind [half, half', spin]]
    --> ⊢ 0 ≤ Real.exp ((fun x => 0) S) * (a (half e S) * a (half e S))
    simp [mul_self_nonneg]
  | succ N ih =>
    --> ih : Reflects e N fun x => 0  ⊢ Reflects e (N + 1) fun x => 0
    refine fun a => (ih fun s => a s + a (Function.update s N (-1))).trans_eq ?_
    --> a : (ℤ → ℝ) → ℝ
    --> ⊢ ∑ S ∈ (mirror e N).powerset, Real.exp ((fun x => 0) S) * ((a (half e S) + a (Function.update (half e S) (↑N) (-1))) * (a (half' e S) + a (Function.update (half' e S) (↑N) (-1)))) = ∑ S ∈ (mirror e (N + 1)).powerset, Real.exp ((fun x => 0) S) * (a (half e S) * a (half' e S))
    rw [show mirror e (N + 1) = insert (N : ℤ) (insert (-1 - e - N : ℤ) (mirror e N)) by grind [mirror],
      sum_powerset_insert (by grind [mirror]), ← sum_add_distrib, sum_powerset_insert (by grind [mirror]), ← sum_add_distrib]
    have : (∀ S, half e (insert (N : ℤ) S) = Function.update (half e S) N (-1)) ∧ (∀ S, half' e (insert (N : ℤ) S) = half' e S) ∧
        (∀ S, half' e (insert (-1 - e - N : ℤ) S) = Function.update (half' e S) N (-1)) ∧
        ∀ S, half e (insert (-1 - e - N : ℤ) S) = half e S := by
      refine ⟨?_, ?_, ?_, ?_⟩ <;> intro S <;> ext x <;>
        simp only [half, half', rho, spin, Function.update_apply, mem_insert] <;> grind
    simp only [this]
    exact sum_congr rfl fun _ _ => by ring

lemma Reflects.add_mul (H : Reflects e N K) (hh : 0 ≤ h) (u : (ℤ → ℝ) → ℝ) :
    Reflects e N fun S => K S + h * (u (half e S) * u (half' e S)) := fun a => by
  --> ⊢ 0 ≤ ∑ S ∈ (mirror e N).powerset, Real.exp ((fun S => K S + h * (u (half e S) * u (half' e S))) S) * (a (half e S) * a (half' e S))
  simp only [Real.exp_add]
  --> ⊢ 0 ≤ ∑ x ∈ (mirror e N).powerset, Real.exp (K x) * Real.exp (h * (u (half e x) * u (half' e x))) * (a (half e x) * a (half' e x))
  have h1 x := Real.exp_eq_exp_ℝ ▸ NormedSpace.expSeries_div_hasSum_exp (x : ℝ)
  --> h1 : ∀ (x : ℝ), HasSum (fun n => x ^ n / ↑n.factorial) (Real.exp x)
  refine (hasSum_sum fun S _ => ((h1 _).mul_left _).mul_right _).nonneg fun n => ?_
  --> n : ℕ
  --> ⊢ 0 ≤ ∑ i ∈ (mirror e N).powerset, Real.exp (K i) * ((h * (u (half e i) * u (half' e i))) ^ n / ↑n.factorial) * (a (half e i) * a (half' e i))
  refine (mul_nonneg (by positivity : 0 ≤ h ^ n / n.factorial) (H fun s => u s ^ n * a s)).trans_eq ?_
  --> ⊢ h ^ n / ↑n.factorial * ∑ S ∈ (mirror e N).powerset, Real.exp (K S) * (u (half e S) ^ n * a (half e S) * (u (half' e S) ^ n * a (half' e S))) = …
  rw [mul_sum]; /-> ⊢ ∑ i ∈ (mirror e N).powerset, h ^ n / ↑n.factorial * (Real.exp (K i) * (u (half e i) ^ n * a (half e i) * (u (half' e i) ^ n * a (half' e i)))) = … -/ exact sum_congr rfl fun _ _ => by ring

lemma sum_mirror (he : e ≤ 1) (f : ℤ → ℝ) : ∑ x ∈ mirror e N, f x = ∑ x ∈ mirror e N, rho e x * (f x + f (-1 - e - x)) := by
  have : ∑ x ∈ mirror e N, rho e x * f (-1 - e - x) = ∑ x ∈ mirror e N, (1 - rho e x) * f x :=
    sum_equiv (Equiv.subLeft (-1 - e : ℤ)) (by simp [mirror]; omega) fun x _ => by simp only [Equiv.subLeft_apply, rho]; /-> x : ℤ;  x✝ : x ∈ mirror e N  ⊢ (if 0 ≤ x then 1 else if -↑e ≤ x then 1 / 2 else 0) * f (-1 - ↑e - x) = (1 - if 0 ≤ -1 - ↑e - x then 1 else if -↑e ≤ -1 - ↑e - x then 1 / 2 else 0) * f (-1 - ↑e - x) -/ grind
  simp [mul_add, sum_add_distrib, this, sub_mul]

lemma Nodes.reflects (H : Nodes M c l) (he : e ≤ 1) (a : (ℤ → ℝ) → ℝ) :
    0 ≤ av (expSum M c l) h (mirror e N) fun S => a (half e S) * a (half' e S) := by
  let u i (s : ℤ → ℝ) := ∑ x ∈ mirror e N, l i ^ x * s x
  have h1 : Reflects e N fun S => ∑ i ∈ range M, c i * l i ^ e * (u i (half e S) * u i (half' e S)) := by
    induction M with
    --> H : Nodes 0 c l
    --> ⊢ Reflects e N fun S => ∑ i ∈ range 0, c i * l i ^ e * (u i (half e S) * u i (half' e S))
    | zero => exact reflects_zero he
    | succ M ih =>
      --> ih : Nodes M c l → Reflects e N fun S => ∑ i ∈ range M, c i * l i ^ e * (u i (half e S) * u i (half' e S))
      --> H : Nodes (M + 1) c l
      --> ⊢ Reflects e N fun S => ∑ i ∈ range (M + 1), c i * l i ^ e * (u i (half e S) * u i (half' e S))
      obtain ⟨_, _, -⟩ := H M (by simp)
      --> left✝¹ : 0 ≤ c M;  left✝ : 0 < l M
      simp only [sum_range_succ]
      --> ⊢ Reflects e N fun S => ∑ i ∈ range M, … + c M * l M ^ e * (u M (half e S) * u M (half' e S))
      exact (ih fun i hi => H i (by omega)).add_mul (by positivity) _
  set j := expSum M c l with hj
  --> ⊢ 0 ≤ av j h (mirror e N) fun S => a (half e S) * a (half' e S)
  let q (s : ℤ → ℝ) := ∑ x ∈ mirror e N, ∑ y ∈ mirror e N, cp j (x - y) * (s x * s y) / 2
  let J (r : ℤ) := ∑ i ∈ range M, c i * l i ^ r
  have h2 S : ∑ i ∈ range M, c i * l i ^ e * (u i (half e S) * u i (half' e S)) =
      ∑ x ∈ mirror e N, ∑ y ∈ mirror e N, J (x + y + e) * (half e S x * half' e S y) := by
    simp only [u, sum_mul_sum]
    --> ⊢ ∑ x ∈ range M, c x * l x ^ e * ∑ i ∈ mirror e N, ∑ j ∈ mirror e N, l x ^ i * half e S i * (l x ^ j * half' e S j) = …
    simp only [J, mul_sum, sum_mul, sum_comm (s := range M)]
    --> ⊢ ∑ x ∈ mirror e N, ∑ y ∈ mirror e N, ∑ x_1 ∈ range M, c x_1 * l x_1 ^ e * (l x_1 ^ x * half e S x * (l x_1 ^ y * half' e S y)) = ∑ x ∈ mirror e N, ∑ x_1 ∈ mirror e N, ∑ i ∈ range M, c i * l i ^ (x + x_1 + ↑e) * (half e S x * half' e S x_1)
    congr! 3 with x _ y _ i hi
    --> x : ℤ;  a✝¹ : x ∈ mirror e N;  y : ℤ;  a✝ : y ∈ mirror e N;  i : ℕ;  hi : i ∈ range M
    --> ⊢ c i * l i ^ e * (l i ^ x * half e S x * (l i ^ y * half' e S y)) = c i * l i ^ (x + y + ↑e) * (half e S x * half' e S y)
    simp [zpow_add₀ (H i (mem_range.1 hi)).2.1.ne']; /-> ⊢ … = c i * (l i ^ x * l i ^ y * l i ^ e) * (half e S x * half' e S y) -/ ring
  obtain ⟨C, h3⟩ : ∃ C, ∀ S, pairE j (mirror e N) S =
      ∑ i ∈ range M, c i * l i ^ e * (u i (half e S) * u i (half' e S)) + q (half e S) + q (half' e S) + C := by
    refine ⟨∑ x ∈ mirror e N, ∑ y ∈ mirror e N, (cp j (x + y + e + 1) - J (x + y + e)) * (rho e x * rho e y), fun S => ?_⟩
    --> S : Finset ℤ
    --> ⊢ pairE j (mirror e N) S = … + ∑ x ∈ mirror e N, ∑ y ∈ mirror e N, (cp j (x + y + ↑e + 1) - J (x + y + ↑e)) * (rho e x * rho e y)
    rw [h2, ← add_halves (∑ x ∈ mirror e N, ∑ y ∈ mirror e N, J _ * _)]
    --> ⊢ pairE j (mirror e N) S = (∑ x ∈ mirror e N, ∑ y ∈ mirror e N, J (x + y + ↑e) * (half e S x * half' e S y)) / 2 + (∑ x ∈ mirror e N, ∑ y ∈ mirror e N, J (x + y + ↑e) * (half e S x * half' e S y)) / 2 + q (half e S) + q (half' e S) + …
    nth_rw 1 [sum_comm]
    --> ⊢ pairE j (mirror e N) S = (∑ y ∈ mirror e N, ∑ x ∈ mirror e N, …) / 2 + … + q (half e S) + q (half' e S) + …
    simp only [pairE, q, sum_div, ← sum_add_distrib]
    --> ⊢ ∑ x ∈ mirror e N, ∑ i ∈ mirror e N, cp j (x - i) * (spin S x * spin S i) / 2 = ∑ x ∈ mirror e N, ∑ x_1 ∈ mirror e N, (J (x_1 + x + ↑e) * (half e S x_1 * half' e S x) / 2 + J (x + x_1 + ↑e) * (half e S x * half' e S x_1) / 2 + cp j (x - x_1) * (half e S x * half e S x_1) / 2 + cp j (x - x_1) * (half' e S x * half' e S x_1) / 2 + (cp j (x + x_1 + ↑e + 1) - J (x + x_1 + ↑e)) * (rho e x * rho e x_1))
    refine (sum_mirror he _).trans (sum_congr rfl fun x _ => ?_)
    --> x : ℤ;  x✝ : x ∈ mirror e N
    --> ⊢ rho e x * (… + ∑ i ∈ mirror e N, cp j (-1 - ↑e - x - i) * (spin S (-1 - ↑e - x) * spin S i) / 2) = …
    rw [← sum_add_distrib, sum_mirror he, mul_sum]
    --> ⊢ ∑ i ∈ mirror e N, rho e x * (rho e i * (… + … + (cp j (x - (-1 - ↑e - i)) * (spin S x * spin S (-1 - ↑e - i)) / 2 + cp j (-1 - ↑e - x - (-1 - ↑e - i)) * (spin S (-1 - ↑e - x) * spin S (-1 - ↑e - i)) / 2))) = …
    refine sum_congr rfl fun y _ => ?_
    --> y : ℤ;  x✝ : y ∈ mirror e N  ⊢ (long)
    rw [cp_comm (_ - x), show x - (-1 - e - y) = x + y + e + 1 by ring, show y - (-1 - e - x) = x + y + e + 1 by ring,
      sub_sub_sub_cancel_left, cp_comm y, add_comm y]
    simp only [half, half']
    rcases (by grind [rho] : rho e x = 0 ∨ rho e y = 0 ∨ 0 ≤ x + y + e ∨ x = -1 ∧ y = -1 ∧ e = 1) with h | h | h | ⟨rfl, rfl, rfl⟩
    --> h : rho e x = 0  ⊢ (long)
    · simp [h]
    --> h : rho e y = 0  ⊢ (long)
    · simp [h]
    --> h : 0 ≤ x + y + ↑e  ⊢ (long)
    · obtain ⟨n, hn⟩ := Int.eq_ofNat_of_zero_le h
      --> n : ℕ;  hn : x + y + ↑e = ↑n  ⊢ (long)
      rw [hn, cp_succ, show J n = j n by simp [J, j, expSum]]; ring
    --> he : 1 ≤ 1
    --> h1 : Reflects 1 N fun S => ∑ i ∈ range M, c i * l i ^ 1 * (u i (half 1 S) * u i (half' 1 S))
    --> h2 : ∀ (S : Finset ℤ), ∑ i ∈ range M, c i * l i ^ 1 * (u i (half 1 S) * u i (half' 1 S)) = ∑ x ∈ mirror 1 N, ∑ y ∈ mirror 1 N, J (x + y + ↑1) * (half 1 S x * half' 1 S y)
    --> x✝¹ x✝ : -1 ∈ mirror 1 N  ⊢ (long)
    · rcases spin_cases S (-1) with h | h <;> simp [h] <;> ring
  refine div_nonneg ((mul_nonneg (Real.exp_nonneg C)
    (h1 fun s => a s * Real.exp (q s + h * ∑ x ∈ mirror e N, s x))).trans_eq ?_) Zr_pos.le
  --> ⊢ Real.exp C * ∑ S ∈ (mirror e N).powerset, Real.exp ((fun S => ∑ i ∈ range M, c i * l i ^ e * (u i (half e S) * u i (half' e S))) S) * (a (half e S) * Real.exp (q (half e S) + h * ∑ x ∈ mirror e N, half e S x) * (a (half' e S) * Real.exp (q (half' e S) + h * ∑ x ∈ mirror e N, half' e S x))) = ∑ S ∈ (mirror e N).powerset, (fun S => a (half e S) * a (half' e S)) S * wt j h (mirror e N) S
  rw [mul_sum]
  --> ⊢ ∑ i ∈ (mirror e N).powerset, Real.exp C * (Real.exp (… i) * (a (half e i) * Real.exp (q (half e i) + h * ∑ x ∈ mirror e N, half e i x) * (a (half' e i) * Real.exp (q (half' e i) + h * ∑ x ∈ mirror e N, half' e i x)))) = …
  refine sum_congr rfl fun S _ => ?_
  --> S : Finset ℤ;  x✝ : S ∈ (mirror e N).powerset
  --> ⊢ Real.exp C * (Real.exp (… S) * (a (half e S) * Real.exp (q (half e S) + h * ∑ x ∈ mirror e N, half e S x) * (a (half' e S) * Real.exp (q (half' e S) + h * ∑ x ∈ mirror e N, half' e S x)))) = …
  rw [wt, h3, total, sum_mirror he (spin S)]
  --> ⊢ … = … * Real.exp (∑ i ∈ range M, c i * l i ^ e * (u i (half e S) * u i (half' e S)) + q (half e S) + q (half' e S) + C + h * ∑ x ∈ mirror e N, rho e x * (spin S x + spin S (-1 - ↑e - x)))
  simp only [mul_add, sum_add_distrib, Real.exp_add, half, half']; ring

lemma Nodes.hankel (H : Nodes M c l) (hh : 0 ≤ h) (he : e ≤ 1) (s : Finset ℕ) (a : ℕ → ℝ) :
    0 ≤ ∑ x ∈ s, ∑ y ∈ s, a x * a y * twoPt (expSum M c l) h (e + (x + y)) := by
  have h1 : Tendsto (mirror e) atTop atTop := tendsto_atTop_finset_of_monotone
    (fun _ _ _ => Ico_subset_Ico (by omega) (by omega)) fun x => ⟨x.natAbs + 1, mem_Ico.2 (by omega)⟩
  refine ge_of_tendsto (tendsto_finsetSum _ fun x _ => tendsto_finsetSum _ fun (y : ℕ) _ =>
    (((local_corr H.nonneg hh _).tendsto (-1 - e - y)).comp h1).const_mul _) ?_
  --> ⊢ ∀ᶠ (c_1 : ℕ) in atTop, 0 ≤ ∑ c_2 ∈ s, ∑ c_3 ∈ s, a c_2 * a c_3 * ((fun x => corr (expSum M c l) h [0, ↑(e + (c_2 + c_3)) + 1] x (-1 - ↑e - ↑c_3)) ∘ mirror e) c_1
  filter_upwards [s.eventually_all.2 fun x _ => eventually_gt_atTop x] with N hN
  --> N : ℕ;  hN : ∀ i ∈ s, i < N
  --> ⊢ 0 ≤ ∑ c_1 ∈ s, ∑ c_2 ∈ s, a c_1 * a c_2 * ((fun x => corr (expSum M c l) h [0, ↑(e + (c_1 + c_2)) + 1] x (-1 - ↑e - ↑c_2)) ∘ mirror e) N
  refine (H.reflects (h := h) (N := N) he fun f => ∑ x ∈ s, a x * f x).trans_eq ?_
  --> ⊢ (av (expSum M c l) h (mirror e N) fun S => (∑ x ∈ s, a x * half e S ↑x) * ∑ x ∈ s, a x * half' e S ↑x) = …
  simp only [sum_mul_sum, av_sum]
  --> ⊢ (∑ x ∈ s, ∑ i ∈ s, av (expSum M c l) h (mirror e N) fun S => a x * half e S ↑x * (a i * half' e S ↑i)) = …
  congr! 2 with x hx y hy
  --> x : ℕ;  hx : x ∈ s;  y : ℕ;  hy : y ∈ s
  --> ⊢ (av (expSum M c l) h (mirror e N) fun S => a x * half e S ↑x * (a y * half' e S ↑y)) = a x * a y * ((fun x_1 => corr (expSum M c l) h [0, ↑(e + (x + y)) + 1] x_1 (-1 - ↑e - ↑y)) ∘ mirror e) N
  rw [Function.comp, corr, if_pos (by grind [mirror]), ← av_mul]
  --> ⊢ … = av (expSum M c l) h (mirror e N) fun S => a x * a y * (List.map (fun r => spin S (-1 - ↑e - ↑y + r)) [0, ↑(e + (x + y)) + 1]).prod
  simp [half, half', rho]; congr! 2; /-> x✝ : Finset ℤ  ⊢ a x * spin x✝ ↑x * (a y * spin x✝ (-1 - ↑e - ↑y)) = a x * a y * (spin x✝ (-1 - ↑e - ↑y) * spin x✝ (-1 - ↑e - ↑y + (↑e + (↑x + ↑y) + 1))) -/ ring

end IS
end
end

section -- A.Transfer



/-! The transfer operator of a sum of exponentials. The top of its spectrum is the exponential of the pressure. -/

open Finset Filter Topology Problem
open Real (exp log)
noncomputable section
namespace IS

structure Model where (lam g m : ℕ → ℝ)

namespace Model

variable (M : Model) {k N n i : ℕ} {S : Finset ℤ} {A Λ : ℝ}

abbrev Ok (k : ℕ) : Prop := Nodes k (M.g · ^ 2) M.lam
abbrev J (k : ℕ) : ℕ → ℝ := expSum k (M.g · ^ 2) M.lam
def letter (s : ℝ) (i : ℕ) : Gauss := ⟨0, (s - M.m i) * M.g i, M.lam i, (s - M.m i) * M.g i⟩
def T (b : ℝ) : Op := .single (M.letter 1) (exp b) + .single (M.letter (-1)) (exp (-b))
def xi (i : ℕ) : ℝ := M.m i * M.g i / (1 - M.lam i)
def field (k : ℕ) (b : ℝ) : ℝ := b - ∑ i ∈ range k, 2 * M.g i * M.xi i
def offset (k : ℕ) : ℝ := ∑ i ∈ range k, M.m i * M.g i * M.xi i
def P (k : ℕ) (b : ℝ) : ℝ := pr (M.J k) (M.field k b) + M.offset k

def word (S : Finset ℤ) : ℕ → ℕ → Gauss
  | 0 => 1
  | n + 1 => M.letter (spin S n) * word S n

lemma seg_succ : seg (n + 1) = insert (n : ℤ) (seg n) := by grind [seg]
lemma notMem_seg : (n : ℤ) ∉ seg n := by simp [seg]
lemma total_succ : total (seg (n + 1)) S = spin S n + total (seg n) S := by rw [seg_succ]; /-> ⊢ total (insert (↑n) (seg n)) S = spin S ↑n + total (seg n) S -/ exact sum_insert notMem_seg

lemma T_pow (b : ℝ) : M.T b ^ n = ∑ S ∈ (seg n).powerset, .single (M.word S n) (exp (b * total (seg n) S)) := by
  have e S (x : ℤ) (n : ℕ) (h : n ≤ x) : M.word (insert x S) n = M.word S n := by
    induction n with
    --> h : ↑0 ≤ x  ⊢ M.word (insert x S) 0 = M.word S 0
    | zero => rfl
    --> ih : ↑n ≤ x → M.word (insert x S) n = M.word S n;  h : ↑(n + 1) ≤ x
    --> ⊢ M.word (insert x S) (n + 1) = M.word S (n + 1)
    | succ n ih => rw [word, word, ih (by omega), spin_insert (by omega)]
  induction n with
  --> ⊢ M.T b ^ 0 = ∑ S ∈ (seg 0).powerset, MonoidAlgebra.single (M.word S 0) (exp (b * total (seg 0) S))
  | zero => simp [seg, word, total, MonoidAlgebra.one_def]
  | succ n ih =>
    --> ih : M.T b ^ n = ∑ S ∈ (seg n).powerset, MonoidAlgebra.single (M.word S n) (exp (b * total (seg n) S))
    --> ⊢ M.T b ^ (n + 1) = ∑ S ∈ (seg (n + 1)).powerset, MonoidAlgebra.single (M.word S (n + 1)) (exp (b * total (seg (n + 1)) S))
    simp only [total_succ]
    --> ⊢ M.T b ^ (n + 1) = ∑ x ∈ (seg (n + 1)).powerset, MonoidAlgebra.single (M.word x (n + 1)) (exp (b * (spin x ↑n + total (seg n) x)))
    rw [pow_succ', ih, seg_succ, sum_powerset_insert notMem_seg, T, add_mul, mul_sum, mul_sum]
    congr! 2 with S hS
    --> S : Finset ℤ;  hS : S ∈ (seg n).powerset
    --> ⊢ MonoidAlgebra.single (M.letter 1) (exp b) * MonoidAlgebra.single (M.word S n) (exp (b * total (seg n) S)) = MonoidAlgebra.single (M.word S (n + 1)) (exp (b * (spin S ↑n + total (seg n) S)))
    · simp [word, spin_outside notMem_seg hS, mul_add, Real.exp_add]
    --> x✝ : Finset ℤ;  a✝ : x✝ ∈ (seg n).powerset
    --> ⊢ MonoidAlgebra.single (M.letter (-1)) (exp (-b)) * MonoidAlgebra.single (M.word x✝ n) (exp (b * total (seg n) x✝)) = MonoidAlgebra.single (M.word (insert (↑n) x✝) (n + 1)) (exp (b * (spin (insert (↑n) x✝) ↑n + total (seg n) (insert (↑n) x✝))))
    · simp [word, e, total_flip notMem_seg, mul_add, Real.exp_add]

def energy (S : Finset ℤ) (n i : ℕ) : ℝ :=
  pairE (M.g i ^ 2 * M.lam i ^ ·) (seg n) S - 2 * M.g i * M.xi i * total (seg n) S + n * (M.m i * M.g i * M.xi i)

lemma word_eq (h : M.lam i < 1) : let w := M.word S n i
    w.c = M.energy S n i + M.xi i * (w.a + w.b + M.xi i * (1 - w.g)) ∧
    ∀ d : ℕ, ∑ y ∈ seg n, cp (M.g i ^ 2 * M.lam i ^ ·) (d + n - y) * spin S y = M.lam i ^ d * M.g i * (w.a + M.xi i * (1 - w.g)) := by
  have e : M.m i * M.g i = M.xi i * (1 - M.lam i) := (div_mul_cancel₀ _ (by linarith)).symm
  induction n with
  --> ⊢ let w := M.word S 0 i; w.c = M.energy S 0 i + … ∧ ∀ (d : ℕ), ∑ y ∈ seg 0, cp (fun x => M.g i ^ 2 * M.lam i ^ x) (↑d + ↑0 - y) * spin S y = …
  | zero => simp [word, Gauss.one_def, energy, seg, pairE, total]
  | succ n ih =>
    --> ih : let w := M.word S n i; w.c = M.energy S n i + M.xi i * (w.a + w.b + M.xi i * (1 - w.g)) ∧ ∀ (d : ℕ), ∑ y ∈ seg n, cp (fun x => M.g i ^ 2 * M.lam i ^ x) (↑d + ↑n - y) * spin S y = M.lam i ^ d * M.g i * (w.a + M.xi i * (1 - w.g))
    --> ⊢ let w := M.word S (n + 1) i; w.c = M.energy S (n + 1) i + … ∧ ∀ (d : ℕ), ∑ y ∈ seg (n + 1), cp (fun x => M.g i ^ 2 * M.lam i ^ x) (↑d + ↑(n + 1) - y) * spin S y = …
    have h0 := ih.2 0
    --> h0 : ∑ y ∈ seg n, cp (fun x => M.g i ^ 2 * M.lam i ^ x) (↑0 + ↑n - y) * spin S y = M.lam i ^ 0 * M.g i * ((M.word S n i).a + M.xi i * (1 - (M.word S n i).g))
    simp only [Nat.cast_zero, zero_add] at h0
    --> h0 : ∑ x ∈ seg n, cp (fun x => M.g i ^ 2 * M.lam i ^ x) (↑n - x) * spin S x = …
    simp only [word, Pi.mul_apply, Gauss.mul_def, letter, ih.1, energy, total_succ, sub_mul, e]
    simp only [seg_succ, pairE_insert notMem_seg, sum_insert notMem_seg, h0]
    refine ⟨by push_cast; ring, fun d => ?_⟩
    --> d : ℕ
    --> ⊢ cp (fun x => M.g i ^ 2 * M.lam i ^ x) (↑d + ↑(n + 1) - ↑n) * spin S ↑n + ∑ x ∈ seg n, cp (fun x => M.g i ^ 2 * M.lam i ^ x) (↑d + ↑(n + 1) - x) * spin S x = M.lam i ^ d * M.g i * (spin S ↑n * M.g i - M.xi i * (1 - M.lam i) + M.lam i * (M.word S n i).a + M.xi i * (1 - M.lam i * (M.word S n i).g))
    rw [show (d + (n + 1 : ℕ) : ℤ) = (d + 1 : ℕ) + n by omega, ih.2]
    --> ⊢ cp (fun x => M.g i ^ 2 * M.lam i ^ x) (↑(d + 1) + ↑n - ↑n) * spin S ↑n + M.lam i ^ (d + 1) * M.g i * ((M.word S n i).a + M.xi i * (1 - (M.word S n i).g)) = …
    simp; /-> ⊢ M.g i ^ 2 * M.lam i ^ d * spin S ↑n + … = … -/ ring

lemma word_bound (h0 : 0 < M.lam i) (h1 : M.lam i < 1) (f : ℝ × ℝ × ℝ → ℝ) (hf : Continuous f) :
    ∃ C, ∀ S n, |f ((M.word S n i).a, (M.word S n i).g, (M.word S n i).b)| ≤ C := by
  have h2 := sub_pos.2 h1
  --> h2 : 0 < 1 - M.lam i
  obtain ⟨X, X0, hX⟩ : ∃ X, 0 ≤ X ∧ ∀ S y, |(spin S y - M.m i) * M.g i| ≤ X * (1 - M.lam i) :=
    ⟨(1 + |M.m i|) * |M.g i| / (1 - M.lam i), by positivity, fun S y => by grw [abs_mul, abs_sub]; /-> S : Finset ℤ;  y : ℤ  ⊢ (|spin S y| + |M.m i|) * |M.g i| ≤ (1 + |M.m i|) * |M.g i| / (1 - M.lam i) * (1 - M.lam i) -/ simp [h2.ne']⟩
  have h3 S n : let w := M.word S n i; |w.a| ≤ X ∧ 0 ≤ w.g ∧ w.g ≤ 1 ∧ |w.b| ≤ X * (1 - w.g) := by
    induction n with
    --> ⊢ let w := M.word S 0 i; |w.a| ≤ X ∧ 0 ≤ w.g ∧ w.g ≤ 1 ∧ |w.b| ≤ X * (1 - w.g)
    | zero => simpa [word, Gauss.one_def]
    | succ n ih =>
      --> ih : let w := M.word S n i; |w.a| ≤ X ∧ 0 ≤ w.g ∧ w.g ≤ 1 ∧ |w.b| ≤ X * (1 - w.g)
      --> ⊢ let w := M.word S (n + 1) i; |w.a| ≤ X ∧ 0 ≤ w.g ∧ w.g ≤ 1 ∧ |w.b| ≤ X * (1 - w.g)
      obtain ⟨a, b, c, d⟩ := ih
      --> a : |(M.word S n i).a| ≤ X;  b : 0 ≤ (M.word S n i).g;  c : (M.word S n i).g ≤ 1
      --> d : |(M.word S n i).b| ≤ X * (1 - (M.word S n i).g)
      simp only [word, Pi.mul_apply, Gauss.mul_def, letter]
      --> ⊢ |(spin S ↑n - M.m i) * M.g i + M.lam i * (M.word S n i).a| ≤ X ∧ 0 ≤ M.lam i * (M.word S n i).g ∧ M.lam i * (M.word S n i).g ≤ 1 ∧ |(spin S ↑n - M.m i) * M.g i * (M.word S n i).g + (M.word S n i).b| ≤ X * (1 - M.lam i * (M.word S n i).g)
      refine ⟨?_, by positivity, by nlinarith, ?_⟩
      --> ⊢ |(spin S ↑n - M.m i) * M.g i + M.lam i * (M.word S n i).a| ≤ X
      · grw [abs_add_le, hX, abs_mul, a, abs_of_pos h0]; /-> ⊢ X * (1 - M.lam i) + M.lam i * X ≤ X -/ linarith
      --> ⊢ |(spin S ↑n - M.m i) * M.g i * (M.word S n i).g + (M.word S n i).b| ≤ X * (1 - M.lam i * (M.word S n i).g)
      · grw [abs_add_le, abs_mul, hX, d, abs_of_nonneg b]; /-> ⊢ X * (1 - M.lam i) * (M.word S n i).g + X * (1 - (M.word S n i).g) ≤ X * (1 - M.lam i * (M.word S n i).g) -/ linarith
  obtain ⟨C, hC⟩ := (isCompact_Icc (a := (-X, 0, -X)) (b := (X, 1, X))).exists_bound_of_continuousOn hf.continuousOn
  --> C : ℝ;  hC : ∀ x ∈ Set.Icc (-X, 0, -X) (X, 1, X), ‖f x‖ ≤ C
  refine ⟨C, fun S n => hC _ ?_⟩
  --> S : Finset ℤ;  n : ℕ
  --> ⊢ ((M.word S n i).a, (M.word S n i).g, (M.word S n i).b) ∈ Set.Icc (-X, 0, -X) (X, 1, X)
  obtain ⟨a, b, c, d⟩ := h3 S n
  --> a : |(M.word S n i).a| ≤ X;  b : 0 ≤ (M.word S n i).g;  c : (M.word S n i).g ≤ 1
  --> d : |(M.word S n i).b| ≤ X * (1 - (M.word S n i).g)
  simp [abs_le.1 a, b, c, abs_le.1 (d.trans (mul_le_of_le_one_right X0 (by linarith)))]

lemma weight_eq (b : ℝ) : exp (b * total (seg n) S) * ∏ i ∈ range k, exp (M.energy S n i) =
    wt (M.J k) (M.field k b) (seg n) S * exp (n * M.offset k) := by
  have e r : cp (M.J k) r = ∑ i ∈ range k, cp (M.g i ^ 2 * M.lam i ^ ·) r := by simp [cp, expSum]
  simp only [wt, ← Real.exp_sum, ← Real.exp_add, energy, sum_add_distrib, sum_sub_distrib, pairE, e, field, offset, sub_mul,
    sum_mul, mul_sum, sum_comm (t := range k), sum_div]
  congr 1; ring

variable {M}

lemma kernel_le (H : M.Ok k) (b : ℝ) (z w : List ℕ) :
    ∃ C, ∀ n : ℕ, |kernel k (M.T b ^ n) z w| ≤ C * (Zr (M.J k) (M.field k b) (seg n) * exp (n * M.offset k)) := by
  obtain ⟨C, hC⟩ : ∃ C, ∀ S n, |ker (M.word S n) k z w| ≤ C * ∏ i ∈ range k, exp (M.energy S n i) := by
    induction k generalizing z w with
    --> H : M.Ok 0
    --> ⊢ ∃ C, ∀ (S : Finset ℤ) (n : ℕ), |ker (M.word S n) 0 z w| ≤ C * ∏ i ∈ range 0, exp (M.energy S n i)
    | zero => exact ⟨1, by simp [ker]⟩
    | succ k ih =>
      --> ih : M.Ok k → ∀ (z w : List ℕ), ∃ C, ∀ (S : Finset ℤ) (n : ℕ), |ker (M.word S n) k z w| ≤ C * ∏ i ∈ range k, exp (M.energy S n i)
      --> H : M.Ok (k + 1)
      --> ⊢ ∃ C, ∀ (S : Finset ℤ) (n : ℕ), |ker (M.word S n) (k + 1) z w| ≤ C * ∏ i ∈ range (k + 1), exp (M.energy S n i)
      obtain ⟨C, hC⟩ := ih (fun i hi => H i (by omega)) z.tail w.tail
      --> C : ℝ
      --> hC : ∀ (S : Finset ℤ) (n : ℕ), |ker (M.word S n) k z.tail w.tail| ≤ C * ∏ i ∈ range k, exp (M.energy S n i)
      obtain ⟨-, h0, h1⟩ := H k (by simp)
      --> h0 : 0 < M.lam k;  h1 : M.lam k < 1
      obtain ⟨D, hD⟩ := M.word_bound h0 h1 (fun p => exp (M.xi k * (p.1 + p.2.2 + M.xi k * (1 - p.2.1))) *
        nor p.1 p.2.1 p.2.2 z.headI w.headI) (by unfold nor low; /-> ⊢ Continuous fun p => exp (M.xi k * (p.1 + p.2.2 + M.xi k * (1 - p.2.1))) * ∑ i ∈ range (min z.headI w.headI + 1), ↑(z.headI.choose i) * sf i / sf z.headI * p.1 ^ (z.headI - i) * p.2.1 ^ i * (↑(w.headI.choose i) * sf i / sf w.headI * p.2.2 ^ (w.headI - i)) -/ fun_prop)
      --> D : ℝ
      refine ⟨D * C, fun S n => ?_⟩
      --> S : Finset ℤ;  n : ℕ
      --> ⊢ |ker (M.word S n) (k + 1) z w| ≤ D * C * ∏ i ∈ range (k + 1), exp (M.energy S n i)
      have := (abs_nonneg _).trans (hD S n)
      --> this : 0 ≤ D
      grw [ker, abs_mul, Gauss.mat, (M.word_eq h1).1, Real.exp_add, mul_assoc, abs_mul, hD S n, hC S n, Real.abs_exp, prod_range_succ]
      --> ⊢ exp (M.energy S n k) * D * (C * ∏ i ∈ range k, exp (M.energy S n i)) ≤ D * C * ((∏ x ∈ range k, exp (M.energy S n x)) * exp (M.energy S n k))
      linarith
  refine ⟨C, fun n => ?_⟩
  --> n : ℕ
  grw [T_pow, kernel, map_sum, abs_sum_le_sum_abs, Zr, sum_mul, mul_sum]
  --> ⊢ ∑ i ∈ (seg n).powerset, |(MonoidAlgebra.liftNC (AddMonoidHom.id ℝ) fun x => ker x k z w) (MonoidAlgebra.single (M.word i n) (exp (b * total (seg n) i)))| ≤ ∑ i ∈ (seg n).powerset, C * (wt (M.J k) (M.field k b) (seg n) i * exp (↑n * M.offset k))
  gcongr with S
  --> S : Finset ℤ;  a✝ : S ∈ (seg n).powerset
  --> ⊢ |… (MonoidAlgebra.single (M.word S n) (exp (b * total (seg n) S)))| ≤ C * (wt (M.J k) (M.field k b) (seg n) S * exp (↑n * M.offset k))
  grw [← kernel, kernel_single, abs_mul, hC S n, ← weight_eq, Real.abs_exp, mul_left_comm]

lemma le_kernel (H : M.Ok k) (b : ℝ) :
    ∃ C, ∀ n : ℕ, exp C * (Zr (M.J k) (M.field k b) (seg n) * exp (n * M.offset k)) ≤ kernel k (M.T b ^ n) (vac k) (vac k) := by
  obtain ⟨C, hC⟩ : ∃ C, ∀ S n, exp C * ∏ i ∈ range k, exp (M.energy S n i) ≤ ker (M.word S n) k (vac k) (vac k) := by
    induction k with
    --> H : M.Ok 0
    --> ⊢ ∃ C, ∀ (S : Finset ℤ) (n : ℕ), exp C * ∏ i ∈ range 0, exp (M.energy S n i) ≤ ker (M.word S n) 0 (vac 0) (vac 0)
    | zero => exact ⟨0, by simp [ker]⟩
    | succ k ih =>
      --> ih : M.Ok k → ∃ C, ∀ (S : Finset ℤ) (n : ℕ), exp C * ∏ i ∈ range k, exp (M.energy S n i) ≤ ker (M.word S n) k (vac k) (vac k)
      --> H : M.Ok (k + 1)
      --> ⊢ ∃ C, ∀ (S : Finset ℤ) (n : ℕ), exp C * ∏ i ∈ range (k + 1), exp (M.energy S n i) ≤ ker (M.word S n) (k + 1) (vac (k + 1)) (vac (k + 1))
      obtain ⟨C, hC⟩ := ih (fun i hi => H i (by omega))
      --> C : ℝ
      --> hC : ∀ (S : Finset ℤ) (n : ℕ), exp C * ∏ i ∈ range k, exp (M.energy S n i) ≤ ker (M.word S n) k (vac k) (vac k)
      obtain ⟨-, h0, h1⟩ := H k (by simp)
      --> h0 : 0 < M.lam k;  h1 : M.lam k < 1
      obtain ⟨D, hD⟩ := M.word_bound h0 h1 (fun p => M.xi k * (p.1 + p.2.2 + M.xi k * (1 - p.2.1))) (by fun_prop)
      --> D : ℝ
      --> hD : ∀ (S : Finset ℤ) (n : ℕ), |M.xi k * (((M.word S n k).a, (M.word S n k).g, (M.word S n k).b).1 + ((M.word S n k).a, (M.word S n k).g, (M.word S n k).b).2.2 + M.xi k * (1 - ((M.word S n k).a, (M.word S n k).g, (M.word S n k).b).2.1))| ≤ D
      refine ⟨-D + C, fun S n => show _ ≤ Gauss.mat _ 0 0 * ker _ k (vac k) (vac k) from ?_⟩
      --> S : Finset ℤ;  n : ℕ
      --> ⊢ exp (-D + C) * … ≤ (M.word S n k).mat 0 0 * ker (M.word S n) k (vac k) (vac k)
      rw [show ∀ p : Gauss, p.mat 0 0 = exp p.c by simp [Gauss.mat, nor]]
      --> ⊢ … ≤ exp (M.word S n k).c * ker (M.word S n) k (vac k) (vac k)
      grw [← hC S n, (M.word_eq h1).1, ← neg_le_of_abs_le (hD S n), Real.exp_add, Real.exp_add, prod_range_succ]
      --> ⊢ exp (-D) * exp C * ((∏ x ∈ range k, exp (M.energy S n x)) * exp (M.energy S n k)) ≤ exp (M.energy S n k) * exp (-D) * (exp C * ∏ i ∈ range k, exp (M.energy S n i))
      linarith
  refine ⟨C, fun n => ?_⟩
  --> n : ℕ
  rw [T_pow, kernel, map_sum, Zr, sum_mul, mul_sum]
  --> ⊢ ∑ i ∈ (seg n).powerset, exp C * (wt (M.J k) (M.field k b) (seg n) i * exp (↑n * M.offset k)) ≤ ∑ x ∈ (seg n).powerset, (MonoidAlgebra.liftNC (AddMonoidHom.id ℝ) fun x => ker x k (vac k) (vac k)) (MonoidAlgebra.single (M.word x n) (exp (b * total (seg n) x)))
  gcongr with S
  --> S : Finset ℤ;  a✝ : S ∈ (seg n).powerset
  --> ⊢ exp C * (wt (M.J k) (M.field k b) (seg n) S * exp (↑n * M.offset k)) ≤ … (MonoidAlgebra.single (M.word S n) (exp (b * total (seg n) S)))
  grw [← kernel, kernel_single, ← hC S n, ← weight_eq, mul_left_comm]

variable (M) in
abbrev B (N k : ℕ) (s : ℝ) : Form Vec := form N k (.single (M.letter s) 1)

lemma gram (H : M.Ok k) (N : ℕ) (s : ℝ) : ∃ u : List ℕ → Vec → ℝ, ∀ v w, M.B N k s v w = ∑ z ∈ box N k, u z v * u z w := by
  induction k with
  --> H : M.Ok 0  ⊢ ∃ u, ∀ (v w : Vec), ((M.B N 0 s) v) w = ∑ z ∈ box N 0, u z v * u z w
  | zero => exact ⟨fun z v => v z, by simp [form_apply, box, ker]⟩
  | succ k ih =>
    --> ih : M.Ok k → ∃ u, ∀ (v w : Vec), ((M.B N k s) v) w = ∑ z ∈ box N k, u z v * u z w;  H : M.Ok (k + 1)
    --> ⊢ ∃ u, ∀ (v w : Vec), ((M.B N (k + 1) s) v) w = ∑ z ∈ box N (k + 1), u z v * u z w
    obtain ⟨u, hu⟩ := ih fun i hi => H i (by omega)
    --> u : List ℕ → Vec → ℝ;  hu : ∀ (v w : Vec), ((M.B N k s) v) w = ∑ z ∈ box N k, u z v * u z w
    refine ⟨fun z v => √(M.lam k) ^ z.headI * ∑ n ∈ range (N + 1), low ((s - M.m k) * M.g k) z.headI n * u z.tail (sl n v), fun v w => ?_⟩
    --> v w : Vec
    --> ⊢ ((M.B N (k + 1) s) v) w = ∑ z ∈ box N (k + 1), (fun z v => √(M.lam k) ^ z.headI * ∑ n ∈ range (N + 1), low ((s - M.m k) * M.g k) z.headI n * u z.tail (sl n v)) z v * (fun z v => √(M.lam k) ^ z.headI * ∑ n ∈ range (N + 1), low ((s - M.m k) * M.g k) z.headI n * u z.tail (sl n v)) z w
    rw [form_gram rfl hu, sum_box, sum_comm]
    --> ⊢ ∑ y ∈ range (N + 1), ∑ x ∈ box N k, M.lam k ^ y * ((∑ n ∈ range (N + 1), low ((s - M.m k) * M.g k) y n * u x (sl n v)) * ∑ n ∈ range (N + 1), low ((s - M.m k) * M.g k) y n * u x (sl n w)) = ∑ n ∈ range (N + 1), ∑ z ∈ box N k, … (n :: z) v * … (n :: z) w
    simp [mul_mul_mul_comm _ (Finset.sum ..), ← mul_pow, (H k (by simp)).2.1.le]

lemma B_nonneg (H : M.Ok k) (N : ℕ) (s : ℝ) (v : Vec) : 0 ≤ M.B N k s v v := by
  obtain ⟨u, hu⟩ := gram H N s
  --> u : List ℕ → Vec → ℝ;  hu : ∀ (v w : Vec), ((M.B N k s) v) w = ∑ z ∈ box N k, u z v * u z w
  exact hu v v ▸ sum_nonneg fun _ _ => mul_self_nonneg _

lemma form_T (b : ℝ) (v w : Vec) : form N k (M.T b) v w = exp b * M.B N k 1 v w + exp (-b) * M.B N k (-1) v w := by
  simp only [form_apply, T, mul_sum, ← sum_add_distrib, kernel_add, kernel_single]
  --> ⊢ ∑ x ∈ box N k, ∑ x_1 ∈ box N k, v x * ((exp b * ker (M.letter 1) k x x_1 + exp (-b) * ker (M.letter (-1)) k x x_1) * w x_1) = ∑ x ∈ box N k, ∑ x_1 ∈ box N k, (exp b * (v x * (1 * ker (M.letter 1) k x x_1 * w x_1)) + exp (-b) * (v x * (1 * ker (M.letter (-1)) k x x_1 * w x_1)))
  congr! 2; /-> x✝¹ : List ℕ;  a✝¹ : x✝¹ ∈ box N k;  x✝ : List ℕ;  a✝ : x✝ ∈ box N k  ⊢ v x✝¹ * ((exp b * ker (M.letter 1) k x✝¹ x✝ + exp (-b) * ker (M.letter (-1)) k x✝¹ x✝) * w x✝) = exp b * (v x✝¹ * (1 * ker (M.letter 1) k x✝¹ x✝ * w x✝)) + exp (-b) * (v x✝¹ * (1 * ker (M.letter (-1)) k x✝¹ x✝ * w x✝)) -/ ring

lemma T_nonneg (H : M.Ok k) (b : ℝ) (N : ℕ) (v : Vec) : 0 ≤ form N k (M.T b) v v := by
  grw [form_T, ← B_nonneg H, ← B_nonneg H]; /-> ⊢ 0 ≤ exp b * 0 + exp (-b) * 0 -/ simp

lemma symm_letter (s x : ℝ) : Symm k (.single (M.letter s) x) := symm_single fun _ => rfl

lemma symm_T (b : ℝ) : Symm k (M.T b) := fun z w => by simp only [T, kernel_add, symm_letter _ _ z w]

lemma tendsto_P (W : Weak (M.J k) A) (b C : ℝ) :
    Tendsto (fun n : ℕ => log (exp C * (Zr (M.J k) (M.field k b) (seg n) * exp (n * M.offset k))) / n) ult (𝓝 (M.P k b)) := by
  rw [← zero_add (P ..)]
  --> ⊢ Tendsto … (↑ult) (𝓝 (0 + M.P k b))
  refine (((tendsto_const_div_atTop_nhds_zero_nat C).mono_left ult_le).add ((W.tendsto _).add_const _)).congr' (ult_pos.mono fun n hn => ?_)
  --> n : ℕ;  hn : 0 < ↑n  ⊢ C / ↑n + (log (Zr (M.J k) (M.field k b) (seg n)) / ↑n + M.offset k) = … n
  simp [Real.log_mul, Zr_pos.ne']; /-> ⊢ … = (C + (log (Zr (M.J k) (M.field k b) (seg n)) + ↑n * M.offset k)) / ↑n -/ field

theorem T_le (H : M.Ok k) (W : Weak (M.J k) A) (b : ℝ) (N : ℕ) (v : Vec) : form N k (M.T b) v v ≤ exp (M.P k b) * ip N k v v := by
  rcases (ip_nonneg N k v).eq_or_lt with h0 | h0
  --> h0 : 0 = ((ip N k) v) v
  · have := @ip_sq_le N k v (app N k (M.T b) v)
    --> this : ((ip N k) v) ((app N k (M.T b)) v) ^ 2 ≤ ((ip N k) v) v * ((ip N k) ((app N k (M.T b)) v)) ((app N k (M.T b)) v)
    simp [← h0] at this ⊢; /-> this : ((ip N k) v) ((app N k (M.T b)) v) = 0  ⊢ ((form N k (M.T b)) v) v ≤ 0 -/ exact this.le
  --> h0 : 0 < ((ip N k) v) v
  rcases (T_nonneg H b N v).eq_or_lt with h1 | h1
  --> h1 : 0 = ((form N k (M.T b)) v) v
  · rw [← h1]; /-> ⊢ 0 ≤ exp (M.P k b) * ((ip N k) v) v -/ positivity
  --> h1 : 0 < ((form N k (M.T b)) v) v
  choose C hC using kernel_le H b
  --> C : List ℕ → List ℕ → ℝ
  --> hC : ∀ (z w : List ℕ) (n : ℕ), |kernel k (M.T b ^ n) z w| ≤ C z w * (Zr (M.J k) (M.field k b) (seg n) * exp (↑n * M.offset k))
  rw [← div_le_iff₀ h0, ← Real.log_le_iff_le_exp (by positivity)]
  --> ⊢ log (((form N k (M.T b)) v) v / ((ip N k) v) v) ≤ M.P k b
  refine ge_of_tendsto (tendsto_P W b ((∑ y ∈ box N k, ∑ z ∈ box N k, |v y| * C y z * |v z|) / ip N k v v - 1)) (ult_pow.mono ?_)
  --> ⊢ ∀ (x : ℕ), (∃ k, x = 2 ^ k) → … ≤ log (exp ((∑ y ∈ box N k, ∑ z ∈ box N k, |v y| * C y z * |v z|) / ((ip N k) v) v - 1) * (Zr (M.J k) (M.field k b) (seg x) * exp (↑x * M.offset k))) / ↑x
  rintro n ⟨i, hi⟩
  --> n i : ℕ;  hi : n = 2 ^ i
  --> ⊢ … ≤ log (… * (Zr (M.J k) (M.field k b) (seg n) * exp (↑n * M.offset k))) / ↑n
  have := @Zr_pos (M.J k) (M.field k b) (seg n)
  --> this : 0 < Zr (M.J k) (M.field k b) (seg n)
  rw [le_div_iff₀' (by simp [hi]), ← Real.log_pow]
  --> ⊢ log (… ^ n) ≤ …
  gcongr
  --> ⊢ (((form N k (M.T b)) v) v / ((ip N k) v) v) ^ n ≤ exp ((∑ y ∈ box N k, ∑ z ∈ box N k, |v y| * C y z * |v z|) / ((ip N k) v) v - 1) * (Zr (M.J k) (M.field k b) (seg n) * exp (↑n * M.offset k))
  grw [← Real.add_one_le_exp (_ - 1), sub_add_cancel, div_mul_eq_mul_div, le_div_iff₀ h0]
  --> ⊢ … * ((ip N k) v) v ≤ … * …
  refine le_trans (hi ▸ (symm_T b).pow_le h0 (div_pos h1 h0).le (div_mul_cancel₀ _ h0.ne').le i :) ?_
  --> ⊢ ((form N k (M.T b ^ n)) v) v ≤ …
  rw [form_apply]
  --> ⊢ ∑ y ∈ box N k, ∑ z ∈ box N k, v y * (kernel k (M.T b ^ n) y z * v z) ≤ …
  simp only [sum_mul]
  --> ⊢ … ≤ ∑ x ∈ box N k, ∑ i ∈ box N k, |v x| * C x i * |v i| * …
  refine sum_le_sum fun y _ => sum_le_sum fun z _ => (le_abs_self _).trans ?_
  --> y : List ℕ;  x✝¹ : y ∈ box N k;  z : List ℕ;  x✝ : z ∈ box N k  ⊢ |…| ≤ |v y| * C y z * |v z| * …
  grw [abs_mul, abs_mul, hC y z n]; /-> ⊢ |v y| * (C y z * … * |v z|) ≤ |v y| * C y z * |v z| * (Zr (M.J k) (M.field k b) (seg n) * exp (↑n * M.offset k)) -/ linarith

theorem P_le (H : M.Ok k) (W : Weak (M.J k) A) {b : ℝ} (h0 : 0 < Λ) (h : ∀ᶠ N in atTop, ∀ v, form N k (M.T b) v v ≤ Λ * ip N k v v) :
    M.P k b ≤ log Λ := by
  obtain ⟨C, hC⟩ := le_kernel H b
  --> C : ℝ
  --> hC : ∀ (n : ℕ), exp C * (Zr (M.J k) (M.field k b) (seg n) * exp (↑n * M.offset k)) ≤ kernel k (M.T b ^ n) (vac k) (vac k)
  refine le_of_tendsto (tendsto_P W b C) (ult_pos.mono fun n hn => ?_)
  --> n : ℕ;  hn : 0 < ↑n
  --> ⊢ log (exp C * (Zr (M.J k) (M.field k b) (seg n) * exp (↑n * M.offset k))) / ↑n ≤ log Λ
  have := @Zr_pos (M.J k) (M.field k b) (seg n)
  --> this : 0 < Zr (M.J k) (M.field k b) (seg n)
  rw [div_le_iff₀' hn, ← Real.log_pow]
  --> ⊢ log (exp C * (Zr (M.J k) (M.field k b) (seg n) * exp (↑n * M.offset k))) ≤ log (Λ ^ n)
  gcongr
  --> ⊢ exp C * (Zr (M.J k) (M.field k b) (seg n) * exp (↑n * M.offset k)) ≤ Λ ^ n
  exact (hC n).trans (((symm_T b).normLe h0 (T_nonneg H b) h).kernel_le h0.le (Nat.cast_pos.1 hn))

end Model
end IS
end
end

section -- A.Hardy



/-! A Hardy inequality on the complement of the vacuum, proved one mode at a time. -/

open Finset Filter Topology
open Real (exp log)
noncomputable section
namespace IS

/-- A state whose last excited mode is `l` has weight `α l`. -/
def wnorm (N : ℕ) (α : ℕ → ℝ) : ℕ → Vec → ℝ
  | 0, _ => 0
  | k + 1, v => wnorm N α k (sl 0 v) + α k * ∑ n ∈ range N, ip N k (sl (n + 1) v) (sl (n + 1) v)

variable {N k : ℕ} {α β : ℕ → ℝ} {a b c Λ Λ' A μ χ p q r ν γ v u K u1 Δ : ℝ} {M : Model}

lemma wnorm_le (H : ∀ l < k, β l ≤ a * α l + c) {y : Vec} (hy : y (vac k) = 0) :
    wnorm N β k y ≤ a * wnorm N α k y + c * ip N k y y := by
  induction k generalizing y with
  --> H : ∀ l < 0, β l ≤ a * α l + c;  hy : y (vac 0) = 0
  --> ⊢ wnorm N β 0 y ≤ a * wnorm N α 0 y + c * ((ip N 0) y) y
  | zero => simp_all [wnorm, ip_apply, box, vac]
  | succ k ih =>
    --> ih : (∀ l < k, β l ≤ a * α l + c) → ∀ {y : Vec}, y (vac k) = 0 → wnorm N β k y ≤ a * wnorm N α k y + c * ((ip N k) y) y
    --> H : ∀ l < k + 1, β l ≤ a * α l + c;  hy : y (vac (k + 1)) = 0
    --> ⊢ wnorm N β (k + 1) y ≤ a * wnorm N α (k + 1) y + c * ((ip N (k + 1)) y) y
    rw [wnorm, wnorm, ip_succ, sum_range_succ']
    --> ⊢ wnorm N β k (sl 0 y) + β k * ∑ n ∈ range N, ((ip N k) (sl (n + 1) y)) (sl (n + 1) y) ≤ a * (wnorm N α k (sl 0 y) + α k * ∑ n ∈ range N, ((ip N k) (sl (n + 1) y)) (sl (n + 1) y)) + c * (∑ k_1 ∈ range N, ((ip N k) (sl (k_1 + 1) y)) (sl (k_1 + 1) y) + ((ip N k) (sl 0 y)) (sl 0 y))
    linarith [@ih (by grind) (sl 0 y) hy, mul_le_mul_of_nonneg_right (H k (by simp))
      (sum_nonneg (s := range N) fun n _ => ip_nonneg N k (sl (n + 1) y))]

lemma wnorm_dual (H : ∀ l < k, 0 < β l ∧ 1 ≤ α l * β l) {y : Vec} (hy : y (vac k) = 0) (z : Vec) (c : ℝ) :
    0 ≤ wnorm N α k y + 2 * c * ip N k y z + c ^ 2 * wnorm N β k z := by
  induction k generalizing y z with
  --> H : ∀ l < 0, 0 < β l ∧ 1 ≤ α l * β l;  hy : y (vac 0) = 0
  --> ⊢ 0 ≤ wnorm N α 0 y + 2 * c * ((ip N 0) y) z + c ^ 2 * wnorm N β 0 z
  | zero => simp_all [wnorm, ip_apply, box, vac]
  | succ k ih =>
    --> ih : (∀ l < k, 0 < β l ∧ 1 ≤ α l * β l) → ∀ {y : Vec}, y (vac k) = 0 → ∀ (z : Vec), 0 ≤ wnorm N α k y + 2 * c * ((ip N k) y) z + c ^ 2 * wnorm N β k z
    --> H : ∀ l < k + 1, 0 < β l ∧ 1 ≤ α l * β l;  hy : y (vac (k + 1)) = 0
    --> ⊢ 0 ≤ wnorm N α (k + 1) y + 2 * c * ((ip N (k + 1)) y) z + c ^ 2 * wnorm N β (k + 1) z
    have h y z : 0 ≤ α k * ip N k y y + 2 * c * ip N k y z + c ^ 2 * β k * ip N k z z := by
      obtain ⟨h0, h1⟩ := H k (by simp)
      --> h0 : 0 < β k;  h1 : 1 ≤ α k * β k
      have h2 := ip_nonneg N k (y + (c * β k) • z)
      --> h2 : 0 ≤ ((ip N k) (y + (c * β k) • z)) (y + (c * β k) • z)
      simp [ip_comm z y] at h2
      --> h2 : 0 ≤ ((ip N k) y) y + c * β k * ((ip N k) y) z + c * β k * (((ip N k) y) z + c * β k * ((ip N k) z) z)
      exact nonneg_of_mul_nonneg_left (by linarith [mul_le_mul_of_nonneg_right h1 (ip_nonneg N k y)]) h0
    replace h := sum_nonneg (s := range N) fun n _ => h (sl (n + 1) y) (sl (n + 1) z)
    --> h : 0 ≤ ∑ i ∈ range N, (α k * ((ip N k) (sl (i + 1) y)) (sl (i + 1) y) + 2 * c * ((ip N k) (sl (i + 1) y)) (sl (i + 1) z) + c ^ 2 * β k * ((ip N k) (sl (i + 1) z)) (sl (i + 1) z))
    simp only [sum_add_distrib, ← mul_sum] at h
    --> h : 0 ≤ α k * ∑ i ∈ range N, … + 2 * c * ∑ i ∈ range N, … + c ^ 2 * β k * ∑ i ∈ range N, …
    rw [wnorm, wnorm, ip_succ, sum_range_succ']
    --> ⊢ 0 ≤ wnorm N α k (sl 0 y) + α k * ∑ n ∈ range N, ((ip N k) (sl (n + 1) y)) (sl (n + 1) y) + 2 * c * (∑ k_1 ∈ range N, ((ip N k) (sl (k_1 + 1) y)) (sl (k_1 + 1) z) + ((ip N k) (sl 0 y)) (sl 0 z)) + c ^ 2 * (wnorm N β k (sl 0 z) + β k * ∑ n ∈ range N, ((ip N k) (sl (n + 1) z)) (sl (n + 1) z))
    linarith [@ih (by grind) (sl 0 y) hy (sl 0 z)]

lemma exists_cut (n k : ℕ) (y : Vec) : ∃ x : Vec, ∀ N ≥ n, (∀ w, ip N k w x = ip n k w y) ∧ ∀ X, app N k X x = app n k X y :=
  ⟨fun z => if z ∈ box n k then y z else 0, fun N h => by simp [ip_apply, funext_iff, app_apply, inter_eq_right.2 (box_mono h)]⟩

def Maps (k : ℕ) (X : Op) (ψ φ : Vec) : Prop := ∀ z, Tendsto (app · k X ψ z) atTop (𝓝 (φ z))

/-- A vector with infinite support is compared with its truncations, by positivity. -/
lemma Maps.le {X : Op} {ψ φ : Vec} {g : ℕ → ℝ} (H : Maps k X ψ φ) (S : Symm k X) (h0 : ∀ N v, 0 ≤ form N k X v v)
    (t : Tendsto (ip · k ψ φ) atTop (𝓝 a)) (s : Tendsto g atTop (𝓝 b)) (h : ∀ᶠ N in atTop, form N k X ψ ψ ≤ g N) : a ≤ b := by
  suffices 2 * a ≤ b + b by linarith
  refine le_of_tendsto_of_tendsto (t.const_mul 2) (s.const_add b) (h.mono fun n hn => ?_)
  --> n : ℕ;  hn : ((form n k X) ψ) ψ ≤ g n  ⊢ (fun x => 2 * ((ip x k) ψ) φ) n ≤ (fun x => b + g x) n
  obtain ⟨x, e⟩ := exists_cut n k ψ
  --> x : Vec
  --> e : ∀ N ≥ n, (∀ (w : Vec), ((ip N k) w) x = ((ip n k) w) ψ) ∧ ∀ (X : Op), (app N k X) x = (app n k X) ψ
  simp only [ip_apply]
  --> ⊢ 2 * ∑ z ∈ box n k, ψ z * φ z ≤ b + g n
  refine le_of_tendsto_of_tendsto ((tendsto_finsetSum _ fun z _ => (H z).const_mul _).const_mul 2) (s.add_const _) ?_
  --> ⊢ (fun x => 2 * ∑ c ∈ box n k, ψ c * (app x k X) ψ c) ≤ᶠ[atTop] fun x => g x + g n
  filter_upwards [h, eventually_ge_atTop n] with N hN l
  --> N : ℕ;  hN : ((form N k X) ψ) ψ ≤ g N;  l : n ≤ N
  --> ⊢ 2 * ∑ c ∈ box n k, ψ c * (app N k X) ψ c ≤ g N + g n
  have := h0 N (ψ - x)
  --> this : 0 ≤ ((form N k X) (ψ - x)) (ψ - x)
  simp [form_eq, S.adjoint (n := N) (N := n), ip_comm x, e N l, ip_comm _ ψ] at this
  --> this : ((ip n k) ψ) ((app N k X) ψ) ≤ ((ip N k) ψ) ((app N k X) ψ) - ((ip n k) ψ) ((app N k X) ψ) + ((ip n k) ψ) ((app n k X) ψ)
  rw [form_eq] at hn hN; rw [← ip_apply]; /-> hn : ((ip n k) ψ) ((app n k X) ψ) ≤ g n;  hN : ((ip N k) ψ) ((app N k X) ψ) ≤ g N  ⊢ 2 * ((ip n k) ψ) ((app N k X) ψ) ≤ g N + g n -/ linarith

namespace Model

variable (M) in
def Hardy (b : ℝ) (k : ℕ) (Λ : ℝ) (α : ℕ → ℝ) : Prop :=
  ∀ N y, y (vac k) = 0 → form N k (M.T b) y y + wnorm N α k y ≤ Λ * ip N k y y

variable (M) in
def Tight (b : ℝ) (k : ℕ) (Λ Δ μ : ℝ) : Prop :=
  M.P k b ≤ log Λ ∧ ∃ m, |m - M.m k| ≤ μ ∧ ∀ u, log Λ - Δ + m * u ≤ M.P k (b + u)

lemma Tight.slope (H : M.Tight b k Λ Δ μ) (W : Weak (M.J k) A) (u : ℝ) :
    M.P k (b + u) ≤ log Λ + M.m k * u + kap (μ + √(2 * (1 / (1 - A)) * Δ)) (1 / (1 - A)) |u| := by
  obtain ⟨h0, m, h1, h2⟩ := H
  --> h0 : M.P k b ≤ log Λ;  m : ℝ;  h1 : |m - M.m k| ≤ μ
  --> h2 : ∀ (u : ℝ), log Λ - Δ + m * u ≤ M.P k (b + u)
  obtain ⟨n, h3⟩ := W.semiconcave (M.field k b)
  --> n : ℝ
  --> h3 : ∀ (u : ℝ), pr (M.J k) (M.field k b + u) ≤ pr (M.J k) (M.field k b) + n * u + 1 / (1 - A) * u ^ 2 / 2
  generalize 1 / (1 - A) = χ at *
  --> χ : ℝ
  --> h3 : ∀ (u : ℝ), pr (M.J k) (M.field k b + u) ≤ pr (M.J k) (M.field k b) + n * u + χ * u ^ 2 / 2
  --> ⊢ M.P k (b + u) ≤ log Λ + M.m k * u + kap (μ + √(2 * χ * Δ)) χ |u|
  have h4 u : M.P k (b + u) ≤ log Λ + n * u + χ * u ^ 2 / 2 := by
    grw [← h0, P, P, field, add_sub_right_comm, ← field, h3 u]; /-> ⊢ pr (M.J k) (M.field k b) + n * u + χ * u ^ 2 / 2 + M.offset k ≤ pr (M.J k) (M.field k b) + M.offset k + n * u + χ * u ^ 2 / 2 -/ linarith
  have h5 : discrim (χ / 2) (n - m) Δ ≤ 0 := discrim_le_zero fun u => by linarith [h2 u, h4 u]
  have h6 : |n - m| ≤ √(2 * χ * Δ) := Real.abs_le_sqrt (by unfold discrim at h5; /-> h5 : (n - m) ^ 2 - 4 * (χ / 2) * Δ ≤ 0  ⊢ (n - m) ^ 2 ≤ 2 * χ * Δ -/ linarith)
  grw [h4 u, kap, ← h1, ← h6, ← abs_add_le, ← abs_mul, sq_abs, ← le_abs_self]; /-> ⊢ log Λ + n * u + χ * u ^ 2 / 2 ≤ log Λ + M.m k * u + ((m - M.m k + (n - m)) * u + χ * u ^ 2 / 2) -/ linarith

lemma B_comm (s : ℝ) (y z : Vec) : M.B N k s y z = M.B N k s z y := (symm_letter s 1).adjoint y z

lemma B_succ_le (H : M.Ok k) (hl : 0 < M.lam k) (hγ : 0 < γ) (hν : 0 < ν) (hx : ((1 + |M.m k|) * M.g k) ^ 2 ≤ M.lam k * γ)
    (s : ℝ) (hs : |s| = 1) (y : Vec) : M.B N (k + 1) s y y ≤ ∑ n ∈ range (N + 1),
    (M.lam k ^ n * remCoef γ ν n * M.B N k s (sl n y) (sl n y) +
      if n < N then 2 * ((s - M.m k) * M.g k) * M.lam k ^ n * √(n + 1) * M.B N k s (sl n y) (sl (n + 1) y) else 0) := by
  obtain ⟨u, hu⟩ := gram H N s
  --> u : List ℕ → Vec → ℝ;  hu : ∀ (v w : Vec), ((M.B N k s) v) w = ∑ z ∈ box N k, u z v * u z w
  rw [form_gram rfl hu]
  --> ⊢ ∑ z ∈ box N k, ∑ i ∈ range (N + 1), M.lam k ^ i * ((∑ n ∈ range (N + 1), low ((s - M.m k) * M.g k) i n * u z (sl n y)) * ∑ n ∈ range (N + 1), low ((s - M.m k) * M.g k) i n * u z (sl n y)) ≤ …
  simp only [← sq]
  --> ⊢ ∑ x ∈ box N k, ∑ x_1 ∈ range (N + 1), M.lam k ^ x_1 * (∑ n ∈ range (N + 1), low ((s - M.m k) * M.g k) x_1 n * u x (sl n y)) ^ 2 ≤ …
  refine (sum_le_sum fun z _ => tridiagonal hl hγ hν ?_ _).trans_eq (sum_comm.trans ?_)
  --> z : List ℕ;  x✝ : z ∈ box N k  ⊢ ((s - M.m k) * M.g k) ^ 2 ≤ M.lam k * γ
  · grw [← hx, mul_pow, mul_pow, ← sq_abs, abs_sub, hs]
  --> ⊢ ∑ y_1 ∈ range (N + 1), ∑ x ∈ box N k, (M.lam k ^ y_1 * remCoef γ ν y_1 * u x (sl y_1 y) ^ 2 + if y_1 + 1 < N + 1 then 2 * ((s - M.m k) * M.g k) * M.lam k ^ y_1 * √(↑y_1 + 1) * (u x (sl y_1 y) * u x (sl (y_1 + 1) y)) else 0) = …
  simp [hu, sum_add_distrib, mul_sum, sq]

theorem Hardy.step (H : M.Hardy b k Λ α) (O : M.Ok k) (hl : 0 < M.lam k) (W : Weak (M.J k) A) (hΛ : 0 < Λ) (t : M.Tight b k Λ Δ μ)
    (C : Step (M.lam k) (M.g k) (M.m k) (μ + √(2 * (1 / (1 - A)) * Δ)) (1 / (1 - A)) p q r ν γ v u K u1 c)
    (h1 : ∀ l < k, β l ≤ (1 - p) * α l + (Λ' - Λ * (1 + p * K + ν * γ))) (h2 : β k ≤ Λ' - Λ * c) : M.Hardy b (k + 1) Λ' β := by
  intro N y hy
  --> N : ℕ;  y : Vec;  hy : y (vac (k + 1)) = 0
  --> ⊢ ((form N (k + 1) (M.T b)) y) y + wnorm N β (k + 1) y ≤ Λ' * ((ip N (k + 1)) y) y
  have h3 := C.sum_le (N := N) hl (by rw [one_le_div (sub_pos.2 W.lt)]; /-> ⊢ 1 - A ≤ 1 -/ linarith [W.pos])
    (exp b • M.B N k 1) (exp (-b) • M.B N k (-1)) (Λ • ip N k) (fun y z => by simp [B_comm _ y z]) (fun y z => by simp [B_comm _ y z])
    (fun y => mul_nonneg (Real.exp_nonneg _) (B_nonneg O ..)) (fun y => mul_nonneg (Real.exp_nonneg _) (B_nonneg O ..)) (fun y u => by
      --> C : Step (M.lam k) (M.g k) (M.m k) (μ + √(2 * (1 / (1 - A)) * Δ)) (1 / (1 - A)) p q r ν γ v u✝ K u1 c
      --> hy : y✝ (vac (k + 1)) = 0
      --> ⊢ exp (u * (1 - M.m k)) * ((exp b • M.B N k 1) y) y + exp (u * (-1 - M.m k)) * ((exp (-b) • M.B N k (-1)) y) y ≤ exp (kap (μ + √(2 * (1 / (1 - A)) * Δ)) (1 / (1 - A)) |u|) * ((Λ • ip N k) y) y
      have h := T_le O W (b + u) N y
      --> h : ((form N k (M.T (b + u))) y) y ≤ exp (M.P k (b + u)) * ((ip N k) y) y
      have := ip_nonneg N k y
      --> this : 0 ≤ ((ip N k) y) y
      grw [t.slope W u, form_T] at h
      --> h : exp (b + u) * ((M.B N k 1) y) y + exp (-(b + u)) * ((M.B N k (-1)) y) y ≤ exp (log Λ + M.m k * u + kap (μ + √(2 * (1 / (1 - A)) * Δ)) (1 / (1 - A)) |u|) * ((ip N k) y) y
      simp [Real.exp_add, Real.exp_log hΛ, sub_mul, Real.exp_sub, mul_comm u] at h ⊢
      --> h : exp b * exp u * ((M.B N k 1) y) y + exp (-u) * exp (-b) * ((M.B N k (-1)) y) y ≤ Λ * exp (M.m k * u) * exp (kap (μ + √(2 * (1 - A)⁻¹ * Δ)) (1 - A)⁻¹ |u|) * ((ip N k) y) y
      --> ⊢ exp u / exp (M.m k * u) * (exp b * ((M.B N k 1) y) y) + exp (-u) / exp (M.m k * u) * (exp (-b) * ((M.B N k (-1)) y) y) ≤ exp (kap (μ + √(2 * (1 - A)⁻¹ * Δ)) (1 - A)⁻¹ |u|) * (Λ * ((ip N k) y) y)
      rw [div_mul_eq_mul_div, div_mul_eq_mul_div, ← add_div, div_le_iff₀ (by positivity)]; linarith) (sl · y)
  obtain ⟨-, -, -, p1, -, -, -, hν, hγ, -, -, -, hx, -⟩ := C
  --> p1 : p ≤ 1;  hν : 0 < ν;  hγ : 0 < γ;  hx : ((1 + |M.m k|) * M.g k) ^ 2 ≤ M.lam k * γ
  replace h3 := le_trans (a := form N (k + 1) (M.T b) y y) (by
    --> ⊢ ((form N (k + 1) (M.T b)) y) y ≤ ∑ n ∈ range (N + 1), (M.lam k ^ n * remCoef γ ν n * ((exp b • M.B N k 1 + exp (-b) • M.B N k (-1)) (sl n y)) (sl n y) + if n < N then 2 * (M.g k * M.lam k ^ n * √(↑n + 1)) * (((1 - M.m k) • exp b • M.B N k 1 + (-1 - M.m k) • exp (-b) • M.B N k (-1)) (sl n y)) (sl (n + 1) y) else 0)
    grw [form_T, B_succ_le O hl hγ hν hx 1 (by simp), B_succ_le O hl hγ hν hx (-1) (by simp), mul_sum, mul_sum, ← sum_add_distrib]
    --> ⊢ ∑ x ∈ range (N + 1), (exp b * (M.lam k ^ x * remCoef γ ν x * ((M.B N k 1) (sl x y)) (sl x y) + if x < N then 2 * ((1 - M.m k) * M.g k) * M.lam k ^ x * √(↑x + 1) * ((M.B N k 1) (sl x y)) (sl (x + 1) y) else 0) + exp (-b) * (M.lam k ^ x * remCoef γ ν x * ((M.B N k (-1)) (sl x y)) (sl x y) + if x < N then 2 * ((-1 - M.m k) * M.g k) * M.lam k ^ x * √(↑x + 1) * ((M.B N k (-1)) (sl x y)) (sl (x + 1) y) else 0)) ≤ …
    refine sum_le_sum fun n _ => ?_
    --> n : ℕ;  x✝ : n ∈ range (N + 1)
    --> ⊢ exp b * (M.lam k ^ n * remCoef γ ν n * ((M.B N k 1) (sl n y)) (sl n y) + if n < N then 2 * ((1 - M.m k) * M.g k) * M.lam k ^ n * √(↑n + 1) * ((M.B N k 1) (sl n y)) (sl (n + 1) y) else 0) + exp (-b) * (M.lam k ^ n * remCoef γ ν n * ((M.B N k (-1)) (sl n y)) (sl n y) + if n < N then 2 * ((-1 - M.m k) * M.g k) * M.lam k ^ n * √(↑n + 1) * ((M.B N k (-1)) (sl n y)) (sl (n + 1) y) else 0) ≤ … + …
    dsimp; split_ifs <;> linarith) h3
  --> h3 : ((form N (k + 1) (M.T b)) y) y ≤ ∑ n ∈ range N, c * ((Λ • ip N k) (sl (n + 1) y)) (sl (n + 1) y) + ((1 - p) * ((exp b • M.B N k 1 + exp (-b) • M.B N k (-1)) (sl 0 y)) (sl 0 y) + (p + p * K + ν * γ) * ((Λ • ip N k) (sl 0 y)) (sl 0 y))
  simp [← form_T, ← mul_sum] at h3
  --> h3 : ((form N (k + 1) (M.T b)) y) y ≤ c * (Λ * ∑ i ∈ range N, ((ip N k) (sl (i + 1) y)) (sl (i + 1) y)) + ((1 - p) * ((form N k (M.T b)) (sl 0 y)) (sl 0 y) + (p + p * K + ν * γ) * (Λ * ((ip N k) (sl 0 y)) (sl 0 y)))
  rw [wnorm, ip_succ, sum_range_succ']
  --> ⊢ ((form N (k + 1) (M.T b)) y) y + (wnorm N β k (sl 0 y) + β k * ∑ n ∈ range N, ((ip N k) (sl (n + 1) y)) (sl (n + 1) y)) ≤ Λ' * (∑ k_1 ∈ range N, ((ip N k) (sl (k_1 + 1) y)) (sl (k_1 + 1) y) + ((ip N k) (sl 0 y)) (sl 0 y))
  linarith [wnorm_le (N := N) (y := sl 0 y) h1 hy, mul_le_mul_of_nonneg_right (H N (sl 0 y) hy) (sub_nonneg.2 p1),
    mul_le_mul_of_nonneg_right h2 (sum_nonneg (s := range N) fun n _ => ip_nonneg N k (sl (n + 1) y))]

lemma Hardy.le (H : M.Hardy b k Λ α) (O : M.Ok k) (h : ∀ l < k, 0 < β l ∧ 1 ≤ α l * β l) {ψ φ : Vec} (m : Maps k (M.T b) ψ φ)
    (t0 : Tendsto (ip · k ψ ψ) atTop (𝓝 a)) (t1 : Tendsto (ip · k ψ φ) atTop (𝓝 p))
    (t2 : Tendsto (wnorm · β k (Λ • ψ - φ)) atTop (𝓝 q)) (h1 : p + q < Λ * a) (n : ℕ) (y : Vec) :
    form n k (M.T b) y y ≤ Λ * ip n k y y := by
  have key (y : Vec) (c : ℝ) (hy : y (vac k) = c * ψ (vac k)) : c ^ 2 * p ≤ Λ * ip n k y y - form n k (M.T b) y y + c ^ 2 * (2 * p + q - Λ * a) + 2 * c * 0 := by
    obtain ⟨x, e⟩ := exists_cut n k y
    --> x : Vec
    --> e : ∀ N ≥ n, (∀ (w : Vec), ((ip N k) w) x = ((ip n k) w) y) ∧ ∀ (X : Op), (app N k X) x = (app n k X) y
    have t3 := tendsto_sub_nhds_zero_iff.2 (tendsto_finsetSum (box n k) fun z _ => (m z).mul_const (y z))
    --> t3 : Tendsto (fun x => ∑ c ∈ box n k, (app x k (M.T b)) ψ c * y c - ∑ c ∈ box n k, φ c * y c) atTop (𝓝 0)
    refine Maps.le (ψ := c • ψ) (φ := c • φ) (fun z => by simpa using (m z).const_mul c) (symm_T b) (T_nonneg O b)
      ((t1.const_mul _).congr fun _ => by simp; ring) ((((((t1.const_mul _).add t2).sub (t0.const_mul _)).const_mul _).const_add _).add (t3.const_mul _)) ?_
    --> ⊢ ∀ᶠ (N : ℕ) in atTop, ((form N k (M.T b)) (c • ψ)) (c • ψ) ≤ … + c ^ 2 * (2 * ((ip N k) ψ) φ + wnorm N β k (Λ • ψ - φ) - Λ * ((ip N k) ψ) ψ) + 2 * c * (∑ c ∈ box n k, (app N k (M.T b)) ψ c * y c - ∑ c ∈ box n k, φ c * y c)
    filter_upwards [eventually_ge_atTop n] with N l
    --> N : ℕ;  l : n ≤ N
    have hz : (x - c • ψ) (vac k) = 0 := by simpa [ip_apply, vac_mem, hy, sub_eq_zero] using (e N l).1 (if · = vac k then 1 else 0)
    have a := wnorm_dual (N := N) h hz (Λ • ψ - φ) c; have d := H N _ hz
    --> t0 : Tendsto (fun x => ((ip x k) ψ) ψ) atTop (𝓝 a✝);  h1 : p + q < Λ * a✝
    --> a : 0 ≤ wnorm N α k (x - c • ψ) + 2 * c * ((ip N k) (x - c • ψ)) (Λ • ψ - φ) + c ^ 2 * wnorm N β k (Λ • ψ - φ)
    --> d : ((form N k (M.T b)) (x - c • ψ)) (x - c • ψ) + wnorm N α k (x - c • ψ) ≤ Λ * ((ip N k) (x - c • ψ)) (x - c • ψ)
    simp [form_eq, e n le_rfl, (symm_T b).adjoint ψ y, ip_comm x, ip_comm y (app _ _ _ _), e N l, ← ip_apply] at a d ⊢; linarith
  have h0 : ψ (vac k) ≠ 0 := fun h0 => by have := key 0 1 (by simp [h0]); simp at this; /-> h0 : ψ (vac k) = 0;  this : p ≤ 2 * p + q - Λ * a  ⊢ False -/ linarith
  linarith [key y _ (div_mul_cancel₀ _ h0).symm, mul_le_mul_of_nonneg_left h1.le (sq_nonneg (y (vac k) / ψ (vac k)))]

end Model
end IS
end
end

section -- A.Leaf


/-! Matrix product states. Environments that err on the safe side bound the pressure from both sides. -/

open Finset Filter Topology
open Real (exp log)
noncomputable section
namespace IS

variable {V : Type} [AddCommGroup V] [Module ℝ V]

def Model.op (M : Model) (i : ℕ) : ℕ → Gauss := if i = 0 then 1 else M.letter (3 - 2 * i)

def tot (X : ℕ → ℕ → Form V) (v : ℕ → V) : ℝ := ∑ i ∈ range 3, ∑ j ∈ range 3, X i j (v i) (v j)

def Good (X : ℕ → ℕ → Form V) : Prop := ∀ v : ℕ → V, ∑ i ∈ range 3, ∑ j ∈ range 3, |X i j (v i) (v j)| ≤ 7 * tot X v

lemma Good.nonneg {X : ℕ → ℕ → Form V} (H : Good X) (v : ℕ → V) : 0 ≤ tot X v := by
  linarith [le_trans (a := 0) (by positivity) (H v)]

lemma tot_sub (X Y : ℕ → ℕ → Form V) (v : ℕ → V) : tot (X - Y) v = tot X v - tot Y v := by simp [tot]

variable (V) in
structure Chain extends Model where
  moved : ℕ → ℝ
  d : ℕ → ℕ
  A : ℕ → ℕ → V →ₗ[ℝ] V
  e : V →ₗ[ℝ] ℝ
  L : ℕ → ℕ → ℕ → Form V

namespace Chain

variable (C : Chain V) {k : ℕ}

def transfer (k : ℕ) (X : ℕ → ℕ → Form V) (i j : ℕ) : Form V :=
  ∑ n ∈ range (C.d k), ∑ m ∈ range (C.d k), (C.op i k * C.op j k).mat n m • (X i j).compl₁₂ (C.A k n) (C.A k m)

def exact : ℕ → ℕ → ℕ → Form V
  | 0 => fun _ _ => (LinearMap.mul ℝ ℝ).compl₁₂ C.e C.e
  | k + 1 => C.transfer k (exact k)

def Valid (k : ℕ) : Prop := Good (C.L 0 - C.exact 0) ∧ ∀ l < k, Good (C.L (l + 1) - C.transfer l (C.L l))

def outer : Model := ⟨C.lam, C.g, C.moved⟩

def δ (k : ℕ) : ℝ := (C.m k - C.moved k) * C.g k / (1 - C.lam k)

def displace (x : ℝ) : Gauss := ⟨-x ^ 2 / 2, x, 1, -x⟩

def gain (k : ℕ) (s : ℝ) : ℝ := ∑ l ∈ range k, (2 * s - C.m l - C.moved l) * C.g l * C.δ l

def down (k i p : ℕ) : V →ₗ[ℝ] V := ∑ n ∈ range (C.d k), (displace (C.δ k) * C.op i k).mat p n • C.A k n

def phi (i : ℕ) : ℕ → V →ₗ[ℝ] Vec
  | 0 => .pi fun _ => C.e
  | k + 1 => .pi fun z => .proj z.tail ∘ₗ phi i k ∘ₗ C.down k i z.headI

lemma sl_phi (i p : ℕ) (v : V) : sl p (C.phi i (k + 1) v) = C.phi i k (C.down k i p v) := rfl

lemma undo (p q : Gauss) (x : ℝ) : p * displace (-x) * (displace x * q) = p * q := by ext <;> simp only [Gauss.mul_def, displace] <;> ring

lemma apply_down (X : Form V) (i j p : ℕ) (v w : V) : X (C.down k i p v) (C.down k j p w) =
    ∑ n ∈ range (C.d k), ∑ m ∈ range (C.d k), (C.op i k * displace (-C.δ k)).mat n p * (displace (C.δ k) * C.op j k).mat p m * X (C.A k n v) (C.A k m w) := by
  have e n : (C.op i k * displace (-C.δ k)).mat n p = (displace (C.δ k) * C.op i k).mat p n := by
    have : (C.op i k).a = (C.op i k).b := by rw [Model.op]; /-> ⊢ ((if i = 0 then 1 else C.letter (3 - 2 * ↑i)) k).a = ((if i = 0 then 1 else C.letter (3 - 2 * ↑i)) k).b -/ split_ifs <;> rfl
    simp only [Gauss.mat, Gauss.mul_def, displace, this]; rw [nor_comm]; /-> ⊢ exp ((C.op i k).c + -(-C.δ k) ^ 2 / 2 + (C.op i k).b * -C.δ k) * nor ((C.op i k).b * 1 + - -C.δ k) ((C.op i k).g * 1) ((C.op i k).b + (C.op i k).g * -C.δ k) p n = exp (-C.δ k ^ 2 / 2 + (C.op i k).c + -C.δ k * (C.op i k).b) * nor (C.δ k + 1 * (C.op i k).b) (1 * (C.op i k).g) (-C.δ k * (C.op i k).g + (C.op i k).b) p n -/ ring_nf
  rw [sum_comm]; /-> ⊢ … = ∑ y ∈ range (C.d k), ∑ x ∈ range (C.d k), (C.op i k * displace (-C.δ k)).mat x p * (displace (C.δ k) * C.op j k).mat p y * (X ((C.A k x) v)) ((C.A k y) w) -/ simp [down, mul_sum, e, mul_assoc, mul_left_comm]

lemma hasSum_transfer (X : ℕ → ℕ → Form V) (i j : ℕ) (v w : V) :
    HasSum (fun p => X i j (C.down k i p v) (C.down k j p w)) (C.transfer k X i j v w) := by
  simp [apply_down, transfer, ← undo (C.op i k) (C.op j k) (C.δ k)]
  --> ⊢ HasSum (fun p => ∑ n ∈ range (C.d k), ∑ m ∈ range (C.d k), (C.op i k * displace (-C.δ k)).mat n p * (displace (C.δ k) * C.op j k).mat p m * ((X i j) ((C.A k n) v)) ((C.A k m) w)) (∑ c ∈ range (C.d k), ∑ c_1 ∈ range (C.d k), (C.op i k * displace (-C.δ k) * (displace (C.δ k) * C.op j k)).mat c c_1 * ((X i j) ((C.A k c) v)) ((C.A k c_1) w))
  exact hasSum_sum fun n _ => hasSum_sum fun m _ => (Gauss.hasSum ..).mul_right _

lemma tendsto_exact (k i j : ℕ) (v w : V) :
    Tendsto (fun N => ip N k (C.phi i k v) (C.phi j k w)) atTop (𝓝 (C.exact k i j v w)) := by
  induction k generalizing v w with
  --> ⊢ Tendsto (fun N => ((ip N 0) ((C.phi i 0) v)) ((C.phi j 0) w)) atTop (𝓝 (((C.exact 0 i j) v) w))
  | zero => simp [ip_apply, box, phi, exact]
  | succ k ih =>
    --> ih : ∀ (v w : V), Tendsto (fun N => ((ip N k) ((C.phi i k) v)) ((C.phi j k) w)) atTop (𝓝 (((C.exact k i j) v) w))
    --> ⊢ Tendsto (fun N => ((ip N (k + 1)) ((C.phi i (k + 1)) v)) ((C.phi j (k + 1)) w)) atTop (𝓝 (((C.exact (k + 1) i j) v) w))
    have e N := C.apply_down (k := k) ((ip N k).compl₁₂ (C.phi i k) (C.phi j k))
    --> e : ∀ (N i_1 j_1 p : ℕ) (v w : V), ((LinearMap.compl₁₂ (ip N k) (C.phi i k) (C.phi j k)) ((C.down k i_1 p) v)) ((C.down k j_1 p) w) = ∑ n ∈ range (C.d k), ∑ m ∈ range (C.d k), (C.op i_1 k * displace (-C.δ k)).mat n p * (displace (C.δ k) * C.op j_1 k).mat p m * ((LinearMap.compl₁₂ (ip N k) (C.phi i k) (C.phi j k)) ((C.A k n) v)) ((C.A k m) w)
    simp only [LinearMap.compl₁₂_apply] at e
    --> e : ∀ (N i_1 j_1 p : ℕ) (v w : V), ((ip N k) ((C.phi i k) ((C.down k i_1 p) v))) ((C.phi j k) ((C.down k j_1 p) w)) = ∑ n ∈ range (C.d k), ∑ m ∈ range (C.d k), … * ((ip N k) ((C.phi i k) ((C.A k n) v))) ((C.phi j k) ((C.A k m) w))
    simp [ip_succ, sl_phi, e, exact, transfer, sum_comm (s := range (_ + 1)), ← sum_mul, ← undo (C.op i k) (C.op j k) (C.δ k)]
    exact tendsto_finsetSum _ fun n _ => tendsto_finsetSum _ fun m _ => (Gauss.tendsto ..).mul (ih ..)

lemma maps_phi (O : C.Ok k) (i : ℕ) (hi : i ≠ 0) (v : V) (z : List ℕ) :
    Tendsto (fun N => ∑ w ∈ box N k, ker (C.outer.letter (3 - 2 * i)) k z w * C.phi 0 k v w) atTop (𝓝 (exp (C.gain k (3 - 2 * i)) * C.phi i k v z)) := by
  induction k generalizing v z with
  --> O : C.Ok 0
  --> ⊢ Tendsto (fun N => ∑ w ∈ box N 0, ker (C.outer.letter (3 - 2 * ↑i)) 0 z w * (C.phi 0 0) v w) atTop (𝓝 (exp (C.gain 0 (3 - 2 * ↑i)) * (C.phi i 0) v z))
  | zero => simp [box, phi, ker, gain]
  | succ k ih =>
    --> ih : C.Ok k → ∀ (v : V) (z : List ℕ), Tendsto (fun N => ∑ w ∈ box N k, ker (C.outer.letter (3 - 2 * ↑i)) k z w * (C.phi 0 k) v w) atTop (𝓝 (exp (C.gain k (3 - 2 * ↑i)) * (C.phi i k) v z))
    --> O : C.Ok (k + 1)
    --> ⊢ Tendsto (fun N => ∑ w ∈ box N (k + 1), ker (C.outer.letter (3 - 2 * ↑i)) (k + 1) z w * (C.phi 0 (k + 1)) v w) atTop (𝓝 (exp (C.gain (k + 1) (3 - 2 * ↑i)) * (C.phi i (k + 1)) v z))
    convert tendsto_finsetSum (range (C.d k)) fun n _ => ((C.outer.letter (3 - 2 * i) k).tendsto (displace (C.δ k)) z.headI n).mul
      (ih (fun l _ => O l (by omega)) (C.A k n v) z.tail) using 2
    --> ⊢ ∑ w ∈ box x✝ (k + 1), … = ∑ c ∈ range (C.d k), (∑ i_1 ∈ range (x✝ + 1), (C.outer.letter (3 - 2 * ↑i) k).mat z.headI i_1 * (displace (C.δ k)).mat i_1 c) * ∑ w ∈ box x✝ k, ker (C.outer.letter (3 - 2 * ↑i)) k z.tail w * (C.phi 0 k) ((C.A k c) v) w
    · simp only [sum_mul_sum, sum_comm (s := range (C.d k))]
      --> ⊢ … = ∑ x ∈ range (x✝ + 1), ∑ y ∈ box x✝ k, ∑ x_1 ∈ range (C.d k), (C.outer.letter (3 - 2 * ↑i) k).mat z.headI x * (displace (C.δ k)).mat x x_1 * (ker (C.outer.letter (3 - 2 * ↑i)) k z.tail y * (C.phi 0 k) ((C.A k x_1) v) y)
      simp [sum_box, phi, down, ker, Model.op, mul_sum, mul_mul_mul_comm _ (ker ..)]
    --> ⊢ exp (C.gain (k + 1) (3 - 2 * ↑i)) * (C.phi i (k + 1)) v z = ∑ c ∈ range (C.d k), (C.outer.letter (3 - 2 * ↑i) k * displace (C.δ k)).mat z.headI c * (exp (C.gain k (3 - 2 * ↑i)) * (C.phi i k) ((C.A k c) v) z.tail)
    have : C.m k * C.g k = C.moved k * C.g k + C.δ k * (1 - C.lam k) := by have := sub_pos.2 (O k (by simp)).2.2; rw [δ]; /-> this : 0 < 1 - C.lam k  ⊢ C.m k * C.g k = C.moved k * C.g k + (C.m k - C.moved k) * C.g k / (1 - C.lam k) * (1 - C.lam k) -/ field
    simp [phi, down, mul_sum]; congr! 1
    --> a✝ : x✝ ∈ range (C.d k)
    --> ⊢ exp (C.gain (k + 1) (3 - 2 * ↑i)) * ((displace (C.δ k) * C.op i k).mat z.headI x✝ * (C.phi i k) ((C.A k x✝) v) z.tail) = … z.headI x✝ * (exp (C.gain k (3 - 2 * ↑i)) * (C.phi i k) ((C.A k x✝) v) z.tail)
    simp only [gain, sum_range_succ, Gauss.mat, Gauss.mul_def, Model.op, if_neg hi, Model.letter, outer, displace, sub_mul _ _ (C.g k), this]
    simp only [← mul_assoc, mul_right_comm _ (nor ..) (exp _), ← Real.exp_add]; ring_nf

def coef (k : ℕ) (Λ b : ℝ) (i : ℕ) : ℝ := if i = 0 then Λ else -exp ((3 - 2 * i) * b + C.gain k (3 - 2 * i))

lemma maps_T (O : C.Ok k) (Λ b u : ℝ) (v : V) : Maps k (C.outer.T (b + u)) (C.phi 0 k v)
    (-(exp u • C.phi 1 k (C.coef k Λ b 1 • v) + exp (-u) • C.phi 2 k (C.coef k Λ b 2 • v))) := fun z => by
  --> ⊢ Tendsto (fun x => (app x k (C.outer.T (b + u))) ((C.phi 0 k) v) z) atTop (𝓝 ((-(exp u • (C.phi 1 k) (C.coef k Λ b 1 • v) + exp (-u) • (C.phi 2 k) (C.coef k Λ b 2 • v))) z))
  convert ((C.maps_phi O 1 (by simp) v z).const_mul (exp (b + u))).add ((C.maps_phi O 2 (by simp) v z).const_mul (exp (-(b + u)))) using 2
  --> ⊢ (app x✝ k (C.outer.T (b + u))) ((C.phi 0 k) v) z = exp (b + u) * ∑ w ∈ box x✝ k, ker (C.outer.letter (3 - 2 * ↑1)) k z w * (C.phi 0 k) v w + exp (-(b + u)) * ∑ w ∈ box x✝ k, ker (C.outer.letter (3 - 2 * ↑2)) k z w * (C.phi 0 k) v w
  · norm_num [app_apply, Model.T, add_mul, sum_add_distrib, mul_sum, mul_assoc]
  --> ⊢ … z = exp (b + u) * (exp (C.gain k (3 - 2 * ↑1)) * (C.phi 1 k) v z) + exp (-(b + u)) * (exp (C.gain k (3 - 2 * ↑2)) * (C.phi 2 k) v z)
  · norm_num [coef, Real.exp_add]; /-> ⊢ exp (-u) * (exp (-b) * exp (C.gain k (-1)) * (C.phi 2 k) v z) + exp u * (exp b * exp (C.gain k 1) * (C.phi 1 k) v z) = exp b * exp u * (exp (C.gain k 1) * (C.phi 1 k) v z) + exp (-u) * exp (-b) * (exp (C.gain k (-1)) * (C.phi 2 k) v z) -/ ring

variable {C}

lemma Valid.mono {n : ℕ} (H : C.Valid n) (h : k ≤ n) : C.Valid k := ⟨H.1, fun l hl => H.2 l (by omega)⟩

lemma good_transfer {X : ℕ → ℕ → Form V} (H : Good X) : Good (C.transfer k X) := fun v => by
  --> ⊢ ∑ i ∈ range 3, ∑ j ∈ range 3, |((C.transfer k X i j) (v i)) (v j)| ≤ 7 * tot (C.transfer k X) v
  have t i j := (C.hasSum_transfer (k := k) X i j (v i) (v j)).tendsto_sum_nat
  --> t : ∀ (i j : ℕ), Tendsto (fun n => ∑ i_1 ∈ range n, ((X i j) ((C.down k i i_1) (v i))) ((C.down k j i_1) (v j))) atTop (𝓝 (((C.transfer k X i j) (v i)) (v j)))
  refine le_of_tendsto_of_tendsto' (tendsto_finsetSum _ fun i _ => tendsto_finsetSum _ fun j _ => (t i j).abs)
    ((tendsto_finsetSum _ fun i _ => tendsto_finsetSum _ fun j _ => t i j).const_mul 7) fun N => ?_
  --> N : ℕ
  --> ⊢ ∑ c ∈ range 3, ∑ c_1 ∈ range 3, |∑ i ∈ range N, ((X c c_1) ((C.down k c i) (v c))) ((C.down k c_1 i) (v c_1))| ≤ 7 * ∑ c ∈ range 3, ∑ c_1 ∈ range 3, ∑ i ∈ range N, ((X c c_1) ((C.down k c i) (v c))) ((C.down k c_1 i) (v c_1))
  refine (sum_le_sum fun _ _ => sum_le_sum fun _ _ => abs_sum_le_sum_abs ..).trans ?_
  --> ⊢ ∑ i ∈ range 3, ∑ i_1 ∈ range 3, ∑ i_2 ∈ range N, |((X i i_1) ((C.down k i i_2) (v i))) ((C.down k i_1 i_2) (v i_1))| ≤ …
  simp only [sum_comm (s := range 3) (t := range N), mul_sum (range N)]
  --> ⊢ ∑ y ∈ range N, ∑ x ∈ range 3, ∑ x_1 ∈ range 3, |((X x x_1) ((C.down k x y) (v x))) ((C.down k x_1 y) (v x_1))| ≤ ∑ i ∈ range N, 7 * ∑ x ∈ range 3, ∑ x_1 ∈ range 3, ((X x x_1) ((C.down k x i) (v x))) ((C.down k x_1 i) (v x_1))
  exact sum_le_sum fun p _ => H _

lemma Valid.good (H : C.Valid k) : Good (C.L k - C.exact k) := by
  induction k with
  --> H : C.Valid 0  ⊢ Good (C.L 0 - C.exact 0)
  | zero => exact H.1
  | succ k ih =>
    --> ih : C.Valid k → Good (C.L k - C.exact k);  H : C.Valid (k + 1)
    --> ⊢ Good (C.L (k + 1) - C.exact (k + 1))
    have e : C.L (k + 1) - C.exact (k + 1) = C.L (k + 1) - C.transfer k (C.L k) + C.transfer k (C.L k - C.exact k) := by
      ext; /-> x✝ y✝ : V  ⊢ (((C.L (k + 1) - C.exact (k + 1)) x✝² x✝¹) x✝) y✝ = (((C.L (k + 1) - C.transfer k (C.L k) + C.transfer k (C.L k - C.exact k)) x✝² x✝¹) x✝) y✝ -/ simp [exact, transfer, mul_sub]
    intro v
    --> v : ℕ → V
    --> ⊢ ∑ i ∈ range 3, ∑ j ∈ range 3, |(((C.L (k + 1) - C.exact (k + 1)) i j) (v i)) (v j)| ≤ 7 * tot (C.L (k + 1) - C.exact (k + 1)) v
    have := add_le_add (H.2 k (by simp) v) (good_transfer (C := C) (k := k) (ih (H.mono (by simp))) v)
    --> this : ∑ i ∈ range 3, ∑ j ∈ range 3, |(((C.L (k + 1) - C.transfer k (C.L k)) i j) (v i)) (v j)| + ∑ i ∈ range 3, ∑ j ∈ range 3, |((C.transfer k (C.L k - C.exact k) i j) (v i)) (v j)| ≤ 7 * tot (C.L (k + 1) - C.transfer k (C.L k)) v + 7 * tot (C.transfer k (C.L k - C.exact k)) v
    simp only [← mul_add, tot, ← sum_add_distrib] at this
    --> this : ∑ x ∈ range 3, ∑ x_1 ∈ range 3, (|((… x x_1) (v x)) (v x_1)| + |((C.transfer k (C.L k - C.exact k) x x_1) (v x)) (v x_1)|) ≤ 7 * ∑ x ∈ range 3, ∑ x_1 ∈ range 3, (((… x x_1) (v x)) (v x_1) + ((C.transfer k (C.L k - C.exact k) x x_1) (v x)) (v x_1))
    exact e ▸ (sum_le_sum fun _ _ => sum_le_sum fun _ _ => abs_add_le ..).trans this

variable (C) in
def vec (k : ℕ) (u : ℕ → V) : Vec := ∑ i ∈ range 3, C.phi i k (u i)

lemma tendsto_vec (k : ℕ) (u : ℕ → V) : Tendsto (fun N => ip N k (C.vec k u) (C.vec k u)) atTop (𝓝 (tot (C.exact k) u)) :=
  (tendsto_finsetSum _ fun i _ => tendsto_finsetSum _ fun j _ => C.tendsto_exact ..).congr fun N => by rw [sum_comm]; /-> ⊢ ∑ y ∈ range 3, ∑ x ∈ range 3, ((ip N k) ((C.phi x k) (u x))) ((C.phi y k) (u y)) = ((ip N k) (C.vec k u)) (C.vec k u) -/ simp [vec]

variable (C) in
def weighted (k : ℕ) (ω : ℕ → ℝ) (U : ℕ → ℕ → V) : ℝ :=
  ω k * tot (C.L k) (U k) - ∑ l ∈ range k, (ω (l + 1) - ω l) * tot (C.L l) (U l)

variable {ω α n : ℕ → ℝ} {U : ℕ → ℕ → V} {A Λ b w η err Δ μ : ℝ} {v : V} {f : ℕ}

lemma Valid.nonneg (H : C.Valid k) (u : ℕ → V) : 0 ≤ tot (C.L k) u :=
  (ge_of_tendsto' (tendsto_vec k u) fun N => ip_nonneg ..).trans (sub_nonneg.1 ((H.good.nonneg _).trans_eq (tot_sub ..)))

lemma Valid.wnorm (H : C.Valid k) (h0 : 0 ≤ ω 0) (h1 : ∀ l < k, ω 0 ≤ ω (l + 1))
    (h2 : ∀ l < k, ∀ i < 3, U l i = C.down l i 0 (U (l + 1) i)) : ω 0 * tot (C.L k) (U k) ≤ C.weighted k ω U ∧
    ∃ x ≤ C.weighted k ω U, Tendsto (fun N => wnorm N (fun l => ω (l + 1)) k (C.vec k (U k))) atTop (𝓝 x) := by
  induction k with
  | zero =>
    --> H : C.Valid 0;  h1 : ∀ l < 0, ω 0 ≤ ω (l + 1)
    --> h2 : ∀ l < 0, ∀ i < 3, U l i = (C.down l i 0) (U (l + 1) i)
    --> ⊢ ω 0 * tot (C.L 0) (U 0) ≤ C.weighted 0 ω U ∧ ∃ x ≤ C.weighted 0 ω U, Tendsto (fun N => IS.wnorm N (fun l => ω (l + 1)) 0 (C.vec 0 (U 0))) atTop (𝓝 x)
    have := H.nonneg (U 0)
    --> this : 0 ≤ tot (C.L 0) (U 0)
    simp [weighted, IS.wnorm]; /-> ⊢ 0 ≤ ω 0 * tot (C.L 0) (U 0) -/ positivity
  | succ k ih =>
    --> ih : C.Valid k → (∀ l < k, ω 0 ≤ ω (l + 1)) → (∀ l < k, ∀ i < 3, U l i = (C.down l i 0) (U (l + 1) i)) → ω 0 * tot (C.L k) (U k) ≤ C.weighted k ω U ∧ ∃ x ≤ C.weighted k ω U, Tendsto (fun N => IS.wnorm N (fun l => ω (l + 1)) k (C.vec k (U k))) atTop (𝓝 x)
    --> H : C.Valid (k + 1);  h1 : ∀ l < k + 1, ω 0 ≤ ω (l + 1)
    --> h2 : ∀ l < k + 1, ∀ i < 3, U l i = (C.down l i 0) (U (l + 1) i)
    --> ⊢ ω 0 * tot (C.L (k + 1)) (U (k + 1)) ≤ C.weighted (k + 1) ω U ∧ ∃ x ≤ C.weighted (k + 1) ω U, Tendsto (fun N => IS.wnorm N (fun l => ω (l + 1)) (k + 1) (C.vec (k + 1) (U (k + 1)))) atTop (𝓝 x)
    obtain ⟨a, x, hx, t⟩ := ih (H.mono (by simp)) (by grind) fun l hl => h2 l (by omega)
    --> a : ω 0 * tot (C.L k) (U k) ≤ C.weighted k ω U;  x : ℝ;  hx : x ≤ C.weighted k ω U
    --> t : Tendsto (fun N => IS.wnorm N (fun l => ω (l + 1)) k (C.vec k (U k))) atTop (𝓝 x)
    specialize h1 k (by simp); specialize h2 k (by simp)
    --> h1 : ω 0 ≤ ω (k + 1);  h2 : ∀ i < 3, U k i = (C.down k i 0) (U (k + 1) i)
    have e : sl 0 (C.vec (k + 1) (U (k + 1))) = C.vec k (U k) := by simp [vec, sum_range_succ, h2]; /-> ⊢ sl 0 ((C.phi 0 (k + 1)) (U (k + 1) 0) + (C.phi 1 (k + 1)) (U (k + 1) 1) + (C.phi 2 (k + 1)) (U (k + 1) 2)) = (C.phi 0 k) ((C.down k 0 0) (U (k + 1) 0)) + (C.phi 1 k) ((C.down k 1 0) (U (k + 1) 1)) + (C.phi 2 k) ((C.down k 2 0) (U (k + 1) 2)) -/ rfl
    have t2 := (tendsto_vec (C := C) (k + 1) (U (k + 1))).sub (tendsto_vec (C := C) k (U k))
    --> t2 : Tendsto (fun x => ((ip x (k + 1)) (C.vec (k + 1) (U (k + 1)))) (C.vec (k + 1) (U (k + 1))) - ((ip x k) (C.vec k (U k))) (C.vec k (U k))) atTop (𝓝 (tot (C.exact (k + 1)) (U (k + 1)) - tot (C.exact k) (U k)))
    simp only [ip_succ, sum_range_succ', e, add_sub_cancel_right] at t2
    --> t2 : Tendsto (fun x => ∑ k_1 ∈ range x, ((ip x k) (sl (k_1 + 1) (C.vec (k + 1) (U (k + 1))))) (sl (k_1 + 1) (C.vec (k + 1) (U (k + 1))))) atTop …
    have h3 := ge_of_tendsto' t2 fun N => sum_nonneg fun _ _ => ip_nonneg ..
    --> h3 : 0 ≤ tot (C.exact (k + 1)) (U (k + 1)) - tot (C.exact k) (U k)
    have s X : HasSum (fun p => tot X fun i => C.down k i p (U (k + 1) i)) (tot (C.transfer k X) (U (k + 1))) :=
      hasSum_sum fun _ _ => hasSum_sum fun _ _ => C.hasSum_transfer ..
    have h4 := le_hasSum ((s (C.L k)).sub (s (C.exact k))) 0 fun _ _ => ((H.mono k.le_succ).good.nonneg _).trans_eq (tot_sub ..)
    --> h4 : ((tot (C.L k) fun i => (C.down k i 0) (U (k + 1) i)) - tot (C.exact k) fun i => (C.down k i 0) (U (k + 1) i)) ≤ tot (C.transfer k (C.L k)) (U (k + 1)) - tot (C.transfer k (C.exact k)) (U (k + 1))
    have h5 := (H.2 k (by simp)).nonneg (U (k + 1))
    --> h5 : 0 ≤ tot (C.L (k + 1) - C.transfer k (C.L k)) (U (k + 1))
    have e2 X : tot X (fun i => C.down k i 0 (U (k + 1) i)) = tot X (U k) := by simp [tot, sum_range_succ, h2]
    simp only [tot_sub, e2, ← exact.eq_2] at h4 h5
    --> h4 : tot (C.L k) (U k) - tot (C.exact k) (U k) ≤ … - tot (C.exact k.succ) (U (k + 1))
    --> h5 : 0 ≤ tot (C.L (k + 1)) (U (k + 1)) - tot (C.transfer k (C.L k)) (U (k + 1))
    rw [weighted, sum_range_succ]; rw [weighted] at a hx
    --> a : ω 0 * tot (C.L k) (U k) ≤ ω k * tot (C.L k) (U k) - ∑ l ∈ range k, (ω (l + 1) - ω l) * tot (C.L l) (U l)
    --> hx : x ≤ ω k * tot (C.L k) (U k) - ∑ l ∈ range k, (ω (l + 1) - ω l) * tot (C.L l) (U l)
    --> ⊢ ω 0 * tot (C.L (k + 1)) (U (k + 1)) ≤ ω (k + 1) * tot (C.L (k + 1)) (U (k + 1)) - (∑ x ∈ range k, (ω (x + 1) - ω x) * tot (C.L x) (U x) + (ω (k + 1) - ω k) * tot (C.L k) (U k)) ∧ ∃ x ≤ ω (k + 1) * tot (C.L (k + 1)) (U (k + 1)) - (∑ x ∈ range k, (ω (x + 1) - ω x) * tot (C.L x) (U x) + (ω (k + 1) - ω k) * tot (C.L k) (U k)), …
    refine ⟨by nlinarith, _, ?_, (e ▸ t :).add (t2.const_mul _)⟩
    --> ⊢ x + (fun l => ω (l + 1)) k * (tot (C.exact (k + 1)) (U (k + 1)) - tot (C.exact k) (U k)) ≤ …
    nlinarith

lemma Valid.contract (H : C.Valid (k + 1)) (u : ℕ → V) : tot (C.L k) (fun i => C.down k i 0 (u i)) ≤ tot (C.L (k + 1)) u :=
  (le_hasSum (f := fun p => tot (C.L k) fun i => C.down k i p (u i)) (hasSum_sum fun _ _ => hasSum_sum fun _ _ => C.hasSum_transfer ..) 0
    fun _ _ => (H.mono k.le_succ).nonneg _).trans (sub_nonneg.1 (((H.2 k (by simp)).nonneg u).trans_eq (tot_sub ..)))

lemma Valid.triangle (H : C.Valid k) (x y : ℕ → V) : √(tot (C.L k) (x + y)) ≤ √(tot (C.L k) x) + √(tot (C.L k) y) := by
  have a := H.nonneg x; have b := H.nonneg y
  --> a : 0 ≤ tot (C.L k) x;  b : 0 ≤ tot (C.L k) y
  have d : discrim (tot (C.L k) x) (tot (C.L k) (x + y) - tot (C.L k) x - tot (C.L k) y) (tot (C.L k) y) ≤ 0 :=
    discrim_le_zero fun t => (H.nonneg (t • x + y)).trans_eq (by simp [tot, sum_range_succ]; /-> t : ℝ  ⊢ (long) -/ ring)
  rw [Real.sqrt_le_left (by positivity), add_sq, Real.sq_sqrt a, Real.sq_sqrt b, ← sub_le_iff_le_add, ← sub_le_iff_le_add']
  --> ⊢ tot (C.L k) (x + y) - tot (C.L k) y - tot (C.L k) x ≤ 2 * √(tot (C.L k) x) * √(tot (C.L k) y)
  refine le_of_sq_le_sq ?_ (by positivity)
  --> ⊢ (tot (C.L k) (x + y) - tot (C.L k) y - tot (C.L k) x) ^ 2 ≤ (2 * √(tot (C.L k) x) * √(tot (C.L k) y)) ^ 2
  rw [discrim] at d; simp only [mul_pow, Real.sq_sqrt a, Real.sq_sqrt b]; /-> d : (tot (C.L k) (x + y) - tot (C.L k) x - tot (C.L k) y) ^ 2 - 4 * tot (C.L k) x * tot (C.L k) y ≤ 0  ⊢ (tot (C.L k) (x + y) - tot (C.L k) y - tot (C.L k) x) ^ 2 ≤ 2 ^ 2 * tot (C.L k) x * tot (C.L k) y -/ linarith

/-- Vectors that are rounded at each level are close to exact ones. -/
lemma Valid.round {X : ℕ → ℕ → V} {ε : ℕ → ℝ} (H : C.Valid k) (hf : f ≤ k) (e : 0 ≤ ε k)
    (h : ∀ l < k, f ≤ l → √(tot (C.L l) fun i => C.down l i 0 (X (l + 1) i) - X l i) ≤ ε l - ε (l + 1)) :
    ∃ U : ℕ → ℕ → V, U k = X k ∧ (∀ l < k, U l = fun i => C.down l i 0 (U (l + 1) i)) ∧
    ∀ l ≤ k, f ≤ l → |tot (C.L l) (X l) - tot (C.L l) (U l)| ≤ 2 * √(tot (C.L k) (X k)) * ε l + ε l ^ 2 := by
  obtain ⟨U, e0, e1⟩ : ∃ U : ℕ → ℕ → V, U k = X k ∧ ∀ l < k, U l = fun i => C.down l i 0 (U (l + 1) i) :=
    ⟨fun l i => (List.Ico l k).foldr (C.down · i 0 ·) (X k i), by simp, fun l h => by simp [List.Ico.eq_cons h]⟩
  refine ⟨U, e0, e1, fun l hl hf => ?_⟩
  --> l : ℕ;  hl : l ≤ k;  hf : f ≤ l
  obtain ⟨a, b⟩ : tot (C.L l) (U l) ≤ tot (C.L k) (X k) ∧ √(tot (C.L l) (U l - X l)) ≤ ε l := by
    induction hl using Nat.decreasingInduction with
    --> hf : f ≤ k  ⊢ tot (C.L k) (U k) ≤ tot (C.L k) (X k) ∧ √(tot (C.L k) (U k - X k)) ≤ ε k
    | self => simp [e0, tot, e]
    | of_succ l hl ih =>
      --> hl : l < k
      --> ih : f ≤ l + 1 → tot (C.L (l + 1)) (U (l + 1)) ≤ tot (C.L k) (X k) ∧ √(tot (C.L (l + 1)) (U (l + 1) - X (l + 1))) ≤ ε (l + 1)
      obtain ⟨a, b⟩ := ih (by omega)
      --> a : tot (C.L (l + 1)) (U (l + 1)) ≤ tot (C.L k) (X k)
      --> b : √(tot (C.L (l + 1)) (U (l + 1) - X (l + 1))) ≤ ε (l + 1)
      have c := (H.mono hl).contract
      --> c : ∀ (u : ℕ → V), (tot (C.L l) fun i => (C.down l i 0) (u i)) ≤ tot (C.L (l + 1)) u
      have t := (H.mono hl.le).triangle (fun i => C.down l i 0 ((U (l + 1) - X (l + 1)) i)) fun i => C.down l i 0 (X (l + 1) i) - X l i
      --> t : √(tot (C.L l) ((fun i => (C.down l i 0) ((U (l + 1) - X (l + 1)) i)) + fun i => (C.down l i 0) (X (l + 1) i) - X l i)) ≤ √(tot (C.L l) fun i => (C.down l i 0) ((U (l + 1) - X (l + 1)) i)) + √(tot (C.L l) fun i => (C.down l i 0) (X (l + 1) i) - X l i)
      grw [c, b, h l hl hf] at t
      --> t : … ≤ ε (l + 1) + (ε l - ε (l + 1))
      rw [e1 l hl]; /-> ⊢ (tot (C.L l) fun i => (C.down l i 0) (U (l + 1) i)) ≤ tot (C.L k) (X k) ∧ √(tot (C.L l) ((fun i => (C.down l i 0) (U (l + 1) i)) - X l)) ≤ ε l -/ exact ⟨(c _).trans a, by simpa [Pi.add_def, Pi.sub_def] using t⟩
  replace H := H.mono hl
  --> H : C.Valid l
  have t := H.triangle (U l - X l) (X l); have s := H.triangle (-(U l - X l)) (U l)
  --> t : √(tot (C.L l) (U l - X l + X l)) ≤ √(tot (C.L l) (U l - X l)) + √(tot (C.L l) (X l))
  --> s : √(tot (C.L l) (-(U l - X l) + U l)) ≤ √(tot (C.L l) (-(U l - X l))) + √(tot (C.L l) (U l))
  grw [show ∀ u, tot (C.L l) (-u) = tot (C.L l) u by simp [tot], b] at s; grw [b] at t
  --> t : √(tot (C.L l) (U l - X l + X l)) ≤ ε l + √(tot (C.L l) (X l))
  --> s : √(tot (C.L l) (-(U l - X l) + U l)) ≤ ε l + √(tot (C.L l) (U l))
  simp only [neg_sub, sub_add_cancel, Real.sqrt_le_iff (x := tot _ (X l))] at s t
  --> s : 0 ≤ ε l + √(tot (C.L l) (U l)) ∧ tot (C.L l) (X l) ≤ (ε l + √(tot (C.L l) (U l))) ^ 2
  --> t : √(tot (C.L l) (U l)) ≤ ε l + √(tot (C.L l) (X l))
  have := (Real.sqrt_nonneg _).trans b
  --> this : 0 ≤ ε l
  grw [← a, abs_le]
  --> ⊢ -(2 * √(tot (C.L l) (U l)) * ε l + ε l ^ 2) ≤ … ∧ tot (C.L l) (X l) - tot (C.L l) (U l) ≤ 2 * √(tot (C.L l) (U l)) * ε l + ε l ^ 2
  constructor <;> nlinarith [Real.sq_sqrt (H.nonneg (U l)), Real.sq_sqrt (H.nonneg (X l)), Real.sqrt_nonneg (tot (C.L l) (U l)),
    sq_nonneg (√(tot (C.L l) (U l)) - √(tot (C.L l) (X l)))]

theorem Valid.tight {X : ℕ → ℕ → V} {ε r : ℕ → ℝ} (H : C.Valid k) (O : C.outer.Ok k) (W : Weak (C.outer.J k) A) (ha : C.outer.Hardy b k Λ α) (hΛ : 0 < Λ) (h0 : 0 < ω 0)
    (h1 : ∀ l < k, ω 0 ≤ ω (l + 1) ∧ 1 ≤ α l * ω (l + 1)) (hf : f ≤ k) (h2 : ∀ l < f, ω (l + 1) = ω l)
    (e : 0 ≤ ε k) (h3 : ∀ l < k, f ≤ l → √(tot (C.L l) fun i => C.down l i 0 (X (l + 1) i) - X l i) ≤ ε l - ε (l + 1))
    (h4 : ∀ i < 3, X k i = C.coef k Λ b i • v) (hr : ∀ p, r p = ∑ l ∈ range k, |ω (l + 1) - ω l| * ε l ^ p)
    (hw : (C.weighted k ω X + 1000 * r 1 ^ 2 / ω 0 + r 2) / 0.999 ≤ w) (hn : ∀ i < 3, |C.L k 0 i (X k 0) (X k i) - n i| ≤ η) (he : 3 * η + 7 * (w / ω 0) ≤ err)
    (h5 : Λ * w + err < n 0 + n 1 + n 2) (h6 : max (n 1) (n 2) < -err) :
    C.outer.Tight b k Λ ((n 0 + n 1 + n 2 + err) / (-n 1 - n 2 - err))
      ((|n 2 * (1 + C.outer.m k) - n 1 * (1 - C.outer.m k)| + err * (1 + |C.outer.m k|)) / (-n 1 - n 2 - err)) := by
  obtain ⟨U, e0, e1, e2⟩ := H.round hf e h3
  --> U : ℕ → ℕ → V;  e0 : U k = X k;  e1 : ∀ l < k, U l = fun i => (C.down l i 0) (U (l + 1) i)
  --> e2 : ∀ l ≤ k, f ≤ l → |tot (C.L l) (X l) - tot (C.L l) (U l)| ≤ 2 * √(tot (C.L k) (X k)) * ε l + ε l ^ 2
  obtain ⟨a, x, hx, t⟩ := H.wnorm h0.le (h1 · · |>.1) fun l h i _ => congrFun (e1 l h) i
  --> a : ω 0 * tot (C.L k) (U k) ≤ C.weighted k ω U;  x : ℝ;  hx : x ≤ C.weighted k ω U
  --> t : Tendsto (fun N => IS.wnorm N (fun l => ω (l + 1)) k (C.vec k (U k))) atTop (𝓝 x)
  have : C.weighted k ω U ≤ C.weighted k ω X + (2 * √(tot (C.L k) (U k)) * r 1 + r 2) := by
    simp only [weighted, e0, hr, mul_sum, sub_add, ← sum_add_distrib, ← sum_sub_distrib]
    --> ⊢ ω k * tot (C.L k) (X k) - ∑ l ∈ range k, (ω (l + 1) - ω l) * tot (C.L l) (U l) ≤ ω k * tot (C.L k) (X k) - ∑ x ∈ range k, ((ω (x + 1) - ω x) * tot (C.L x) (X x) - (2 * √(tot (C.L k) (X k)) * (|ω (x + 1) - ω x| * ε x ^ 1) + |ω (x + 1) - ω x| * ε x ^ 2))
    gcongr 2 with l hl
    --> l : ℕ;  hl : l ∈ range k
    --> ⊢ (ω (l + 1) - ω l) * tot (C.L l) (X l) - (2 * √(tot (C.L k) (X k)) * (|ω (l + 1) - ω l| * ε l ^ 1) + |ω (l + 1) - ω l| * ε l ^ 2) ≤ …
    rcases lt_or_ge l f with h | h; /-> h : l < f -/ simp [h2 l h]
    --> h : f ≤ l
    linarith [le_of_abs_le ((abs_mul (ω (l + 1) - ω l) _).trans_le (mul_le_mul_of_nonneg_left (e2 l (mem_range_le hl) h) (abs_nonneg _)))]
  replace hw : C.weighted k ω U ≤ w := by
    have s : 2 * √(tot (C.L k) (U k)) * r 1 ≤ ω 0 * √(tot (C.L k) (U k)) ^ 2 / 1000 + 1000 * r 1 ^ 2 / ω 0 := by
      field_simp; /-> ⊢ 2 * √(tot (C.L k) (U k)) * r 1 * ω 0 * 1000 ≤ √(tot (C.L k) (U k)) ^ 2 * ω 0 ^ 2 + r 1 ^ 2 * 1000 ^ 2 -/ linarith [sq_nonneg (ω 0 * √(tot (C.L k) (U k)) - 1000 * r 1)]
    rw [Real.sq_sqrt (H.nonneg _)] at s; norm_num at hw; /-> s : 2 * √(tot (C.L k) (U k)) * r 1 ≤ ω 0 * tot (C.L k) (U k) / 1000 + 1000 * r 1 ^ 2 / ω 0;  hw : (C.weighted k ω X + 1000 * r 1 ^ 2 / ω 0 + r 2) / (999 / 1000) ≤ w -/ linarith
  rw [← e0] at h4 hn; clear e1 e2 h3 this
  --> hn : ∀ i < 3, |((C.L k 0 i) (U k 0)) (U k i) - n i| ≤ η;  h4 : ∀ i < 3, U k i = C.coef k Λ b i • v
  let y i := C.exact k 0 i (U k 0) (U k i)
  have h7 : |y 0 - n 0| + |y 1 - n 1| + |y 2 - n 2| ≤ err := by
    have a1 := (single_le_sum (fun _ _ => by positivity) (by simp : 0 ∈ range 3)).trans (H.good (U k))
    --> a1 : ∑ j ∈ range 3, |(((C.L k - C.exact k) 0 j) (U k 0)) (U k j)| ≤ 7 * tot (C.L k - C.exact k) (U k)
    have a2 := ge_of_tendsto' (tendsto_vec (C := C) k (U k)) fun N => ip_nonneg ..
    --> a2 : 0 ≤ tot (C.exact k) (U k)
    have a3 i hi := (abs_sub_le (y i) _ _).trans (add_le_add (abs_sub_comm ..).le (hn i hi))
    --> a3 : ∀ i < 3, |y i - n i| ≤ |((C.L k 0 i) (U k 0)) (U k i) - y i| + η
    simp [tot_sub, sum_range_succ] at a1
    --> a1 : |((C.L k 0 0) (U k 0)) (U k 0) - ((C.exact k 0 0) (U k 0)) (U k 0)| + |((C.L k 0 1) (U k 0)) (U k 1) - ((C.exact k 0 1) (U k 0)) (U k 1)| + |((C.L k 0 2) (U k 0)) (U k 2) - ((C.exact k 0 2) (U k 0)) (U k 2)| ≤ 7 * (tot (C.L k) (U k) - tot (C.exact k) (U k))
    linarith [(le_div_iff₀' h0).2 (a.trans hw), a3 0 (by simp), a3 1 (by simp), a3 2 (by simp)]
  let ψ := C.phi 0 k v
  have ty i : Tendsto (ip · k ψ (C.phi i k (U k i))) atTop (𝓝 (y i / Λ)) :=
    ((C.tendsto_exact ..).div_const Λ).congr fun N => by simp [h4, coef, hΛ.ne', ψ]
  have t0 : Tendsto (ip · k ψ ψ) atTop (𝓝 (y 0 / Λ / Λ)) := by simpa [h4, coef, hΛ.ne'] using (ty 0).div_const Λ
  let φ u := -(exp u • C.phi 1 k (U k 1) + exp (-u) • C.phi 2 k (U k 2))
  have m u : Maps k (C.outer.T (b + u)) ψ (φ u) := by simpa [φ, h4] using C.maps_T O Λ b u v
  have t1 u := (((ty 1).const_mul (exp u)).add ((ty 2).const_mul (exp (-u)))).neg.congr (f₂ := (ip · k ψ (φ u))) (by simp [φ])
  --> t1 : ∀ (u : ℝ), Tendsto (fun x => ((ip x k) ψ) (φ u)) atTop (𝓝 (-(exp u * (y 1 / Λ) + exp (-u) * (y 2 / Λ))))
  have h8 u := (m u).le (Model.symm_T _) (Model.T_nonneg O _) (t1 u) (t0.const_mul _) (.of_forall (Model.T_le O W _ · ψ))
  --> h8 : ∀ (u : ℝ), -(exp u * (y 1 / Λ) + exp (-u) * (y 2 / Λ)) ≤ exp (C.outer.P k (b + u)) * (y 0 / Λ / Λ)
  obtain ⟨y1, y2, h6, h9⟩ : y 1 ≤ 0 ∧ y 2 ≤ 0 ∧ 0 < -n 1 - n 2 - err ∧ Λ * w < y 0 + y 1 + y 2 ∧ y 0 + y 1 + y 2 ≤ n 0 + n 1 + n 2 + err ∧ -n 1 - n 2 - err ≤ -y 1 - y 2 := by
    clear * - h5 h6 h7; grind
  rw [show C.vec k (U k) = Λ • ψ - φ 0 by simp [vec, sum_range_succ, φ, h4 0, coef, ψ]; abel] at t
  --> t : Tendsto (fun N => IS.wnorm N (fun l => ω (l + 1)) k (Λ • ψ - φ 0)) atTop (𝓝 x)
  have hP := Model.P_le O W hΛ <| .of_forall <| ha.le O (fun l hl => (h1 l hl).imp_left h0.trans_le) (add_zero b ▸ m 0) t0 (t1 0) t <| by
    --> ⊢ -(exp 0 * (y 1 / Λ) + exp (-0) * (y 2 / Λ)) + x < Λ * (y 0 / Λ / Λ)
    grw [hx, hw, neg_zero, Real.exp_zero]; field_simp; /-> ⊢ -(y 1 + y 2) + Λ * w < y 0 -/ linarith
  --> hP : C.outer.P k b ≤ log Λ
  have τ0 := h6.trans_le h9.2.2
  --> τ0 : 0 < -y 1 - y 2
  have h10 u : log Λ - (y 0 + y 1 + y 2) / (-y 1 - y 2) + (y 2 - y 1) / (-y 1 - y 2) * u ≤ C.outer.P k (b + u) := by
    have c := convexOn_exp.2 (Set.mem_univ u) (Set.mem_univ (-u)) (div_nonneg (neg_nonneg.2 y1) τ0.le)
      (div_nonneg (neg_nonneg.2 y2) τ0.le) (by field)
    --> c : exp ((-y 1 / (-y 1 - y 2)) • u + (-y 2 / (-y 1 - y 2)) • -u) ≤ (-y 1 / (-y 1 - y 2)) • exp u + (-y 2 / (-y 1 - y 2)) • exp (-u)
    simp only [smul_eq_mul] at c
    --> c : exp (-y 1 / (-y 1 - y 2) * u + -y 2 / (-y 1 - y 2) * -u) ≤ -y 1 / (-y 1 - y 2) * exp u + -y 2 / (-y 1 - y 2) * exp (-u)
    grw [sub_add_eq_add_sub, sub_le_iff_le_add, ← Real.exp_le_exp, Real.exp_add, Real.exp_add, Real.exp_log hΛ,
      ← Real.add_one_le_exp (_ / _), le_of_eq_of_le (a := exp ((y 2 - y 1) / (-y 1 - y 2) * u)) (congrArg _ (by ring)) c]
    --> ⊢ Λ * (-y 1 / (-y 1 - y 2) * exp u + -y 2 / (-y 1 - y 2) * exp (-u)) ≤ exp (C.outer.P k (b + u)) * ((y 0 + y 1 + y 2) / (-y 1 - y 2) + 1)
    specialize h8 u; field_simp at h8 ⊢; /-> h8 : -(Λ * (exp u * y 1 + exp (-u) * y 2)) ≤ exp (C.outer.P k (b + u)) * y 0  ⊢ Λ * (-(exp u * y 1) + -(exp (-u) * y 2)) ≤ exp (C.outer.P k (b + u)) * (y 0 + y 1 + y 2 + (-y 1 - y 2)) -/ linarith
  have h11 : 0 ≤ y 0 + y 1 + y 2 := by simpa using (le_div_iff₀ τ0).1 (by linarith [h10 0, add_zero b ▸ hP] : 0 ≤ (y 0 + y 1 + y 2) / (-y 1 - y 2))
  refine ⟨hP, (y 2 - y 1) / (-y 1 - y 2), ?_, fun u => by grw [← h10 u, ← h9.2.1, h9.2.2]⟩
  --> ⊢ |(y 2 - y 1) / (-y 1 - y 2) - C.outer.m k| ≤ … / (-n 1 - n 2 - err)
  grw [← h7, ← abs_nonneg (y 0 - n 0), h9.2.2, show (y 2 - y 1) / (-y 1 - y 2) - C.outer.m k = (n 2 * (1 + C.outer.m k) - n 1 * (1 - C.outer.m k) +
    ((y 2 - n 2) * (1 + C.outer.m k) - (y 1 - n 1) * (1 - C.outer.m k))) / (-y 1 - y 2) by field, abs_div, abs_of_pos τ0, abs_add_le]
  --> ⊢ (… + |(y 2 - n 2) * (1 + C.outer.m k) - (y 1 - n 1) * (1 - C.outer.m k)|) / (-y 1 - y 2) ≤ (|n 2 * (1 + C.outer.m k) - n 1 * (1 - C.outer.m k)| + (0 + |y 1 - n 1| + |y 2 - n 2|) * (1 + |C.outer.m k|)) / (-y 1 - y 2)
  gcongr
  --> ⊢ |(y 2 - n 2) * (1 + C.outer.m k) - (y 1 - n 1) * (1 - C.outer.m k)| ≤ (0 + |y 1 - n 1| + |y 2 - n 2|) * (1 + |C.outer.m k|)
  grw [abs_sub, abs_mul, abs_mul, abs_add_le, abs_sub 1, abs_one]; /-> ⊢ |y 2 - n 2| * (1 + |C.outer.m k|) + |y 1 - n 1| * (1 + |C.outer.m k|) ≤ … -/ linarith

end Chain
end IS
end
end

section -- A.Sweep




/-! The tables of a sweep are environments that err on the safe side. -/

open Finset
open IS (Form Good Chain)
noncomputable section
set_option exponentiation.threshold 1000
namespace Numerics

variable {T : Tab} {H H' : Mat} {s c u v b j k l n : ℕ} {p q : ℕ × ℕ} {L : ℕ → ℕ → Tab}

abbrev Bond := ℕ × ℕ → ℝ

def bil (n : ℕ) (H : Mat) : Form Bond := ∑ p ∈ states n, ∑ q ∈ states n, H p q • (LinearMap.mul ℝ ℝ).compl₁₂ (.proj p) (.proj q)

lemma bil_apply (x y : Bond) : bil n H x y = ∑ p ∈ states n, ∑ q ∈ states n, H p q * (x p * y q) := by simp [bil]

def half (b : ℕ) (T : Tab) : Form Bond := bil (nb b) fun p q => Hm b T p q * (2 ^ sc b p.1 * 2 ^ sc b q.1 / 2 ^ 253)

def tensor (s n : ℕ) : Bond →ₗ[ℝ] Bond :=
  .pi fun p => if p ∈ states (nr s) then ∑ q ∈ states (nc s), (Xm s n p q / 2 ^ sc (inb s) p.1) • .proj q else 0

def tables (L : ℕ → ℕ → Tab) (c j : ℕ) : ℕ → ℕ → Tab := wordG (L c) (run.M c (L c KS) (mo (j * QN))) j

def env (L : ℕ → ℕ → Tab) (j l v : ℕ) : Tab := tables L (v / 2) j l (v % 2)

def model (j : ℕ) : IS.Model := ⟨lam, gg, moved j⟩

def mps (L : ℕ → ℕ → Tab) (j : ℕ) : Chain Bond := ⟨⟨lam, gg, shift j⟩, moved j, fun k => dm (site j k), fun k => tensor (site j k), .proj (0, 0),
  fun l x y => half (bond j l) (env L j l (chan x y)) + (half (bond j l) (env L j l (chan y x))).flip⟩

lemma sandwich (x y : Bond) : ∑ n ∈ range (dm s), ∑ m ∈ range (dm s), (gs s (li v) * gs s (ri v)).mat n m *
    half (inb s) T (tensor s n x) (tensor s m y) = bil (nc s) (Fe s (Ze s v (Hm (inb s) T))) x y / 2 ^ zb s := by
  simp +contextual only [half, bil_apply, ← nr.eq_1, tensor, LinearMap.pi_apply, if_true, LinearMap.sum_apply, sum_mul_sum]
  simp only [Fe, Ze, Ye, mul_sum, sum_mul, sum_div, sum_comm (s := states (nc s)) (t := range _), sum_comm (s := states (nr s)) (t := range _),
    sum_comm (s := states (nc s)) (t := states (nr s))]
  refine sum_below fun n hn => sum_below fun m hm => ?_
  --> n : ℕ;  hn : n < dm s;  m : ℕ;  hm : m < dm s  ⊢ (long)
  congr! 4; simp [loc_eq hn hm]; field

lemma good_of_le {X : ℕ → ℕ → Mat} (e : Mat) (he : ∀ p q, e p q = e q p) (H : ∀ i < 3, ∀ j < 3, ∀ p ∈ states n, ∀ q ∈ states n,
    |X i j p q - if i = j ∧ p = q then 4 * ∑ r ∈ states n, e p r else 0| ≤ e p q) : Good fun i j => bil n (X i j) := fun v => by
  --> ⊢ ∑ i ∈ range 3, ∑ j ∈ range 3, |(((fun i j => bil n (X i j)) i j) (v i)) (v j)| ≤ 7 * IS.tot (fun i j => bil n (X i j)) v
  have e0 p hp q hq := (abs_nonneg _).trans (H 0 three_pos 0 three_pos p hp q hq)
  --> e0 : ∀ p ∈ states n, ∀ q ∈ states n, 0 ≤ e p q
  let N i := ∑ p ∈ states n, ∑ q ∈ states n, e p q * v i p ^ 2
  have N0 i : 0 ≤ N i := sum_nonneg fun p hp => sum_nonneg fun q hq => mul_nonneg (e0 p hp q hq) (sq_nonneg _)
  have h i (hi : i < 3) j (hj : j < 3) : |bil n (X i j) (v i) (v j) - if i = j then 4 * N i else 0| ≤ (N i + N j) / 2 := by
    refine le_of_eq_of_le (congrArg _ ?_) (le_of_le_of_eq ((abs_sum_le_sum_abs ..).trans <| sum_le_sum fun p hp => (abs_sum_le_sum_abs ..).trans <| sum_le_sum fun q hq =>
      (abs_mul _ (v i p * v j q)).trans_le <| mul_le_mul (d := (v i p ^ 2 + v j q ^ 2) / 2) (H i hi j hj p hp q hq)
      (by rw [abs_mul]; linarith [two_mul_le_add_sq |v i p| |v j q|, sq_abs (v i p), sq_abs (v j q)]) (abs_nonneg _) (e0 p hp q hq)) ?_)
    --> ⊢ (((bil n (X i j)) (v i)) (v j) - if i = j then 4 * N i else 0) = ∑ i_1 ∈ states n, ∑ i_2 ∈ states n, (X i j i_1 i_2 - if i = j ∧ i_1 = i_2 then 4 * ∑ r ∈ states n, e i_1 r else 0) * (v i i_1 * v j i_2)
    · split_ifs with h <;> simp +contextual [bil_apply, sub_mul, h, N, sum_mul, mul_sum, sq, mul_assoc, -mem_product]
    --> ⊢ ∑ i_1 ∈ states n, ∑ i_2 ∈ states n, e i_1 i_2 * ((v i i_1 ^ 2 + v j i_2 ^ 2) / 2) = (N i + N j) / 2
    simp only [← mul_div_assoc, ← sum_div, mul_add, sum_add_distrib]
    --> ⊢ (∑ x ∈ states n, ∑ x_1 ∈ states n, e x x_1 * v i x ^ 2 + ∑ x ∈ states n, ∑ x_1 ∈ states n, e x x_1 * v j x_1 ^ 2) / 2 = (N i + N j) / 2
    congr 2; rw [sum_comm]; /-> ⊢ ∑ y ∈ states n, ∑ x ∈ states n, e x y * v j y ^ 2 = N j -/ simp only [N, he]
  have a := le_below fun i hi => le_below fun j hj => sub_le_iff_le_add.1 ((abs_sub_abs_le_abs_sub ..).trans (h i hi j hj))
  --> a : ∑ i ∈ range 3, ∑ i_1 ∈ range 3, |((bil n (X i i_1)) (v i)) (v i_1)| ≤ ∑ i ∈ range 3, ∑ i_1 ∈ range 3, ((N i + N i_1) / 2 + |if i = i_1 then 4 * N i else 0|)
  have b := le_below fun i hi => le_below fun j hj => neg_le_of_abs_le (h i hi j hj)
  --> b : ∑ i ∈ range 3, ∑ i_1 ∈ range 3, -((N i + N i_1) / 2) ≤ ∑ i ∈ range 3, ∑ i_1 ∈ range 3, (((bil n (X i i_1)) (v i)) (v i_1) - if i = i_1 then 4 * N i else 0)
  simp [IS.tot, sum_range_succ, abs_of_nonneg (N0 _)] at a b ⊢; linarith

lemma chan_eq : ∀ x < 3, ∀ y < 3, chan x y < 8 ∧ chan x y ≠ 1 ∧ (chan x y / 2 % 2 = 0 ↔ x = y) ∧
    chan y x = 2 * (chan x y / 2) + if chan x y / 2 = 3 then 1 - chan x y % 2 else chan x y % 2 := by unfold chan; decide

lemma odd_trunk (h : s < KS) : odd s k l n = (l + n + k) % 2 := by unfold odd st; /-> ⊢ ((l + n + k) % if s < KS then 2 else 1) = (l + n + k) % 2 -/ rw [if_pos h]
lemma odd_tail (h : KS ≤ s) : odd s k l n = 0 := by unfold odd st; /-> ⊢ ((l + n + k) % if s < KS then 2 else 1) = 0 -/ rw [if_neg h.not_gt, Nat.mod_one]

lemma tables_trunk (h : l ≤ KS) : tables L c j l 0 = L c l := by unfold tables wordG mirror; /-> ⊢ (fun i => if l ≤ KS then if 0 = 1 ∧ fl (dR (tR l 0 + i / 32)) = 1 then 2 * 2305843146686201858 - L c l i else L c l i else run.M c (L c KS) (mo (j * QN)) (mb j (8 * (l - KS)) 0 + i)) = L c l -/ simp [h]

variable (F : Facts)
include F

lemma site_at (hj : j < NJ) (hk : k < NM) : site j k < NS ∧ inb (site j k) = bond j k ∧ ∀ i, (mps L j).op i k = gs (site j k) i := by
  obtain ⟨a, b, c, d⟩ := F.sites.2.2.2 j hj k hk
  --> a : site j k < NS;  b : inb (site j k) = bond j k;  c : mode (site j k) = k
  --> d : k < KS ∨ tailof (site j k) = j
  refine ⟨a, b, fun i => ?_⟩
  --> i : ℕ
  by_cases h : i = 0 <;> rcases d with d | d <;> simp [IS.Model.op, IS.Model.letter, mps, model, gs, amp, dec, shift, h, c, d, IS.Gauss.one_def]

lemma Fe_flip (h : s < KS) (hs : s < NS) (hc : c < 4) (e : ∀ p ∈ states (nr s), ∀ q ∈ states (nr s), H' p q = (-1) ^ (p.1 + q.1) * H p q)
    (hp : p ∈ states (nc s)) (hq : q ∈ states (nc s)) : Fe s (Ze s (2 * c + 1) H') p q = (-1) ^ (p.1 + q.1) * Fe s (Ze s (2 * c) H) p q := by
  simp only [Fe, Ze, Ye, mul_sum, sum_mul, sum_div]
  --> ⊢ ∑ x ∈ range (dm s), ∑ x_1 ∈ states (nr s), ∑ x_2 ∈ range (dm s), ∑ i ∈ states (nr s), loc s (2 * c + 1) x x_2 * (H' x_1 i * Xm s x_2 i q) / 2 ^ 391 * Xm s x x_1 p = ∑ x ∈ range (dm s), ∑ x_1 ∈ states (nr s), ∑ x_2 ∈ range (dm s), ∑ i ∈ states (nr s), (-1) ^ (p.1 + q.1) * (loc s (2 * c) x x_2 * (H x_1 i * Xm s x_2 i q) / 2 ^ 391 * Xm s x x_1 p)
  refine sum_below fun n hn => sum_congr rfl fun a ha => sum_below fun m hm => sum_congr rfl fun b hb => ?_
  --> n : ℕ;  hn : n < dm s;  a : ℕ × ℕ;  ha : a ∈ states (nr s);  m : ℕ;  hm : m < dm s;  b : ℕ × ℕ
  --> hb : b ∈ states (nr s)
  --> ⊢ loc s (2 * c + 1) n m * (H' a b * Xm s m b q) / 2 ^ 391 * Xm s n a p = (-1) ^ (p.1 + q.1) * (loc s (2 * c) n m * (H a b * Xm s m b q) / 2 ^ 391 * Xm s n a p)
  rcases X_odd F hs ha hp hn with x | x; rcases X_odd F hs hb hq hm with y | y
  --> x : odd s p.1 a.1 n = 0;  y : odd s q.1 b.1 m = 0
  · rw [odd_trunk h] at x y
    --> x : (a.1 + n + p.1) % 2 = 0;  y : (b.1 + m + q.1) % 2 = 0
    rw [e a ha b hb, loc_flip hn hm h hc, neg_one_pow_congr (m := p.1 + q.1) (n := n + m + (a.1 + b.1)) (by simp only [Nat.even_iff]; omega)]; /-> ⊢ (-1) ^ (n + m) * loc s (2 * c) n m * ((-1) ^ (a.1 + b.1) * H a b * Xm s m b q) / 2 ^ 391 * Xm s n a p = (-1) ^ (n + m + (a.1 + b.1)) * … -/ ring
  --> x : odd s p.1 a.1 n = 0;  y : Xm s m b q = 0
  exacts [by simp [y], by simp [x]]

variable (S : ∀ c < 4, Swept c (L c))
include S

lemma Hm_flip (h : l ≤ KS) (hl : l ≤ NS) (hc : c < 4) (p) (hp : p ∈ states (nb l)) (q) (hq : q ∈ states (nb l)) :
    Hm l (tables L c j l 1) p q = (-1) ^ (p.1 + q.1) * Hm l (L c l) p q := by
  obtain ⟨p1, p2⟩ := of_mem hp; obtain ⟨q1, q2⟩ := of_mem hq
  --> p1 : p.1 < nb l;  p2 : p.2 < 8;  q1 : q.1 < nb l;  q2 : q.2 < 8
  refine (sum_below fun r hr => ?_).trans (mul_sum ..).symm
  --> r : ℕ;  hr : r < lcount l p.1 q.1
  --> ⊢ zv (tables L c j l 1) (la l p.1 q.1 (l0 l p.1 q.1 + r)) p.2 q.2 * 2 ^ (26 * (l0 l p.1 q.1 + r)) = (-1) ^ (p.1 + q.1) * (zv (L c l) (la l p.1 q.1 (l0 l p.1 q.1 + r)) p.2 q.2 * 2 ^ (26 * (l0 l p.1 q.1 + r)))
  have f := F.halves l (by omega) _ p1 _ q1 r hr
  --> f : half_ok l (la l p.1 q.1 (l0 l p.1 q.1 + r)) ((p.1 + q.1) % 2) = 1
  open_ok f
  --> f : la l p.1 q.1 (l0 l p.1 q.1 + r) < nR l 0 ∧ (KS < l ∨ fl (dR (tR l 0 + la l p.1 q.1 (l0 l p.1 q.1 + r))) = (p.1 + q.1) % 2)
  generalize la .. = t at f ⊢
  --> t : ℕ;  f : t < nR l 0 ∧ (KS < l ∨ fl (dR (tR l 0 + t)) = (p.1 + q.1) % 2)
  --> ⊢ zv (tables L c j l 1) t p.2 q.2 * 2 ^ (26 * (l0 l p.1 q.1 + r)) = (-1) ^ (p.1 + q.1) * (zv (L c l) t p.2 q.2 * 2 ^ (26 * (l0 l p.1 q.1 + r)))
  obtain ⟨_, _⟩ := (S c hc).2.1 l h (32 * t + 4 * p.2 + q.2 / 2) (by omega)
  --> left✝ : L c l (32 * t + 4 * p.2 + q.2 / 2) % 68719476736 ≤ 67108868
  --> right✝ : L c l (32 * t + 4 * p.2 + q.2 / 2) / 68719476736 ≤ 67108868
  unfold zv tables wordG mirror
  rw [if_pos h, show (32 * t + 4 * p.2 + q.2 / 2) / 32 = t by omega, f.2.resolve_left h.not_gt, neg_one_pow_eq_pow_mod_two]
  --> ⊢ (↑(fld (if 1 = 1 ∧ (p.1 + q.1) % 2 = 1 then 2 * 2305843146686201858 - L c l (32 * t + 4 * p.2 + q.2 / 2) else L c l (32 * t + 4 * p.2 + q.2 / 2)) q.2) - 33554434) * 2 ^ (26 * (l0 l p.1 q.1 + r)) = (-1) ^ ((p.1 + q.1) % 2) * ((↑(fld (L c l (32 * t + 4 * p.2 + q.2 / 2)) q.2) - 33554434) * 2 ^ (26 * (l0 l p.1 q.1 + r)))
  rcases (p.1 + q.1).mod_two_eq_zero_or_one with e | e <;> rw [e]; /-> e : (p.1 + q.1) % 2 = 0  ⊢ (↑(fld (if 1 = 1 ∧ 0 = 1 then … else L c l (32 * t + 4 * p.2 + q.2 / 2)) q.2) - 33554434) * 2 ^ (26 * (l0 l p.1 q.1 + r)) = (-1) ^ 0 * … -/ simp
  --> e : (p.1 + q.1) % 2 = 1
  --> ⊢ (↑(fld (if 1 = 1 ∧ 1 = 1 then … else L c l (32 * t + 4 * p.2 + q.2 / 2)) q.2) - 33554434) * 2 ^ (26 * (l0 l p.1 q.1 + r)) = (-1) ^ 1 * …
  generalize L c l _ = w at *
  --> w : ℕ;  left✝ : w % 68719476736 ≤ 67108868;  right✝ : w / 68719476736 ≤ 67108868
  --> ⊢ (↑(fld (if 1 = 1 ∧ 1 = 1 then 2 * 2305843146686201858 - w else w) q.2) - 33554434) * 2 ^ (26 * (l0 l p.1 q.1 + r)) = (-1) ^ 1 * ((↑(fld w q.2) - 33554434) * 2 ^ (26 * (l0 l p.1 q.1 + r)))
  have : fld (2 * 2305843146686201858 - w) q.2 + fld w q.2 = 2 * 33554434 := by unfold fld; /-> ⊢ ((if q.2 % 2 = 0 then (2 * 2305843146686201858 - w) % 68719476736 else (2 * 2305843146686201858 - w) / 68719476736) + if q.2 % 2 = 0 then w % 68719476736 else w / 68719476736) = 2 * 33554434 -/ split <;> omega
  rw [if_pos (by simp), eq_sub_of_add_eq (mod_cast this : (fld (2 * 2305843146686201858 - w) q.2 + fld w q.2 : ℝ) = 2 * 33554434)]; /-> ⊢ (↑2 * ↑33554434 - ↑(fld w q.2) - 33554434) * 2 ^ (26 * (l0 l p.1 q.1 + r)) = … -/ ring

lemma skips (hc : c < 4) (h : s < KS) (hs : s < NS) : Skips s c (nr s) (Hm (inb s) (L c s)) := by
  rw [nr, inb_trunk h]
  --> ⊢ Skips s c (nb s) (Hm s (L c s))
  intro p hp q hq
  --> p : ℕ × ℕ;  hp : p ∈ states (nb s);  q : ℕ × ℕ;  hq : q ∈ states (nb s)
  --> ⊢ c < odd s q.1 p.1 0 → Hm s (L c s) p q = 0
  rcases s with _ | s
  --> h : 0 < KS;  hs : 0 < NS;  hp : p ∈ states (nb 0);  hq : q ∈ states (nb 0)
  --> ⊢ c < odd 0 q.1 p.1 0 → Hm 0 (L c 0) p q = 0
  · have := of_mem hp; have := of_mem hq; have := F.start.1; rw [odd_trunk h]; /-> this✝¹ : p.1 < nb 0 ∧ p.2 < 8;  this✝ : q.1 < nb 0 ∧ q.2 < 8;  this : nb 0 = 1  ⊢ c < (p.1 + 0 + q.1) % 2 → Hm 0 (L c 0) p q = 0 -/ omega
  --> h : s + 1 < KS;  hs : s + 1 < NS;  hp : p ∈ states (nb (s + 1));  hq : q ∈ states (nb (s + 1))
  --> ⊢ c < odd (s + 1) q.1 p.1 0 → Hm (s + 1) (L c (s + 1)) p q = 0
  obtain ⟨D, R⟩ := (S c hc).2.2.1 s (by omega)
  --> D : Tab;  R : Run s c 0 (L c s) D D (L c (s + 1))
  rw [odd_trunk h, ← odd_trunk (by omega : s < KS)]
  --> ⊢ c < odd s q.1 p.1 0 → Hm (s + 1) (L c (s + 1)) p q = 0
  rw [← nc] at hp hq
  --> hp : p ∈ states (nc s);  hq : q ∈ states (nc s)
  exact R.skips F (by omega) p hp q hq

variable (G : TailRec) (hj : j < NJ)
include G hj

lemma sound (hl : l < NM) (hc : c < 4) (hu : u < min (c + 1) 2) : let G u := Fe (site j l) (Ze (site j l) (2 * c + u) (Hm (bond j l) (tables L c j l u)))
    Sound (site j l) c (G u) (G (if c = 3 then 1 - u else u)) (Hm (site j l + 1) (tables L c j (l + 1) u)) := by
  obtain ⟨hs, e, -⟩ := site_at (L := L) F hj hl
  --> hs : site j l < NS;  e : inb (site j l) = bond j l
  rcases le_or_gt KS l with h | h
  --> h : KS ≤ l
  · have o : KS ≤ site j l := by unfold site; /-> ⊢ KS ≤ if l < KS then l else l + j * NT -/ split <;> omega
    obtain ⟨k, rfl⟩ := exists_add_of_le h
    --> k : ℕ;  hl : KS + k < NM;  hs : site j (KS + k) < NS;  e : inb (site j (KS + k)) = bond j (KS + k)
    --> h : KS ≤ KS + k;  o : KS ≤ site j (KS + k)
    --> ⊢ let G := fun u => Fe (site j (KS + k)) (Ze (site j (KS + k)) (2 * c + u) (Hm (bond j (KS + k)) (tables L c j (KS + k) u))); Sound (site j (KS + k)) c (G u) (G (if c = 3 then 1 - u else u)) (Hm (site j (KS + k) + 1) (tables L c j (KS + k + 1) u))
    have hk : k < NT := by unfold NM at hl; /-> hl : KS + k < KS + NT -/ omega
    have hv : (if c = 3 then 1 - u else u) < min (c + 1) 2 := by split <;> omega
    have := ((S c hc).tail F G hj hu hk).sound F hs ((S c hc).tail F G hj hv hk) (by simp [Skips, odd_tail o]) (by simp [Skips, odd_tail o]) hc hu hv
    simpa only [odd_tail o, zero_ne_one, and_false, if_false, one_mul, e, tables] using this
  --> h : l < KS
  rw [site, if_pos h] at hs ⊢
  --> hs : l < NS
  --> ⊢ let G := fun u => Fe l (Ze l (2 * c + u) (Hm (bond j l) (tables L c j l u))); Sound l c (G u) (G (if c = 3 then 1 - u else u)) (Hm (l + 1) (tables L c j (l + 1) u))
  obtain ⟨D, R⟩ := (S c hc).2.2.1 l h
  --> D : Tab;  R : Run l c 0 (L c l) D D (L c (l + 1))
  intro G p hp q hq
  --> G : ℕ → Mat;  p : ℕ × ℕ;  hp : p ∈ states (nc l);  q : ℕ × ℕ;  hq : q ∈ states (nc l)
  --> ⊢ |Hm (l + 1) (tables L c j (l + 1) u) p q * (2 ^ vexp l p.1 q.1 / 2 ^ 253) - share p.1 q.1 * (G u p q + G (if c = 3 then 1 - u else u) q p + pads l c p q)| ≤ (share p.1 q.1 * (↑(eF (pair l p.1 q.1)) + ↑(eF (pair l q.1 p.1))) + (↑(eH l p.1 q.1) - ↑(eF (pair l p.1 q.1)))) * 2 ^ unit l 1 0 0
  have E := skips F S hc h hs
  --> E : Skips l c (nr l) (Hm (inb l) (L c l))
  refine le_of_eq_of_le ?_ (R.sound F hs R E E hc (by simp) (by simp) p hp q hq)
  --> ⊢ … = |Hm (l + 1) (L c (l + 1)) p q * (2 ^ vexp l p.1 q.1 / 2 ^ 253) - share p.1 q.1 * (Fe l (Ze l (2 * c + 0) (Hm (inb l) (L c l))) p q + (fun q p => (if c = 3 ∧ odd l q.1 p.1 0 = 1 then -1 else 1) * Fe l (Ze l (2 * c + 0) (Hm (inb l) (L c l))) q p) q p + pads l c p q)|
  have f p q := @Fe_flip (Hm l (L c l)) (Hm l (tables L c j l 1)) l c p q F h hs hc (by rw [nr, inb_trunk h]; /-> hp : p✝ ∈ states (nc l);  hq : q✝ ∈ states (nc l)  ⊢ ∀ p ∈ states (nb l), ∀ q ∈ states (nb l), Hm l (tables L c j l 1) p q = (-1) ^ (p.1 + q.1) * Hm l (L c l) p q -/ exact Hm_flip F S h.le hs.le hc)
  --> f : ∀ (p q : ℕ × ℕ), p ∈ states (nc l) → q ∈ states (nc l) → Fe l (Ze l (2 * c + 1) (Hm l (tables L c j l 1))) p q = (-1) ^ (p.1 + q.1) * Fe l (Ze l (2 * c) (Hm l (L c l))) p q
  have g := Hm_flip (j := j) (l := l + 1) F S h hs hc p (by rwa [← nc]) q (by rwa [← nc])
  --> g : Hm (l + 1) (tables L c j (l + 1) 1) p q = (-1) ^ (p.1 + q.1) * Hm (l + 1) (L c (l + 1)) p q
  have d (h : (p.1 + q.1) % 2 = 1) : pads l c p q = 0 := by simp [pads]; rintro rfl; /-> hq : p ∈ states (nc l);  g : Hm (l + 1) (tables L c j (l + 1) 1) p p = (-1) ^ (p.1 + p.1) * Hm (l + 1) (L c (l + 1)) p p;  h : (p.1 + p.1) % 2 = 1  ⊢ c % 2 = 0 → margin l p.1 = 0 -/ omega
  obtain rfl | rfl : u = 0 ∨ u = 1 := by omega
  --> ⊢ |Hm (l + 1) (tables L c j (l + 1) 0) p q * (2 ^ vexp l p.1 q.1 / 2 ^ 253) - share p.1 q.1 * (G 0 p q + G (if c = 3 then 1 - 0 else 0) q p + pads l c p q)| = …
  all_goals
    simp only [apply_ite G, ite_apply]
    simp only [G, bond_trunk h.le, inb_trunk h, tables_trunk h.le, tables_trunk (l := l + 1) h, odd_trunk h, Nat.sub_zero, Nat.sub_self,
      f _ _ hp hq, f _ _ hq hp, g, add_comm q.1, neg_one_pow_eq_pow_mod_two (p.1 + q.1), add_zero]
    by_cases k : c = 3 <;> rcases (p.1 + q.1).mod_two_eq_zero_or_one with e | e <;> simp only [e, d] <;> simp [k, abs_eq_abs] <;> right <;> ring

theorem valid : (mps L j).Valid NM := by
  constructor
  --> ⊢ Good ((mps L j).L 0 - (mps L j).exact 0)
  · have e x (hx : x < 3) y (hy : y < 3) v w : half (bond j 0) (env L j 0 (chan x y)) v w = v (0, 0) * w (0, 0) / 2 := by
      have hc : chan x y / 2 < 4 := by have := chan_eq x hx y hy; /-> this : chan x y < 8 ∧ chan x y ≠ 1 ∧ (chan x y / 2 % 2 = 0 ↔ x = y) ∧ chan y x = 2 * (chan x y / 2) + if chan x y / 2 = 3 then 1 - chan x y % 2 else chan x y % 2 -/ omega
      have e a (_ : a < 8) b (_ : b < 8) : Hm 0 (env L j 0 (chan x y)) (0, a) (0, b) = if a = 0 ∧ b = 0 then 2 ^ 252 else 0 := by
        trans Hm 0 start (0, a) (0, b)
        --> ⊢ Hm 0 (env L j 0 (chan x y)) (0, a) (0, b) = Hm 0 start (0, a) (0, b)
        · rw [← (S _ hc).1]
          --> ⊢ Hm 0 (env L j 0 (chan x y)) (0, a) (0, b) = Hm 0 (L (chan x y / 2) 0) (0, a) (0, b)
          rcases (chan x y).mod_two_eq_zero_or_one with e | e <;> simp [env, tables_trunk, Hm_flip F S, F.start, *]
        --> ⊢ Hm 0 start (0, a) (0, b) = if a = 0 ∧ b = 0 then 2 ^ 252 else 0
        simp [Hm, long, lcount, F.start, zv, start, fld]; /-> ⊢ ((if b % 2 = 0 then ↑((if a = 0 ∧ b ≤ 1 then 2305843146686464002 else 2305843146686201858) % 68719476736) else ↑((if a = 0 ∧ b ≤ 1 then 2305843146686464002 else 2305843146686201858) / 68719476736)) - 33554434) * 2 ^ 234 = … -/ split_ifs <;> first | omega | norm_num
      simp [half, bil_apply, bond, F.start, sum_product, sum_range_succ, e]; /-> ⊢ 2 ^ 252 * (2 ^ 253)⁻¹ * (v (0, 0) * w (0, 0)) = v (0, 0) * w (0, 0) / 2 -/ ring
    simp [Good, IS.tot, sum_range_succ, mps, Chain.exact, e, mul_comm]
  --> ⊢ ∀ l < NM, Good ((mps L j).L (l + 1) - (mps L j).transfer l ((mps L j).L l))
  intro l hl
  --> l : ℕ;  hl : l < NM
  obtain ⟨hs, e, o⟩ := site_at (L := L) F hj hl
  --> hs : site j l < NS;  e : inb (site j l) = bond j l;  o : ∀ (i : ℕ), (mps L j).op i l = gs (site j l) i
  have R x (hx : x < 3) y (hy : y < 3) := sound (c := chan x y / 2) (u := chan x y % 2) F S G hj hl (by have := chan_eq x hx y hy; omega) (by have := chan_eq x hx y hy; /-> x : ℕ;  hx : x < 3;  y : ℕ;  hy : y < 3;  this : chan x y < 8 ∧ chan x y ≠ 1 ∧ (chan x y / 2 % 2 = 0 ↔ x = y) ∧ chan y x = 2 * (chan x y / 2) + if chan x y / 2 = 3 then 1 - chan x y % 2 else chan x y % 2  ⊢ chan x y % 2 < min (chan x y / 2 + 1) 2 -/ omega)
  --> R : ∀ x < 3, ∀ y < 3, have G := fun u => Fe (site j l) (Ze (site j l) (2 * (chan x y / 2) + u) (Hm (bond j l) (tables L (chan x y / 2) j l u))); Sound (site j l) (chan x y / 2) (G (chan x y % 2)) (G (if chan x y / 2 = 3 then 1 - chan x y % 2 else chan x y % 2)) (Hm (site j l + 1) (tables L (chan x y / 2) j (l + 1) (chan x y % 2)))
  have t x (hx : x < 3) y (hy : y < 3) : (mps L j).op x l * (mps L j).op y l = gs (site j l) (li (chan x y)) * gs (site j l) (ri (chan x y)) := by
    simp only [← o]; /-> ⊢ (mps L j).op x l * (mps L j).op y l = (mps L j).op (li (chan x y)) l * (mps L j).op (ri (chan x y)) l -/ interval_cases x <;> interval_cases y <;> simp [chan, li, ri, show (mps L j).op 0 l = 1 from rfl]
  have t' x y n m : ((mps L j).op x l * (mps L j).op y l).mat n m = ((mps L j).op y l * (mps L j).op x l).mat m n := by
    simp only [o, IS.Gauss.mat, IS.Gauss.mul_def, gs]; rw [IS.nor_comm]; ring_nf
  let E x y p q := Hm (site j l + 1) (env L j (l + 1) (chan x y)) p q * (2 ^ vexp (site j l) p.1 q.1 / 2 ^ 253) -
    Fe (site j l) (Ze (site j l) (chan x y) (Hm (bond j l) (env L j l (chan x y)))) p q
  refine fun v => ?_
  --> v : ℕ → Bond
  --> ⊢ ∑ i ∈ range 3, ∑ j_1 ∈ range 3, |((… i j_1) (v i)) (v j_1)| ≤ 7 * IS.tot ((mps L j).L (l + 1) - (mps L j).transfer l ((mps L j).L l)) v
  have key x (hx : x < 3) y (hy : y < 3) : ((mps L j).L (l + 1) - (mps L j).transfer l ((mps L j).L l)) x y (v x) (v y) =
      bil (nc (site j l)) (fun p q => (E x y p q + E y x q p) / 2 ^ zb (site j l)) (v x) (v y) := by
    have a x hx y hy := t x hx y hy ▸ e ▸ sandwich (s := site j l) (T := env L j l (chan x y)) (v := chan x y) (v x) (v y)
    --> a : ∀ x < 3, ∀ y < 3, ∑ n ∈ range (dm (site j l)), ∑ m ∈ range (dm (site j l)), ((mps L j).op x l * (mps L j).op y l).mat n m * ((half (bond j l) (env L j l (chan x y))) ((tensor (site j l) n) (v x))) ((tensor (site j l) m) (v y)) = ((bil (nc (site j l)) (Fe (site j l) (Ze (site j l) (chan x y) (Hm (bond j l) (env L j l (chan x y)))))) (v x)) (v y) / 2 ^ zb (site j l)
    have b := a y hy x hx; rw [sum_comm] at b; simp only [t' y x] at b
    --> b : ∑ x_1 ∈ range (dm (site j l)), ∑ x_2 ∈ range (dm (site j l)), ((mps L j).op x l * (mps L j).op y l).mat x_1 x_2 * ((half (bond j l) (env L j l (chan y x))) ((tensor (site j l) x_2) (v y))) ((tensor (site j l) x_1) (v x)) = ((bil (nc (site j l)) (Fe (site j l) (Ze (site j l) (chan y x) (Hm (bond j l) (env L j l (chan y x)))))) (v y)) (v x) / 2 ^ zb (site j l)
    simp only [Pi.sub_apply, Chain.transfer]; generalize (mps L j).op = op at a b ⊢
    --> op : ℕ → ℕ → IS.Gauss
    --> a : ∀ x < 3, ∀ y < 3, ∑ n ∈ range (dm (site j l)), ∑ m ∈ range (dm (site j l)), (op x l * op y l).mat n m * … = …
    --> b : ∑ x_1 ∈ range (dm (site j l)), ∑ x_2 ∈ range (dm (site j l)), (op x l * op y l).mat x_1 x_2 * … = …
    --> ⊢ (((mps L j).L (l + 1) x y - ∑ n ∈ range ((mps L j).d l), ∑ m ∈ range ((mps L j).d l), (op x l * op y l).mat n m • LinearMap.compl₁₂ ((mps L j).L l x y) ((mps L j).A l n) ((mps L j).A l m)) (v x)) (v y) = …
    simp [mps, sum_add_distrib, mul_add, a x hx y hy, b, bond_succ]
    --> ⊢ ((half (site j l + 1) (env L j (l + 1) (chan x y))) (v x)) (v y) + ((half (site j l + 1) (env L j (l + 1) (chan y x))) (v y)) (v x) - (((bil (nc (site j l)) (Fe (site j l) (Ze (site j l) (chan x y) (Hm (bond j l) (env L j l (chan x y)))))) (v x)) (v y) / 2 ^ zb (site j l) + ((bil (nc (site j l)) (Fe (site j l) (Ze (site j l) (chan y x) (Hm (bond j l) (env L j l (chan y x)))))) (v y)) (v x) / 2 ^ zb (site j l)) = …
    have sw n H : bil n H (v y) (v x) = ∑ p ∈ states n, ∑ q ∈ states n, H q p * (v y q * v x p) := by rw [bil_apply, sum_comm]
    simp only [half, sw]
    simp only [bil_apply, ← nc.eq_1, sum_div, ← sum_add_distrib, ← sum_sub_distrib]
    congr! 2; unfold E vexp; /-> x✝¹ : ℕ × ℕ;  a✝¹ : x✝¹ ∈ states (nc (site j l));  x✝ : ℕ × ℕ;  a✝ : x✝ ∈ states (nc (site j l))  ⊢ (long) -/ field
  have := good_of_le (n := nc (site j l)) (X := fun x y p q => (E x y p q + E y x q p) / 2 ^ zb (site j l))
    (fun p q => (eH (site j l) p.1 q.1 + eH (site j l) q.1 p.1) * 2 ^ unit (site j l) 1 0 0 / 2 ^ zb (site j l)) (by intros; ring) (fun x hx y hy p hp q hq => ?_) v
  --> this : ∑ i ∈ range 3, ∑ j_1 ∈ range 3, |(((fun i j_2 => bil (nc (site j l)) fun p q => (E i j_2 p q + E j_2 i q p) / 2 ^ zb (site j l)) i j_1) (v i)) (v j_1)| ≤ 7 * IS.tot (fun i j_1 => bil (nc (site j l)) fun p q => (E i j_1 p q + E j_1 i q p) / 2 ^ zb (site j l)) v
  · simpa (disch := omega) only [IS.tot, sum_range_succ, sum_range_zero, key] using this
  --> x : ℕ;  hx : x < 3;  y : ℕ;  hy : y < 3;  p : ℕ × ℕ;  hp : p ∈ states (nc (site j l));  q : ℕ × ℕ
  --> hq : q ∈ states (nc (site j l))
  --> ⊢ |(E x y p q + E y x q p) / 2 ^ zb (site j l) - if x = y ∧ p = q then 4 * ∑ r ∈ states (nc (site j l)), (↑(eH (site j l) p.1 r.1) + ↑(eH (site j l) r.1 p.1)) * 2 ^ unit (site j l) 1 0 0 / 2 ^ zb (site j l) else 0| ≤ (↑(eH (site j l) p.1 q.1) + ↑(eH (site j l) q.1 p.1)) * 2 ^ unit (site j l) 1 0 0 / 2 ^ zb (site j l)
  have m x (hx : x < 3) y (hy : y < 3) : env L j l (chan y x) = tables L (chan x y / 2) j l (if chan x y / 2 = 3 then 1 - chan x y % 2 else chan x y % 2) := by
    rw [env, (chan_eq x hx y hy).2.2.2]; /-> ⊢ tables L ((2 * (chan x y / 2) + if chan x y / 2 = 3 then 1 - chan x y % 2 else chan x y % 2) / 2) j l ((2 * (chan x y / 2) + if chan x y / 2 = 3 then 1 - chan x y % 2 else chan x y % 2) % 2) = … -/ congr 1 <;> split <;> omega
  have a := R x hx y hy p hp q hq; have b := R y hy x hx q hq p hp
  simp only [← m x hx y hy, ← m y hy x hx, ← (chan_eq x hx y hy).2.2.2, ← (chan_eq y hy x hx).2.2.2, Nat.div_add_mod, ← env.eq_1, pads,
    (chan_eq x hx y hy).2.2.1, (chan_eq y hy x hx).2.2.1, eq_comm (a := y), eq_comm (a := q), and_comm (a := p = q),
    show share q.1 p.1 = 1 - share p.1 q.1 by unfold share; split_ifs <;> first | omega | norm_num] at a b
  rw [le_div_iff₀ (by simp), ← abs_of_pos (by simp : (0 : ℝ) < 2 ^ zb (site j l)), ← abs_mul]
  --> ⊢ |((E x y p q + E y x q p) / |2 ^ zb (site j l)| - if x = y ∧ p = q then 4 * ∑ r ∈ states (nc (site j l)), … / |2 ^ zb (site j l)| else 0) * 2 ^ zb (site j l)| ≤ …
  refine le_of_eq_of_le (congrArg _ ?_) ((abs_add_le ..).trans ((add_le_add a b).trans_eq (by ring)))
  unfold E margin; by_cases h : x = y ∧ p = q <;> simp [h, (of_mem hq).1, sum_product, ← sum_div, ← sum_mul, ← mul_sum, -smul_add] <;> field

end Numerics
end
end

section -- A.Vectors


/-! The inner products that carry a bond vector down one level, and the size of its rounding error. -/

open Finset
noncomputable section
set_option exponentiation.threshold 1000
namespace Numerics

variable {T : Tab} {s c u j l n t x y z p A B al a : ℕ} {L : ℕ → ℕ → Tab}

lemma dirU_ok (_ : n < 256 ∧ x + 32 * n < CH + 32 ∧ p < 2 ^ 31) (ht : t = 1 ∨ t = 2) (f g : ℕ → Tab)
    (H : ∀ k < n, z + 32 * t * k + 3 < p ∧ ∀ e < 8, f k e ≤ 67108868 ∧ g k e ≤ 67108868 ∧
      fld (T (z + 32 * t * k + e / 2)) e = f k e ∧ fld (XT (x + 32 * k + e / 2)) e = g k e) :
    (dirU T p (z + 3) x (n + 256 * t) : ℝ) = ∑ k ∈ range n, (2 ^ 55 + ∑ e ∈ range 8, (g k e - 33554434 : ℝ) * (f k e - 33554434)) := by
  have := CH.eq_1
  --> this : CH = 56253536
  warm dirU
  simp only [show (n + 256 * t) % 256 = n ∧ (n + 256 * t) / 256 % 4 = t ∧ (n + 256 * t) / 1024 = 0 by omega, zero_add, Nat.cast_sum]
  rw [sum_chunks _ n, sum_chunks _ ((n + 6) / 7)]
  refine sum_below fun q _ => sum_below fun r _ => ?_
  --> q : ℕ;  x✝¹ : q < ((n + 6) / 7 + 6) / 7;  r : ℕ;  x✝ : r < min ((n + 6) / 7 - 7 * q) 7  ⊢ (long)
  have ho : 7 * q + r < (n + 6) / 7 := by omega
  generalize 7 * q + r = o at ho ⊢
  --> o : ℕ;  ho : o < (n + 6) / 7  ⊢ (long)
  refine sum_congr (congrArg _ (by omega)) fun k hk => ?_
  --> k : ℕ;  hk : k ∈ range (min (n - 7 * o) 7)  ⊢ (long)
  rw [mem_range, lt_min_iff] at hk
  --> hk : k < n - 7 * o ∧ k < 7  ⊢ (long)
  obtain ⟨_, H⟩ := H (7 * o + k) (by omega)
  --> left✝ : z + 32 * t * (7 * o + k) + 3 < p
  --> H : ∀ e < 8, f (7 * o + k) e ≤ 67108868 ∧ g (7 * o + k) e ≤ 67108868 ∧ fld (T (z + 32 * t * (7 * o + k) + e / 2)) e = f (7 * o + k) e ∧ fld (XT (x + 32 * (7 * o + k) + e / 2)) e = g (7 * o + k) e
  --> ⊢ (long)
  rw [show (((z + 3) % _ + _) % _ + _ : ℕ) = z + 32 * t * (7 * o + k) + 3 by
    rcases ht with rfl | rfl <;> simp (disch := omega) only [Nat.mod_eq_of_lt] <;> ring]
  generalize z + 32 * t * (7 * o + k) = z at *
  --> H✝ : ∀ k < n, z✝ + 32 * t * k + 3 < p ∧ ∀ e < 8, f k e ≤ 67108868 ∧ g k e ≤ 67108868 ∧ fld (T (z✝ + 32 * t * k + e / 2)) e = f k e ∧ fld (XT (x + 32 * k + e / 2)) e = g k e
  --> left✝ : z + 3 < p
  --> H : ∀ e < 8, f (7 * o + k) e ≤ 67108868 ∧ g (7 * o + k) e ≤ 67108868 ∧ fld (T (z + e / 2)) e = f (7 * o + k) e ∧ …
  --> ⊢ (long)
  have e : (if z + 3 > 3 then z + 3 else 3) = z + 3 := by split <;> omega
  have a w (h : w < 4) : T (z + w) % 4294967296 = f (7 * o + k) (2 * w) ∧ T (z + w) / 68719476736 = f (7 * o + k) (2 * w + 1) ∧
      XT (x + o * 224 + k * 32 + w) % 4294967296 = g (7 * o + k) (2 * w) ∧ XT (x + o * 224 + k * 32 + w) / 68719476736 = g (7 * o + k) (2 * w + 1) := by
    have a := H (2 * w) (by omega); have b := H (2 * w + 1) (by omega)
    --> a : f (7 * o + k) (2 * w) ≤ 67108868 ∧ g (7 * o + k) (2 * w) ≤ 67108868 ∧ fld (T (z + 2 * w / 2)) (2 * w) = f (7 * o + k) (2 * w) ∧ fld (XT (x + 32 * (7 * o + k) + 2 * w / 2)) (2 * w) = g (7 * o + k) (2 * w)
    --> b : f (7 * o + k) (2 * w + 1) ≤ 67108868 ∧ g (7 * o + k) (2 * w + 1) ≤ 67108868 ∧ fld (T (z + (2 * w + 1) / 2)) (2 * w + 1) = f (7 * o + k) (2 * w + 1) ∧ fld (XT (x + 32 * (7 * o + k) + (2 * w + 1) / 2)) (2 * w + 1) = g (7 * o + k) (2 * w + 1)
    simp [fld, Nat.mul_add_div, show x + 32 * (7 * o + k) = x + o * 224 + k * 32 by ring] at a b; clear * - a b; /-> a : f (7 * o + k) (2 * w) ≤ 67108868 ∧ g (7 * o + k) (2 * w) ≤ 67108868 ∧ T (z + w) % 68719476736 = f (7 * o + k) (2 * w) ∧ XT (x + o * 224 + k * 32 + w) % 68719476736 = g (7 * o + k) (2 * w);  b : … ∧ … ∧ T (z + w) / 68719476736 = f (7 * o + k) (2 * w + 1) ∧ XT (x + o * 224 + k * 32 + w) / 68719476736 = g (7 * o + k) (2 * w + 1) -/ omega
  simp (disch := omega) only [Nat.mod_eq_of_lt, if_pos, e, Nat.add_sub_assoc, a]
  have b := le_below (n := 8) (f := fun _ => -2 ^ 51) (g := fun e => (g (7 * o + k) e - 33554434 : ℝ) * (f (7 * o + k) e - 33554434)) fun e h => by
    --> e : ℕ;  h : e < 8  ⊢ -2 ^ 51 ≤ (↑(g (7 * o + k) e) - 33554434) * (↑(f (7 * o + k) e) - 33554434)
    obtain ⟨a, b, -⟩ := H e h
    --> a : f (7 * o + k) e ≤ 67108868;  b : g (7 * o + k) e ≤ 67108868
    rify at a b; /-> a : ↑(f (7 * o + k) e) ≤ 67108868;  b : ↑(g (7 * o + k) e) ≤ 67108868 -/ nlinarith only [a, b, (f (7 * o + k) e).cast_nonneg (α := ℝ), (g (7 * o + k) e).cast_nonneg (α := ℝ)]
  --> b : ∑ i ∈ range 8, -2 ^ 51 ≤ ∑ i ∈ range 8, (↑(g (7 * o + k) i) - 33554434) * (↑(f (7 * o + k) i) - 33554434)
  --> ⊢ (long)
  simp only [sum_range_succ, sum_range_zero] at b ⊢
  rw [Nat.cast_sub (by rify; linarith only [b])]; push_cast; ring

lemma U_eq (h : wU_ok (dU (p / 8) 0) (st s) A n y = 1) : U p = 1152921504606846976 + ∑ j ∈ range 4, (if ucount y n j = 0 then 0 else
    dirU U p (8 * A + 4 * (y % 16 + j - 3) + 3) (32 * ho (y / 16 * 4 + j) + 4 * (p % 8)) (ucount y n j + 256 * st s)) - 36028797018963968 * utot y := by
  open_ok h
  --> h : uT (dU (p / 8) 0) = st s ∧ uA (dU (p / 8) 0) = A ∧ uN (dU (p / 8) 0) = n ∧ uG (dU (p / 8) 0) = y
  have := st_cases s
  --> this : st s = 1 ∨ st s = 2
  obtain ⟨e, rfl, rfl, rfl⟩ := h
  --> e : uT (dU (p / 8) 0) = st s
  --> ⊢ U p = (1152921504606846976 + ∑ j ∈ range 4, if ucount (uG (dU (p / 8) 0)) (uN (dU (p / 8) 0)) j = 0 then 0 else dirU U p (8 * uA (dU (p / 8) 0) + 4 * (uG (dU (p / 8) 0) % 16 + j - 3) + 3) (32 * ho (uG (dU (p / 8) 0) / 16 * 4 + j) + 4 * (p % 8)) (ucount (uG (dU (p / 8) 0)) (uN (dU (p / 8) 0)) j + 256 * st s)) - 36028797018963968 * utot (uG (dU (p / 8) 0))
  rw [← e] at this ⊢; rw [U.eq_1 p]; /-> this : uT (dU (p / 8) 0) = 1 ∨ uT (dU (p / 8) 0) = 2  ⊢ (long) -/ exact if_pos this

lemma div_mod_8 (x : ℕ) (_ : y < 8) : (8 * x + y) / 8 = x ∧ (8 * x + y) % 8 = y := by omega

variable (F : Facts)
include F

lemma urow_eq (ok : down_ok s A B = 1) (hs : s < NS) (hl : al < nr s) (ha : a < 8) (hn : n < dm s) :
    urow s B (row s al n) a * 2 ^ 78 = ∑ q ∈ states (nc s), Xm s n (al, a) q * uval A q.1 q.2 := by
  simp only [down_ok, limb_ok, udot_ok, ok_iff] at ok
  obtain ⟨_, w, ok⟩ := ok
  --> left✝ : A + 4 * nc s ≤ B
  --> w : ∀ x < 64 * nc s, ufld A (x / 64) (x / 8 % 8) (x % 8) ≤ 2 * 33554434 ∧ (x / 8 % 8 < wn (s + 1) 0 ∨ ufld A (x / 64) (x / 8 % 8) (x % 8) = 33554434)
  --> ok : ∀ al < nr s, ∀ x < 11 * dm s, utot (16 * row s al (x / 11) + x % 11) = 0 ∨ B + upto s (16 * row s al (x / 11) + x % 11) < 33554432 ∧ wU_ok (dU (B + upto s (16 * row s al (x / 11) + x % 11)) 0) (st s) (A + 4 * odd s 0 al (x / 11)) (wn (s + 1) 0) (16 * row s al (x / 11) + x % 11) = 1 ∧ ∀ a < 8, 0 < U (8 * (B + upto s (16 * row s al (x / 11) + x % 11)) + a)
  replace w be (_ : be < nc s) d (_ : d < 8) e (he : e < 8) : ufld A be d e ≤ 67108868 ∧ (d < wn (s + 1) 0 ∨ ufld A be d e = 33554434) := by
    simpa (disch := omega) only [div_mod_8, show (8 * (8 * be + d) + e) / 64 = be by omega] using w (8 * (8 * be + d) + e) (by omega)
  have f := F.handles s hs al hl n hn
  --> f : ∀ j < 4, rlimbs (row s al n) = wn (s + 1) 0 ∧ wn (s + 1) 0 ≤ 8 ∧ handles_ok s al n j = 1
  open_ok f
  obtain ⟨f0, f1, -⟩ := f 0 four_pos
  --> f0 : rlimbs (row s al n) = wn (s + 1) 0;  f1 : wn (s + 1) 0 ≤ 8
  have z be j e (_ : e < 8) (h : ¬j < (xeat s (cl s be) al n + 23) / 26) : xv (xhandle s al n be j) e a = 0 := by
    rw [xhandle, if_neg h, xv, xfld, F.zero _ (by omega)]; /-> ⊢ ↑(fld 2305843146686201858 (a + 1)) - 33554434 = 0 -/ simp [fld]
  let G j d := ∑ q ∈ states (nc s), xv (xhandle s al n q.1 j) q.2 a * (ufld A q.1 d q.2 - 33554434)
  trans ∑ j ∈ range 4, ∑ d ∈ range 8, G j d * (2 ^ (26 * j) / 2 ^ (26 * d))
  swap
  --> ⊢ ∑ j ∈ range 4, ∑ d ∈ range 8, G j d * (2 ^ (26 * j) / 2 ^ (26 * d)) = …
  · simp only [G, sum_mul, sum_comm (t := states _)]
    --> ⊢ ∑ y ∈ states (nc s), ∑ x ∈ range 4, ∑ x_1 ∈ range 8, xv (xhandle s al n y.1 x) y.2 a * (↑(ufld A y.1 x_1 y.2) - 33554434) * (2 ^ (26 * x) / 2 ^ (26 * x_1)) = …
    refine sum_congr rfl fun q hq => ?_
    --> q : ℕ × ℕ;  hq : q ∈ states (nc s)
    --> ⊢ ∑ x ∈ range 4, ∑ x_1 ∈ range 8, xv (xhandle s al n q.1 x) q.2 a * (↑(ufld A q.1 x_1 q.2) - 33554434) * (2 ^ (26 * x) / 2 ^ (26 * x_1)) = Xm s n (al, a) q * uval A q.1 q.2
    obtain ⟨q1, q2⟩ := of_mem hq
    --> q1 : q.1 < nc s;  q2 : q.2 < 8
    rw [Xm, xlong, sum_subset_zero_on_sdiff (s₁ := range (_ / 26)) (s₂ := range 4) (g := fun j => xv (xhandle s al n q.1 j) q.2 a * 2 ^ (26 * j))
      (fun j h => mem_range.2 (x_at F hs hl hn q1 (mem_range.1 h)).2.1.2) (by simp +contextual [z, q2]) (by simp +contextual [xv, xhandle])]
    --> ⊢ … = (∑ i ∈ range 4, xv (xhandle s al n q.1 i) q.2 a * 2 ^ (26 * i)) * uval A q.1 q.2
    simp [sum_range_succ, uval]; ring
  --> ⊢ urow s B (row s al n) a * 2 ^ 78 = ∑ j ∈ range 4, ∑ d ∈ range 8, G j d * (2 ^ (26 * j) / 2 ^ (26 * d))
  rw [urow, sum_below (g := fun v => (∑ j ∈ range 4, if 3 ≤ v + j ∧ v + j < wn (s + 1) 0 + 3 then G j (v + j - 3) else 0) * inv (26 * v)) fun v hv => ?_]
  --> ⊢ (∑ i ∈ range (min (wn (s + 1) 0 + 3) 11), (∑ j ∈ range 4, if 3 ≤ i + j ∧ i + j < wn (s + 1) 0 + 3 then G j (i + j - 3) else 0) * inv (26 * i)) * 2 ^ 78 = …
  · have e j d (h : d < 8) (k : wn (s + 1) 0 ≤ d) : G j d = 0 :=
      sum_eq_zero fun q hq => by simp [(w _ (of_mem hq).1 d h _ (of_mem hq).2).2.resolve_left k.not_gt]
    clear_value G; clear * - e f1; generalize wn _ 0 = w at *
    --> w : ℕ;  f1 : w ≤ 8;  e : ∀ (j d : ℕ), d < 8 → w ≤ d → G j d = 0
    --> ⊢ (∑ i ∈ range (min (w + 3) 11), (∑ j ∈ range 4, if 3 ≤ i + j ∧ i + j < w + 3 then G j (i + j - 3) else 0) * inv (26 * i)) * 2 ^ 78 = …
    interval_cases w <;> simp [sum_range_succ, e] <;> ring
  --> v : ℕ;  hv : v < min (wn (s + 1) 0 + 3) 11
  --> ⊢ (if utot (16 * row s al n + v) = 0 then 0 else sgn (U (8 * (B + upto s (16 * row s al n + v)) + a)) 1152921504606846976 * inv (26 * v)) = (∑ j ∈ range 4, if 3 ≤ v + j ∧ v + j < wn (s + 1) 0 + 3 then G j (v + j - 3) else 0) * inv (26 * v)
  specialize ok al hl (11 * n + v) (by omega)
  have r : (16 * row s al n + v) / 16 = row s al n ∧ (16 * row s al n + v) % 16 = v ∧ (11 * n + v) / 11 = n ∧ (11 * n + v) % 11 = v := by omega
  simp only [r] at ok
  --> ok : utot (16 * row s al n + v) = 0 ∨ B + upto s (16 * row s al n + v) < 33554432 ∧ wU_ok (dU (B + upto s (16 * row s al n + v)) 0) (st s) (A + 4 * odd s 0 al n) (wn (s + 1) 0) (16 * row s al n + v) = 1 ∧ ∀ a < 8, 0 < U (8 * (B + upto s (16 * row s al n + v)) + a)
  generalize 16 * row s al n + v = y at *
  --> y : ℕ;  r : y / 16 = row s al n ∧ y % 16 = v ∧ (11 * n + v) / 11 = n ∧ (11 * n + v) % 11 = v
  --> ok : utot y = 0 ∨ B + upto s y < 33554432 ∧ wU_ok (dU (B + upto s y) 0) (st s) (A + 4 * odd s 0 al n) (wn (s + 1) 0) y = 1 ∧ ∀ a < 8, 0 < U (8 * (B + upto s y) + a)
  --> ⊢ (if utot y = 0 then 0 else sgn (U (8 * (B + upto s y) + a)) 1152921504606846976 * inv (26 * v)) = …
  rw [sum_below (g := fun j => ∑ q ∈ range (ucount y (wn (s + 1) 0) j), ∑ e ∈ range 8,
    xv (xhandle s al n (odd s 0 al n + st s * q) j) e a * (ufld A (odd s 0 al n + st s * q) (v + j - 3) e - 33554434)) fun j hj => ?_]
  swap
  --> j : ℕ;  hj : j < 4
  --> ⊢ (if … then G j (v + j - 3) else 0) = ∑ q ∈ range (ucount y (wn (s + 1) 0) j), ∑ e ∈ range 8, xv (xhandle s al n (odd s 0 al n + st s * q) j) e a * (↑(ufld A (odd s 0 al n + st s * q) (v + j - 3) e) - 33554434)
  · simp only [ucount, r, G, sum_product]; split; swap; /-> h✝ : ¬(3 ≤ v + j ∧ v + j < wn (s + 1) 0 + 3)  ⊢ 0 = ∑ x ∈ range 0, ∑ e ∈ range 8, xv (xhandle s al n (odd s 0 al n + st s * x) j) e a * (↑(ufld A (odd s 0 al n + st s * x) (v + j - 3) e) - 33554434) -/ simp
    --> h✝ : 3 ≤ v + j ∧ v + j < wn (s + 1) 0 + 3
    --> ⊢ ∑ x ∈ range (nc s), ∑ x_1 ∈ range 8, xv (xhandle s al n x j) x_1 a * (↑(ufld A x (v + j - 3) x_1) - 33554434) = ∑ x ∈ range (ho_len (row s al n * 4 + j)), ∑ e ∈ range 8, xv (xhandle s al n (odd s 0 al n + st s * x) j) e a * (↑(ufld A (odd s 0 al n + st s * x) (v + j - 3) e) - 33554434)
    obtain ⟨-, -, -, -, f, g⟩ := f j hj
    --> f : ∀ q < ho_len (row s al n * 4 + j), odd s 0 al n + st s * q < nc s ∧ dH (ho (row s al n * 4 + j) + q) = xhandle s al n (odd s 0 al n + st s * q) j ∧ ∀ e < 64, xfld (dH (ho (row s al n * 4 + j) + q)) (e / 8) (e % 8) ≤ 2 * 33554434
    --> g : ∀ be < rext (row s al n), be / st s < ho_len (row s al n * 4 + j) ∨ (xeat s (cl s be) al n + 23) / 26 ≤ j
    refine (sum_bij_ne_zero (fun q _ _ => odd s 0 al n + st s * q) (by simp +contextual [f]) (by rcases st_cases s with h | h <;> simp [h]) (fun be hb h => ?_) (by simp)).symm
    --> be : ℕ;  hb : be ∈ range (nc s)
    --> h : ∑ x ∈ range 8, xv (xhandle s al n be j) x a * (↑(ufld A be (v + j - 3) x) - 33554434) ≠ 0
    --> ⊢ ∃ a_1, ∃ (_ : a_1 ∈ range (ho_len (row s al n * 4 + j))) (_ : ∑ e ∈ range 8, xv (xhandle s al n (odd s 0 al n + st s * a_1) j) e a * (↑(ufld A (odd s 0 al n + st s * a_1) (v + j - 3) e) - 33554434) ≠ 0), odd s 0 al n + st s * a_1 = be
    have k := by_contra fun k => h (sum_eq_zero fun e he => by rw [z be j e (mem_range.1 he) k, zero_mul])
    --> k : j < (xeat s (cl s be) al n + 23) / 26
    obtain ⟨o, x, -⟩ := x_at F hs hl hn (mem_range.1 hb) k
    --> o : odd s be al n = 0;  x : be < rext (row s al n) ∧ j < 4
    have e : odd s 0 al n + st s * (be / st s) = be := by clear * - o; parity s
    exact ⟨_, mem_range.2 ((g be x.1).resolve_right k.not_ge), by rwa [e], e⟩
  --> ⊢ … = (∑ i ∈ range 4, ∑ q ∈ range (ucount y (wn (s + 1) 0) i), ∑ e ∈ range 8, xv (xhandle s al n (odd s 0 al n + st s * q) i) e a * (↑(ufld A (odd s 0 al n + st s * q) (v + i - 3) e) - 33554434)) * inv (26 * v)
  have t := utot.eq_1 y
  --> t : utot y = ∑ j ∈ range 4, ucount y (rlimbs (y / 16)) j
  simp only [r, f0] at t
  --> t : utot y = ∑ x ∈ range 4, ucount y (wn (s + 1) 0) x
  split_ifs with h
  --> h : utot y = 0
  --> ⊢ 0 = (∑ i ∈ range 4, ∑ q ∈ range (ucount y (wn (s + 1) 0) i), ∑ e ∈ range 8, xv (xhandle s al n (odd s 0 al n + st s * q) i) e a * (↑(ufld A (odd s 0 al n + st s * q) (v + i - 3) e) - 33554434)) * inv (26 * v)
  · simp +contextual only [sum_eq_zero_iff.1 (t ▸ h)]; /-> ⊢ 0 = (∑ x ∈ range 4, ∑ x_1 ∈ range 0, ∑ e ∈ range 8, xv (xhandle s al n (odd s 0 al n + st s * x_1) x) e a * (↑(ufld A (odd s 0 al n + st s * x_1) (v + x - 3) e) - 33554434)) * inv (26 * v) -/ simp
  --> h : ¬utot y = 0
  --> ⊢ sgn (U (8 * (B + upto s y) + a)) 1152921504606846976 * inv (26 * v) = (∑ i ∈ range 4, ∑ q ∈ range (ucount y (wn (s + 1) 0) i), ∑ e ∈ range 8, xv (xhandle s al n (odd s 0 al n + st s * q) i) e a * (↑(ufld A (odd s 0 al n + st s * q) (v + i - 3) e) - 33554434)) * inv (26 * v)
  obtain ⟨_, d, o⟩ := ok.resolve_left h
  --> left✝ : B + upto s y < 33554432
  --> d : wU_ok (dU (B + upto s y) 0) (st s) (A + 4 * odd s 0 al n) (wn (s + 1) 0) y = 1
  --> o : ∀ a < 8, 0 < U (8 * (B + upto s y) + a)
  specialize o a ha
  --> o : 0 < U (8 * (B + upto s y) + a)
  rw [U_eq (by rwa [(div_mod_8 _ ha).1])] at o ⊢
  --> o : 0 < (1152921504606846976 + ∑ j ∈ range 4, if ucount y (wn (s + 1) 0) j = 0 then 0 else dirU U (8 * (B + upto s y) + a) (8 * (A + 4 * odd s 0 al n) + 4 * (y % 16 + j - 3) + 3) (32 * ho (y / 16 * 4 + j) + 4 * ((8 * (B + upto s y) + a) % 8)) (ucount y (wn (s + 1) 0) j + 256 * st s)) - 36028797018963968 * utot y
  --> ⊢ sgn ((1152921504606846976 + ∑ j ∈ range 4, if ucount y (wn (s + 1) 0) j = 0 then 0 else dirU U (8 * (B + upto s y) + a) (8 * (A + 4 * odd s 0 al n) + 4 * (y % 16 + j - 3) + 3) (32 * ho (y / 16 * 4 + j) + 4 * ((8 * (B + upto s y) + a) % 8)) (ucount y (wn (s + 1) 0) j + 256 * st s)) - 36028797018963968 * utot y) 1152921504606846976 * inv (26 * v) = …
  rw [sgn_eq, Nat.cast_sub (Nat.lt_of_sub_pos o).le, t, Nat.cast_add, sub_right_comm, add_sub_cancel_left, mul_sum, Nat.cast_sum, Nat.cast_sum, ← sum_sub_distrib]
  --> ⊢ (∑ x ∈ range 4, (↑(if ucount y (wn (s + 1) 0) x = 0 then 0 else dirU U (8 * (B + upto s y) + a) (8 * (A + 4 * odd s 0 al n) + 4 * (y % 16 + x - 3) + 3) (32 * ho (y / 16 * 4 + x) + 4 * ((8 * (B + upto s y) + a) % 8)) (ucount y (wn (s + 1) 0) x + 256 * st s)) - ↑(36028797018963968 * ucount y (wn (s + 1) 0) x))) * inv (26 * v) = …
  refine congrArg (· * _) (sum_below fun j hj => ?_)
  --> j : ℕ;  hj : j < 4  ⊢ (long)
  clear o t
  split_ifs with h; /-> h : ucount y (wn (s + 1) 0) j = 0  ⊢ ↑0 - ↑(36028797018963968 * ucount y (wn (s + 1) 0) j) = ∑ q ∈ range (ucount y (wn (s + 1) 0) j), ∑ e ∈ range 8, xv (xhandle s al n (odd s 0 al n + st s * q) j) e a * (↑(ufld A (odd s 0 al n + st s * q) (v + j - 3) e) - 33554434) -/ simp [h]
  --> h : ¬ucount y (wn (s + 1) 0) j = 0  ⊢ (long)
  obtain ⟨-, -, _, _, f, -⟩ := f j hj
  --> left✝¹ : ho_len (row s al n * 4 + j) < 256
  --> left✝ : 32 * (ho (row s al n * 4 + j) + ho_len (row s al n * 4 + j)) ≤ CH
  --> f : ∀ q < ho_len (row s al n * 4 + j), odd s 0 al n + st s * q < nc s ∧ dH (ho (row s al n * 4 + j) + q) = xhandle s al n (odd s 0 al n + st s * q) j ∧ ∀ e < 64, xfld (dH (ho (row s al n * 4 + j) + q)) (e / 8) (e % 8) ≤ 2 * 33554434
  --> ⊢ (long)
  simp only [ucount, r, div_mod_8 _ ha, ite_eq_right_iff, Classical.not_imp] at h ⊢
  --> h : (3 ≤ v + j ∧ v + j < wn (s + 1) 0 + 3) ∧ ¬ho_len (row s al n * 4 + j) = 0  ⊢ (long)
  rw [if_pos h.1, dirU_ok (by omega) (st_cases s) (fun q => ufld A (odd s 0 al n + st s * q) (v + j - 3))
    (fun q e => xfld (xhandle s al n (odd s 0 al n + st s * q) j) e a) fun q hq => ?_]
  · simp only [sum_add_distrib, xv, sum_const, card_range, nsmul_eq_mul, Nat.cast_mul, Nat.cast_ofNat]; ring
  --> q : ℕ;  hq : q < ho_len (row s al n * 4 + j)  ⊢ (long)
  obtain ⟨b, d, f⟩ := f q hq
  --> b : odd s 0 al n + st s * q < nc s
  --> d : dH (ho (row s al n * 4 + j) + q) = xhandle s al n (odd s 0 al n + st s * q) j
  --> f : ∀ e < 64, xfld (dH (ho (row s al n * 4 + j) + q)) (e / 8) (e % 8) ≤ 2 * 33554434  ⊢ (long)
  replace f e (h : e < 8) := f (8 * e + a) (by omega)
  --> f : ∀ e < 8, xfld (dH (ho (row s al n * 4 + j) + q)) ((8 * e + a) / 8) ((8 * e + a) % 8) ≤ 2 * 33554434
  --> ⊢ (long)
  simp only [d, div_mod_8 _ ha] at f
  --> f : ∀ e < 8, xfld (xhandle s al n (odd s 0 al n + st s * q) j) e a ≤ 2 * 33554434  ⊢ (long)
  rw [mul_assoc 32]
  refine ⟨by omega, fun e he => ⟨(w _ b _ (by omega) e he).1, f e he, by rw [ufld]; ring_nf, ?_⟩⟩
  --> e : ℕ;  he : e < 8
  --> ⊢ fld (XT (32 * ho (row s al n * 4 + j) + 4 * a + 32 * q + e / 2)) e = xfld (xhandle s al n (odd s 0 al n + st s * q) j) e a
  generalize hi : 32 * ho _ + 4 * a + 32 * q + e / 2 = i
  --> i : ℕ;  hi : 32 * ho (row s al n * 4 + j) + 4 * a + 32 * q + e / 2 = i
  --> ⊢ fld (XT i) e = xfld (xhandle s al n (odd s 0 al n + st s * q) j) e a
  simp only [XT, show i / 32 = ho (row s al n * 4 + j) + q ∧ i % 4 = e / 2 ∧ i / 4 % 8 = a by omega, d, fld]
  --> ⊢ (if e % 2 = 0 then (xfld … (e / 2 * 2) a + xfld (xhandle s al n (odd s 0 al n + st s * q) j) (e / 2 * 2 + 1) a * 68719476736) % 68719476736 else (xfld (xhandle s al n (odd s 0 al n + st s * q) j) (e / 2 * 2) a + xfld (xhandle s al n (odd s 0 al n + st s * q) j) (e / 2 * 2 + 1) a * 68719476736) / 68719476736) = xfld (xhandle s al n (odd s 0 al n + st s * q) j) e a
  specialize f (e / 2 * 2) (by omega); clear * - f; /-> f : xfld (xhandle s al n (odd s 0 al n + st s * q) j) (e / 2 * 2) a ≤ 2 * 33554434 -/ grind

variable (S : ∀ c < 4, Swept c (L c)) (G : TailRec) (hj : j < NJ) (hl : l < NM)
include S G hj hl

lemma Hm_le (hc : c < 4) (hu : u < min (c + 1) 2) {p q} (hp : p ∈ states (nb (bond j l))) (hq : q ∈ states (nb (bond j l))) :
    |Hm (bond j l) (tables L c j l u) p q| ≤ 2 ^ 260 := by
  have W : Wfs (tables L c j l u) (nR (bond j l) 0) := by
    rcases le_or_gt l KS with h | h
    --> h : l ≤ KS
    · intro i hi
      --> i : ℕ;  hi : i < 32 * nR (bond j l) 0  ⊢ Wf (tables L c j l u i)
      have := (S c hc).2.1 l h i (bond_trunk h ▸ hi)
      --> this : Wf (L c l i)
      simp only [tables, wordG, if_pos h, mirror, Wf] at this ⊢; /-> this : L c l i % 68719476736 ≤ 67108868 ∧ L c l i / 68719476736 ≤ 67108868  ⊢ (if u = 1 ∧ fl (dR (tR l 0 + i / 32)) = 1 then 2 * 2305843146686201858 - L c l i else L c l i) % 68719476736 ≤ 67108868 ∧ (if u = 1 ∧ fl (dR (tR l 0 + i / 32)) = 1 then 2 * 2305843146686201858 - L c l i else L c l i) / 68719476736 ≤ 67108868 -/ split_ifs <;> omega
    --> h : KS < l
    obtain ⟨k, rfl⟩ := Nat.exists_eq_add_of_lt h
    --> k : ℕ;  hl : KS + k + 1 < NM;  hp : p ∈ states (nb (bond j (KS + k + 1)))
    --> hq : q ∈ states (nb (bond j (KS + k + 1)));  h : KS < KS + k + 1
    --> ⊢ Wfs (tables L c j (KS + k + 1) u) (nR (bond j (KS + k + 1)) 0)
    rw [bond_succ]; /-> ⊢ Wfs (tables L c j (KS + k + 1) u) (nR (site j (KS + k) + 1) 0) -/ exact ((S c hc).tail F G hj hu (by unfold NM at hl; omega)).wfs
  obtain ⟨hs, e, -⟩ := site_at (L := L) F hj hl
  --> hs : site j l < NS;  e : inb (site j l) = bond j l
  obtain ⟨p1, _⟩ := of_mem hp; obtain ⟨q1, _⟩ := of_mem hq
  --> p1 : p.1 < nb (bond j l);  right✝¹ : p.2 < 8;  q1 : q.1 < nb (bond j l);  right✝ : q.2 < 8
  have f := F.halves _ (by have := F.sites.2.2.1 _ hs; omega) _ p1 _ q1
  --> f : ∀ r < lcount (bond j l) p.1 q.1, half_ok (bond j l) (la (bond j l) p.1 q.1 (l0 (bond j l) p.1 q.1 + r)) ((p.1 + q.1) % 2) = 1
  open_ok f
  --> f : ∀ r < lcount (bond j l) p.1 q.1, la (bond j l) p.1 q.1 (l0 (bond j l) p.1 q.1 + r) < nR (bond j l) 0 ∧ (KS < bond j l ∨ fl (dR (tR (bond j l) 0 + la (bond j l) p.1 q.1 (l0 (bond j l) p.1 q.1 + r))) = (p.1 + q.1) % 2)
  have z w (h : Wf w) : |(fld w q.2 - 33554434 : ℝ)| ≤ 33554434 := by
    simp [abs_le]; norm_cast; rw [fld]; split; /-> h✝ : q.2 % 2 = 0  ⊢ w % 68719476736 ≤ 33554434 + 33554434 -/ exacts [h.1, h.2]
  grw [Hm, long, abs_below fun r hr => by grw [abs_mul, zv, z _ (W _ (by have := (f r hr).1; omega))], lcount]
  --> ⊢ ∑ i ∈ range (if p.1 ≤ q.1 then 10 - l0 (bond j l) p.1 q.1 else 0), 33554434 * |2 ^ (26 * (l0 (bond j l) p.1 q.1 + i))| ≤ 2 ^ 260
  have h : l0 (bond j l) p.1 q.1 ≤ 9 := by unfold l0; /-> ⊢ min ((256 - (heavy (bond j l) p.1 + heavy (bond j l) q.1 + gd (bond j l - 1))) / 26) 9 ≤ 9 -/ simp
  generalize l0 .. = i at h ⊢
  --> i : ℕ;  h : i ≤ 9
  --> ⊢ ∑ i_1 ∈ range (if p.1 ≤ q.1 then 10 - i else 0), 33554434 * |2 ^ (26 * (i + i_1))| ≤ 2 ^ 260
  split <;> interval_cases i <;> norm_num [sum_range_succ]

lemma tot_le (v : ℕ → Bond) :
    √(IS.tot ((mps L j).L l) v) ≤ 16 * ∑ i ∈ range 3, ∑ p ∈ states (nb (bond j l)), |v i p * 2 ^ sc (bond j l) p.1| := by
  let N i := ∑ p ∈ states (nb (bond j l)), |v i p * 2 ^ sc (bond j l) p.1|
  have h x (hx : x < 3) y (hy : y < 3) : half (bond j l) (env L j l (chan x y)) (v x) (v y) ≤ N x * N y * 128 := by
    have := chan_eq x hx y hy
    --> this : chan x y < 8 ∧ chan x y ≠ 1 ∧ (chan x y / 2 % 2 = 0 ↔ x = y) ∧ chan y x = 2 * (chan x y / 2) + if chan x y / 2 = 3 then 1 - chan x y % 2 else chan x y % 2
    rw [sum_mul_sum, half, bil_apply]; simp only [sum_mul]
    --> ⊢ ∑ p ∈ states (nb (bond j l)), ∑ q ∈ states (nb (bond j l)), Hm (bond j l) (env L j l (chan x y)) p q * (2 ^ sc (bond j l) p.1 * 2 ^ sc (bond j l) q.1 / 2 ^ 253) * (v x p * v y q) ≤ ∑ x_1 ∈ states (nb (bond j l)), ∑ i ∈ states (nb (bond j l)), |v x x_1 * 2 ^ sc (bond j l) x_1.1| * |v y i * 2 ^ sc (bond j l) i.1| * 128
    refine sum_le_sum fun p hp => sum_le_sum fun q hq => (le_abs_self _).trans ?_
    --> p : ℕ × ℕ;  hp : p ∈ states (nb (bond j l));  q : ℕ × ℕ;  hq : q ∈ states (nb (bond j l))
    --> ⊢ |…| ≤ |v x p * 2 ^ sc (bond j l) p.1| * |v y q * 2 ^ sc (bond j l) q.1| * 128
    grw [abs_mul, abs_mul, env, Hm_le F S G hj hl (by omega) (by omega) hp hq]
    --> ⊢ 2 ^ 260 * |… / 2 ^ 253| * |v x p * v y q| ≤ …
    simp [abs_div]; /-> ⊢ 2 ^ 260 * (… / 2 ^ 253) * (|v x p| * |v y q|) ≤ |v x p| * 2 ^ sc (bond j l) p.1 * (|v y q| * 2 ^ sc (bond j l) q.1) * 128 -/ linarith
  rw [Real.sqrt_le_left (by positivity)]
  --> ⊢ IS.tot ((mps L j).L l) v ≤ (16 * …) ^ 2
  have := le_below fun x hx => le_below (h x hx)
  --> this : ∑ i ∈ range 3, ∑ i_1 ∈ range 3, ((half (bond j l) (env L j l (chan i i_1))) (v i)) (v i_1) ≤ ∑ i ∈ range 3, ∑ i_1 ∈ range 3, N i * N i_1 * 128
  simp only [IS.tot, sum_range_succ, sum_range_zero, mps, LinearMap.add_apply, LinearMap.flip_apply, N] at this ⊢; linarith

end Numerics
end
end

section -- A.Link

namespace Numerics
lemma tail_rec (F : Facts) : TailRec := fun c T m p => ⟨dotM 187 56041344 56041599 (run.M c T m) p, winM 188 (run.M c T m) p,
  dotM_ok F rfl, winM_ok, by rw [run.M]; rfl⟩
lemma gather {c : ℕ} {T0 T2 T6 T8 T10 T14 T16 T18 T22 T24 T26 T30 T32 T34 T38 T40 T42 T46 T48 T50 T54 T56 T58 T62 T64 T66 T70 T72 T74 T78 T80 T82 T86 T88 T90 T94 T96 T98 T102 T104 T106 T110 T112 T114 T118 T120 T122 T126 T128 T130 T134 T136 T138 T142 T144 T146 T150 T152 T154 T158 T160 T162 T166 T168 … (the rest restates the numerics in Lean)
theorem run_ok (F : Facts) (c : ℕ) : run c = 1 → ∃ L, Swept c L := by
  delta run
  extract_lets -merge -underBinder T0 J0 T1 T2 J2 T3 T4 J4 T5 T6 T7 T8 J8 T9 T10 J10 T11 T12 J12 T13 T14 T15 T16 J16 T17 T18 J18 T19 T20 J20 T21 T22 T23 T24 J24 T25 T26 J26 T27 T28 J28 T29 T30 T31 T32 J32 T33 T34 J34 T35 T36 J36 T37 T38 T39 T40 J40 T41 T42 J42 T43 T44 J44 T45 T46 T47 T48 J48 T49 T50 J50 T51 T52 J52 T53 T54 T55 T56 J56 T57 T58 J58 T59 T60 J60 T61 T62 T63 T64 J64 T65 T66 J66 T67 T68 J68 T69 T70 T71 T72 J72 T73 T74 J74 T75 T76 J76 T77 T78 T79 T80 J80 T81 T82 J82 T83 T84 J84 T85 T86 T87 T88 J88 T89 T90 J90 T91 T92 J92 T93 T94 T95 T96 J96 T97 T98 J98 T99 T100 J100 T101 T102 T103 T1 … (2698 more characters)
  exact gather (T0 := T0) rfl
    (unrolled F 0 c T0 T1 T2 T3 T4 T5 T6 T7 T8 B0 B1 B2 B3 B4 B5 B6 B7 1984 4768 672 rfl (by decide) (dotP_ok F 32 56041344 rfl 0 0 (by decide)) (winP_ok F 2 1984 rfl 0  (by decide)) (dotP_ok F 4768 56041344 rfl 0 1 (by decide)) rfl rfl rfl rfl rfl rfl rfl rfl)
    (unrolled F 1 c T8 T9 T10 T11 T12 T13 T14 T15 T16 B8 B9 B10 B11 B12 B13 B14 B15 18048 16544 1376 rfl (by decide) (dotP_ok F 672 56041344 rfl 1 0 (by decide)) (winP_ok F 5 18048 rfl 1  (by decide)) (dotP_ok F 16544 56041344 rfl 1 1 (by decide)) rfl rfl rfl rfl rfl rfl rfl rfl)
    (unrolled F 2 c T16 T17 T18 T19 T20 T21 T22 T23 T24 B16 B17 B18 B19 B20 B21 B22 B23 30848 28128 2624 rfl (by decide) (dotP_ok F 1376 56041344 rfl 2 0 (by decide)) (winP_ok F 8 30848 rfl 2  (by decide)) (dotP_ok F 28128 56041344 rfl 2 1 (by decide)) rfl rfl rfl rfl rfl rfl rfl rfl)
    (unrolled F 3 c T24 T25 T26 T27 T28 T29 T30 T31 T32 B24 B25 B26 B27 B28 B29 B30 B31 55872 52832 4640 rfl (by decide) (dotP_ok F 2624 56041344 rfl 3 0 (by decide)) (winP_ok F 11 55872 rfl 3  (by decide)) (dotP_ok F 52832 56041344 rfl 3 1 (by decide)) rfl rfl rfl rfl rfl rfl rfl rfl)
    (unrolled F 4 c T32 T33 T34 T35 T36 T37 T38 T39 T40 B32 B33 B34 B35 B36 B37 B38 B39 115392 121312 11008 rfl (by decide) (dotF_ok F 13 4640 56041344 4895 56041599 rfl 4 0 (by decide)) (winF_ok F 14 115392 140991 rfl 4  (by decide)) (dotF_ok F 15 121312 56041344 121567 56041599 rfl 4 1 (by decide)) rfl rfl rfl rfl rfl rfl rfl rfl)
    (unrolled F 5 c T40 T41 T42 T43 T44 T45 T46 T47 T48 B40 B41 B42 B43 B44 B45 B46 B47 197952 222912 17856 rfl (by decide) (dotF_ok F 16 11008 56041344 11263 56041599 rfl 5 0 (by decide)) (winF_ok F 17 197952 223551 rfl 5  (by decide)) (dotF_ok F 18 222912 56041344 223167 56041599 rfl 5 1 (by decide)) rfl rfl rfl rfl rfl rfl rfl rfl)
    (unrolled F 6 c T48 T49 T50 T51 T52 T53 T54 T55 T56 B48 B49 B50 B51 B52 B53 B54 B55 349184 416064 33920 rfl (by decide) (dotF_ok F 19 17856 56041344 18111 56041599 rfl 6 0 (by decide)) (winF_ok F 20 349184 374783 rfl 6  (by decide)) (dotF_ok F 21 416064 56041344 416319 56041599 rfl 6 1 (by decide)) rfl rfl rfl rfl rfl rfl rfl rfl)
    (unrolled F 7 c T56 T57 T58 T59 T60 T61 T62 T63 T64 B56 B57 B58 B59 B60 B61 B62 B63 588992 735968 55904 rfl (by decide) (dotF_ok F 22 33920 56041344 34175 56041599 rfl 7 0 (by decide)) (winF_ok F 23 588992 614591 rfl 7  (by decide)) (dotF_ok F 24 735968 56041344 736223 56041599 rfl 7 1 (by decide)) rfl rfl rfl rfl rfl rfl rfl rfl)
    (unrolled F 8 c T64 T65 T66 T67 T68 T69 T70 T71 T72 B64 B65 B66 B67 B68 B69 B70 B71 905024 1149440 84480 rfl (by decide) (dotF_ok F 25 55904 56041344 56159 56041599 rfl 8 0 (by decide)) (winF_ok F 26 905024 930623 rfl 8  (by decide)) (dotF_ok F 27 1149440 56041344 1149695 56041599 rfl 8 1 (by decide)) rfl rfl rfl rfl rfl rfl rfl rfl)
    (unrolled F 9 c T72 T73 T74 T75 T76 T77 T78 T79 T80 B72 B73 B74 B75 B76 B77 B78 B79 1349504 1777824 125824 rfl (by decide) (dotF_ok F 28 84480 56041344 84735 56041599 rfl 9 0 (by decide)) (winF_ok F 29 1349504 1375103 rfl 9  (by decide)) (dotF_ok F 30 1777824 56041344 1778079 56041599 rfl 9 1 (by decide)) rfl rfl rfl rfl rfl rfl rfl rfl)
    … (51 more lines like those above)
    (unrolled F 61 c T488 T489 T490 T491 T492 T493 T494 T495 T496 B488 B489 B490 B491 B492 B493 B494 B495 2628352 2726752 212512 rfl (by decide) (dotF_ok F 184 206912 56041344 207167 56041599 rfl 61 0 (by decide)) (winF_ok F 185 2628352 2653951 rfl 61  (by decide)) (dotF_ok F 186 2726752 56041344 2727007 56041599 rfl 61 1 (by decide)) rfl rfl rfl rfl rfl rfl rfl rfl)

end Numerics
end

section -- A.Leaves



/-! The claims about each leaf hold, so the pressure of each model is known. -/

open Finset
noncomputable section
namespace Numerics

variable {s c j k l i x y : ℕ} {L : ℕ → ℕ → Tab}

def bondVec (j k l i : ℕ) : Bond := fun p => if p.1 < nw j k l then vec j k l i p.1 p.2 / 2 ^ sc (bond j l) p.1 else 0

def leafVec (j k l i : ℕ) : Bond := factor j k i • bondVec j k l i

lemma form_eq (w : ℕ → ℕ → Tab) : formG w j k l x y = half (bond j l) (w l (chan x y % 2)) (leafVec j k l x) (leafVec j k l y) := by
  have h0 : nw j k l ≤ nb (bond j l) := by unfold nw; /-> ⊢ (if k < KS then min (Support k j / 8 + 1) (nb (bond j l)) else nb (bond j l)) ≤ nb (bond j l) -/ split <;> simp
  simp only [formG, leafVec, map_smul, LinearMap.smul_apply, smul_eq_mul]
  rw [mul_assoc, mul_left_comm]
  refine congrArg _ (congrArg _ ?_)
  simp only [half, bil_apply, sum_product, bondVec, sum_blocks, sum_comm (s := range 8) (t := range (nb _))]
  generalize nw j k l = n, bond j l = b, w l (chan x y % 2) = T, vec j k l = v at *
  --> n b : ℕ;  T : Tab;  v : ℕ → ℕ → ℕ → ℝ;  h0 : n ≤ nb b  ⊢ (long)
  rw [← sum_subset (range_mono h0) fun _ _ h => by simp [mt mem_range.2 h], sum_mul]
  refine sum_below fun al h1 => ?_
  --> al : ℕ;  h1 : al < n  ⊢ (long)
  rw [← sum_subset (range_mono h0) fun _ _ h => by simp [mt mem_range.2 h], sum_mul]
  refine sum_below fun be h2 => ?_
  --> be : ℕ;  h2 : be < n  ⊢ (long)
  simp only [Nat.mul_add_div h1.pos, Nat.mul_add_mod, Nat.div_eq_of_lt h2, Nat.mod_eq_of_lt h2, add_zero, h1, h2, if_true, Hm, long, lcount]
  by_cases k : be < al; /-> k : be < al  ⊢ (long) -/ simp [k, k.not_ge]
  --> k : ¬be < al  ⊢ (long)
  simp only [if_neg k, if_pos (not_lt.1 k), mul_sum (range 8), sum_mul (range 8), lat, zv, both]
  refine sum_below fun a _ => sum_below fun e _ => ?_
  --> a : ℕ;  x✝¹ : a < 8;  e : ℕ;  x✝ : e < 8  ⊢ (long)
  have h : l0 b al be ≤ 9 := by unfold l0; /-> ⊢ min ((256 - (heavy b al + heavy b be + gd (b - 1))) / 26) 9 ≤ 9 -/ simp
  generalize l0 b al be = i at h ⊢
  --> i : ℕ;  h : i ≤ 9  ⊢ (long)
  have z : fld 2305843146686201858 e = 33554434 := by simp [fld]
  interval_cases i <;> simp [sum_range_succ, z] <;> field

lemma drift_nonneg : 0 ≤ drift j k := by induction k <;> rw [drift] <;> simp [werr, wtol]; /-> a✝ : 0 ≤ drift j n✝  ⊢ 0 ≤ drift j n✝ + 640 * ∑ x ∈ range (nb (bond j (NM - (n✝ + 1)))), 2 ^ (sc (bond j (NM - (n✝ + 1))) x + 28) / 2 ^ (wexp (bond j (NM - (n✝ + 1))) + 26 * wn (bond j (NM - (n✝ + 1))) x) -/ positivity

variable (F : Facts)
include F

lemma vec_step (hj : j < NJ) (hk : k ≤ NM) (h1 : first j k ≤ l) (h2 : l < k) (hi : i < 3) (p) (hp : p ∈ states (nb (bond j l))) :
    |((mps L j).down l i 0 (bondVec j k (l + 1) i) - bondVec j k l i) p * 2 ^ sc (bond j l) p.1| ≤ wtol (bond j l) p.1 := by
  obtain ⟨hs, e, o⟩ := site_at (L := L) F hj (h2.trans_le hk)
  --> hs : site j l < NS;  e : inb (site j l) = bond j l;  o : ∀ (i : ℕ), (mps L j).op i l = gs (site j l) i
  obtain ⟨p1, p2⟩ := of_mem hp
  --> p1 : p.1 < nb (bond j l);  p2 : p.2 < 8
  have f := F.vectors l (by omega) j hj k (by omega) i hi
  --> f : if l < k then vec_ok j k l i = 1 else 0 = 0
  simp only [if_pos h2, vec_ok, ok_iff, h1.not_gt, false_or, nr, e] at f
  --> f : KS ≤ k ∧ down_ok (site j l) (ur j k (l + 1) i) (slot j k l i) = 1 ∧ ∀ a < 8 * nb (bond j l), |(∑ n ∈ range (dm (site j l)), vacuum j l i n * urow (site j l) (slot j k l i) (row (site j l) (a / 8) n) (a % 8)) * two 78 * inv (wexp (site j l + 1)) - vec j k l i (a / 8) (a % 8)| ≤ wtol (bond j l) (a / 8)
  obtain ⟨h, d, f⟩ := f
  --> h : KS ≤ k;  d : down_ok (site j l) (ur j k (l + 1) i) (slot j k l i) = 1
  --> f : ∀ a < 8 * nb (bond j l), |(∑ n ∈ range (dm (site j l)), vacuum j l i n * urow (site j l) (slot j k l i) (row (site j l) (a / 8) n) (a % 8)) * two 78 * inv (wexp (site j l + 1)) - vec j k l i (a / 8) (a % 8)| ≤ wtol (bond j l) (a / 8)
  specialize f (8 * p.1 + p.2) (by omega)
  --> f : |(∑ n ∈ range (dm (site j l)), vacuum j l i n * urow (site j l) (slot j k l i) (row (site j l) ((8 * p.1 + p.2) / 8) n) ((8 * p.1 + p.2) % 8)) * two 78 * inv (wexp (site j l + 1)) - vec j k l i ((8 * p.1 + p.2) / 8) ((8 * p.1 + p.2) % 8)| ≤ wtol (bond j l) ((8 * p.1 + p.2) / 8)
  simp only [div_mod_8 _ p2] at f
  --> f : |(∑ x ∈ range (dm (site j l)), vacuum j l i x * urow (site j l) (slot j k l i) (row (site j l) p.1 x) p.2) * two 78 * inv (wexp (site j l + 1)) - vec j k l i p.1 p.2| ≤ wtol (bond j l) p.1
  refine le_of_eq_of_le (congrArg _ ?_) f
  --> ⊢ … = (∑ x ∈ range (dm (site j l)), vacuum j l i x * urow (site j l) (slot j k l i) (row (site j l) p.1 x) p.2) * two 78 * inv (wexp (site j l + 1)) - vec j k l i p.1 p.2
  rw [Pi.sub_apply, sub_mul, IS.Chain.down, o, show (mps L j).δ l = delta j l by simp only [mps, IS.Chain.δ, delta]]
  --> ⊢ (∑ n ∈ range ((mps L j).d l), (IS.Chain.displace (delta j l) * gs (site j l) i).mat 0 n • (mps L j).A l n) (bondVec j k (l + 1) i) p * 2 ^ sc (bond j l) p.1 - bondVec j k l i p * 2 ^ sc (bond j l) p.1 = …
  simp [bondVec, nw, h.not_gt, p1, p2, mps, tensor, nr, e, bond_succ, ← nc.eq_1, sum_mul]
  --> ⊢ ∑ i_1 ∈ range (dm (site j l)), (… 0 i_1 * ∑ x ∈ states (nc (site j l)), if x.1 < nc (site j l) then Xm (site j l) i_1 p x / 2 ^ sc (bond j l) p.1 * (vec j k (l + 1) i x.1 x.2 / 2 ^ sc (site j l + 1) x.1) else 0) * 2 ^ sc (bond j l) p.1 = ∑ i_1 ∈ range (dm (site j l)), vacuum j l i i_1 * urow (site j l) (slot j k l i) (row (site j l) p.1 i_1) p.2 * 2 ^ 78 * (2 ^ wexp (site j l + 1))⁻¹
  refine sum_below fun n hn => ?_
  --> n : ℕ;  hn : n < dm (site j l)
  --> ⊢ (… 0 n * ∑ x ∈ states (nc (site j l)), if x.1 < nc (site j l) then Xm (site j l) n p x / 2 ^ sc (bond j l) p.1 * … else 0) * 2 ^ sc (bond j l) p.1 = vacuum j l i n * urow (site j l) (slot j k l i) (row (site j l) p.1 n) p.2 * 2 ^ 78 * (2 ^ wexp (site j l + 1))⁻¹
  rw [mul_assoc (vacuum ..), urow_eq F d hs (by rwa [nr, e]) p2 hn, show IS.Gauss.mat _ 0 n = vacuum j l i n by
    simp [vacuum, hn, bn, gs, IS.Gauss.mat, IS.Gauss.mul_def, IS.Chain.displace, IS.nor, IS.low, IS.sf]; /-> ⊢ Real.exp (-delta j l ^ 2 / 2 + -(delta j l * amp (site j l) i)) * ((√↑n.factorial)⁻¹ * (-(delta j l * dec (site j l) i) + amp (site j l) i) ^ n) = Real.exp (-delta j l ^ 2 / 2 - delta j l * amp (site j l) i) * ((√↑n.factorial)⁻¹ * (amp (site j l) i - delta j l * dec (site j l) i) ^ n) -/ ring_nf]
  --> ⊢ (vacuum j l i n * …) * 2 ^ sc (bond j l) p.1 = (vacuum j l i n * ∑ q ∈ states (nc (site j l)), Xm (site j l) n (p.1, p.2) q * uval (ur j k (l + 1) i) q.1 q.2) * (2 ^ wexp (site j l + 1))⁻¹
  simp only [mul_sum, sum_mul]
  --> ⊢ ∑ i_1 ∈ states (nc (site j l)), (vacuum j l i n * if i_1.1 < nc (site j l) then Xm (site j l) n p i_1 / 2 ^ sc (bond j l) p.1 * (vec j k (l + 1) i i_1.1 i_1.2 / 2 ^ sc (site j l + 1) i_1.1) else 0) * 2 ^ sc (bond j l) p.1 = ∑ i_1 ∈ states (nc (site j l)), vacuum j l i n * (Xm (site j l) n (p.1, p.2) i_1 * uval (ur j k (l + 1) i) i_1.1 i_1.2) * (2 ^ wexp (site j l + 1))⁻¹
  exact sum_congr rfl fun q hq => by simp [of_mem hq, vec, bond_succ]; /-> q : ℕ × ℕ;  hq : q ∈ states (nc (site j l))  ⊢ vacuum j l i n * (Xm (site j l) n p q / 2 ^ sc (bond j l) p.1 * (uval (ur j k (l + 1) i) q.1 q.2 * (2 ^ sc (site j l + 1) q.1 * (2 ^ wexp (site j l + 1))⁻¹) / 2 ^ sc (site j l + 1) q.1)) * 2 ^ sc (bond j l) p.1 = vacuum j l i n * (Xm (site j l) n p q * uval (ur j k (l + 1) i) q.1 q.2) * (2 ^ wexp (site j l + 1))⁻¹ -/ field

lemma model_ok (hk : k ≤ NM) : (model j).Ok k := fun i _ => ⟨sq_nonneg _, F.modes.1 i (by omega)⟩

omit F in
lemma weak_of {c l : ℕ → ℝ} {A : ℝ} (H : IS.Nodes k c l) (e : ∀ i ∈ range k, fc2 (x + i) = c i ∧ fl2 (x + i) = l i) (h : weak x k ≤ A) (h1 : A < 1) :
    IS.Weak (IS.expSum k c l) A :=
  .of_hasSum H.nonneg H.hasSum_one 30 h1 (by simpa +contextual only [weak, mass, excess, e, IS.expSum] using h)

omit F in
lemma mode_eq (hk : k ≤ NM) (i : ℕ) (h : i ∈ range k) : fc2 (0 + i) = gg i ^ 2 ∧ fl2 (0 + i) = lam i := by
  simp [fc2, fl2, (mem_range.1 h).trans_le hk]

lemma model_weak (hk : k ≤ NM) : IS.Weak ((model j).J k) (wk k) :=
  weak_of (model_ok F hk) (mode_eq hk) (wk.eq_1 k).ge (by linarith [F.modes.2 k (by omega)])

lemma tight_of (hj : j < NJ) (hk : k ≤ NM) (H : (model j).Hardy (bias j) k (claim j k 0) (alpha j k)) :
    (model j).Tight (bias j) k (claim j k 0) (width j k) (tilt j k) := by
  choose! L S using fun c hc => run_ok F c (F.run c hc)
  --> L : ℕ → ℕ → Tab;  S : ∀ c < 4, Swept c (L c)
  have f := F.leaves j hj k (by omega)
  --> f : leaf_ok j k = 1
  open_ok f
  --> f : 0 < claim j k 0 ∧ 0 < om j k 0 ∧ (∀ l < k, om j k 0 ≤ om j k (l + 1) ∧ 1 ≤ alpha j k l * om j k (l + 1)) ∧ first j k ≤ k ∧ (∀ l < first j k, omega k (l + 1) j = omega k l j) ∧ 3 * (claim j k 1 / 64) + 7 * (residual j k / om j k 0) ≤ claim j k 1 ∧ claim j k 0 * residual j k + claim j k 1 < claim j k 2 + claim j k 3 + claim j k 4 ∧ max (claim j k 3) (claim j k 4) < -claim j k 1 ∧ ∑ i ∈ range 3, |factor j k i| ≤ 5
  obtain ⟨f0, f1, f2, f3, f4, f5, f6, f7, f8⟩ := f
  --> f0 : 0 < claim j k 0;  f1 : 0 < om j k 0
  --> f2 : ∀ l < k, om j k 0 ≤ om j k (l + 1) ∧ 1 ≤ alpha j k l * om j k (l + 1);  f3 : first j k ≤ k
  --> f4 : ∀ l < first j k, omega k (l + 1) j = omega k l j
  --> f5 : 3 * (claim j k 1 / 64) + 7 * (residual j k / om j k 0) ≤ claim j k 1
  --> f6 : claim j k 0 * residual j k + claim j k 1 < claim j k 2 + claim j k 3 + claim j k 4
  --> f7 : max (claim j k 3) (claim j k 4) < -claim j k 1;  f8 : ∑ i ∈ range 3, |factor j k i| ≤ 5
  have b c (hc : c < 4) : leafG (formG (tables L c j) j) c j k = 0 :=
    sum_eq_zero_iff.1 (Nat.eq_zero_of_add_eq_zero_left ((S c hc).2.2.2 j hj)) k (mem_range_succ_iff.2 hk)
  have o l (t : ℝ) : (if omega k (l + 1) j = omega k l j then 0 else (om j k (l + 1) - om j k l) * t) = (om j k (l + 1) - om j k l) * t := by
    simp +contextual [om]
  simp only [leafG, o, Nat.add_eq_zero_iff, sum_eq_zero_iff, ite_eq_left_iff, one_ne_zero, imp_false, not_not, form_eq, mem_range] at b
  have t l : IS.tot ((mps L j).L l) (leafVec j k l) = ∑ c ∈ range 4, ∑ x ∈ range 9, if chan (x / 3) (x % 3) / 2 = c then
      2 * half (bond j l) (tables L c j l (chan (x / 3) (x % 3) % 2)) (leafVec j k l (x / 3)) (leafVec j k l (x % 3)) else 0 := by
    simp [IS.tot, sum_range_succ, chan, mps, env]; ring
  rw [width, tilt, tau]
  --> ⊢ (model j).Tight (bias j) k (claim j k 0) ((claim j k 2 + claim j k 3 + claim j k 4 + claim j k 1) / (-claim j k 3 - claim j k 4 - claim j k 1)) ((|claim j k 4 * (1 + moved j k) - claim j k 3 * (1 - moved j k)| + claim j k 1 * (1 + |moved j k|)) / (-claim j k 3 - claim j k 4 - claim j k 1))
  have T := @IS.Chain.Valid.tight _ _ _ (mps L j) k (om j k) (alpha j k) (fun i => claim j k (2 + i)) (wk k) (claim j k 0) (bias j)
    (residual j k) (claim j k 1 / 64) (claim j k 1) (bondVec j k k 0) (first j k) (leafVec j k) (fun l => drift j (NM - l)) (rough j k)
    ((valid F S (tail_rec F) hj).mono hk)
  simp only [show (mps L j).outer = model j by rw [mps, IS.Chain.outer, model], show (model j).m = moved j by rw [model], Nat.reduceAdd] at T
  refine T (model_ok F hk) (model_weak F hk) H f0 f1 f2 f3 (fun l h => ?_) drift_nonneg (fun l h1 h2 => ?_) (fun i _ => ?_) (rough.eq_1 j k) ?_ (fun i hi => ?_) f5 f6 f7
  --> l : ℕ;  h : l < first j k  ⊢ om j k (l + 1) = om j k l
  · rw [om, om, f4 l h]
  --> l : ℕ;  h1 : l < k;  h2 : first j k ≤ l
  --> ⊢ √(IS.tot ((mps L j).L l) fun i => ((mps L j).down l i 0) (leafVec j k (l + 1) i) - leafVec j k l i) ≤ drift j (NM - l) - drift j (NM - (l + 1))
  · rw [drift.eq_1 j (NM - l), if_neg (by omega), Nat.sub_sub, add_sub_cancel_left, Nat.sub_sub_self (by omega)]
    --> ⊢ … ≤ 640 * werr j l
    grw [tot_le F S (tail_rec F) hj (by omega)]
    --> ⊢ 16 * ∑ i ∈ range 3, ∑ p ∈ states (nb (bond j l)), |(… - leafVec j k l i) p * 2 ^ sc (bond j l) p.1| ≤ 640 * werr j l
    simp only [leafVec, map_smul, ← smul_sub, Pi.smul_apply, smul_eq_mul, mul_assoc, abs_mul (factor ..), ← mul_sum]
    --> ⊢ 16 * ∑ x ∈ range 3, |factor j k x| * ∑ i ∈ states (nb (bond j l)), |(((mps L j).down l x 0) (bondVec j k (l + 1) x) - bondVec j k l x) i * 2 ^ sc (bond j l) i.1| ≤ 640 * werr j l
    grw [le_below fun i hi => mul_le_mul_of_nonneg_left (sum_le_sum (vec_step F hj hk h2 h1 hi)) (abs_nonneg _), ← sum_mul, f8]
    --> ⊢ 16 * (5 * ∑ i ∈ states (nb (bond j l)), wtol (bond j l) i.1) ≤ 640 * werr j l
    exacts [by simp [werr, sum_product, ← mul_sum]; linarith, by simp only [wtol, two_eq]; /-> ⊢ 0 ≤ ∑ x ∈ states (nb (bond j l)), 2 ^ (sc (bond j l) x.1 + 28) / 2 ^ (wexp (bond j l) + 26 * wn (bond j l) x.1) -/ positivity]
  --> i : ℕ;  x✝ : i < 3  ⊢ leafVec j k k i = (mps L j).coef k (claim j k 0) (bias j) i • bondVec j k k 0
  · rw [leafVec, show bondVec j k k i = bondVec j k k 0 by unfold bondVec vec ur slot; simp only [lt_irrefl, if_false], factor, IS.Chain.coef]; /-> ⊢ (if i = 0 then claim j k 0 else -Real.exp ((3 - 2 * ↑i) * bias j + ∑ l ∈ range k, (2 * (3 - 2 * ↑i) - shift j l - moved j l) * gg l * delta j l)) • bondVec j k k 0 = (if i = 0 then claim j k 0 else -Real.exp ((3 - 2 * ↑i) * bias j + (mps L j).gain k (3 - 2 * ↑i))) • bondVec j k k 0 -/ simp only [IS.Chain.gain, IS.Chain.δ, mps, delta]
  --> ⊢ ((mps L j).weighted k (om j k) (leafVec j k) + 1000 * rough j k 1 ^ 2 / om j k 0 + rough j k 2) / 0.999 ≤ residual j k
  · grw [residual, ← le_below fun c hc => (b c hc).1]
    simp only [IS.Chain.weighted, t, sum_sub_distrib, mul_sum (range 4)]; rw [sum_comm (t := range 4)]
  --> i : ℕ;  hi : i < 3
  --> ⊢ |(((mps L j).L k 0 i) (leafVec j k k 0)) (leafVec j k k i) - claim j k (2 + i)| ≤ claim j k 1 / 64
  have e : chan i 0 = chan 0 i := by simp [chan]
  simpa only [mps, LinearMap.add_apply, LinearMap.flip_apply, env, e] using
    ((b (chan 0 i / 2) (by have := chan_eq 0 three_pos i hi; omega)).2 i hi).neg_resolve_left rfl

theorem hardy (hj : j < NJ) (hk : k ≤ NM) : (model j).Hardy (bias j) k (claim j k 0) (alpha j k) := by
  induction k with
  --> hk : 0 ≤ NM  ⊢ (model j).Hardy (bias j) 0 (claim j 0 0) (alpha j 0)
  | zero => simp +contextual [IS.Model.Hardy, IS.form_eq, IS.ip_apply, IS.box, IS.vac, IS.wnorm]
  | succ k ih =>
    --> ih : k ≤ NM → (model j).Hardy (bias j) k (claim j k 0) (alpha j k);  hk : k + 1 ≤ NM
    --> ⊢ (model j).Hardy (bias j) (k + 1) (claim j (k + 1) 0) (alpha j (k + 1))
    have h : k ≤ NM := by omega
    have f := F.leaves j hj k (by omega); have g := F.steps j hj k hk
    --> f : leaf_ok j k = 1;  g : step_ok j k = 1
    open_ok f; open_ok g
    --> f : 0 < claim j k 0 ∧ 0 < om j k 0 ∧ (∀ l < k, om j k 0 ≤ om j k (l + 1) ∧ 1 ≤ alpha j k l * om j k (l + 1)) ∧ first j k ≤ k ∧ (∀ l < first j k, omega k (l + 1) j = omega k l j) ∧ 3 * (claim j k 1 / 64) + 7 * (residual j k / om j k 0) ≤ claim j k 1 ∧ claim j k 0 * residual j k + claim j k 1 < claim j k 2 + claim j k 3 + claim j k 4 ∧ max (claim j k 3) (claim j k 4) < -claim j k 1 ∧ ∑ i ∈ range 3, |factor j k i| ≤ 5
    simp only [hone, htwo, hA, hB, kappa, mu, chi] at g
    refine (ih h).step (model_ok F h) (F.modes.1 k hk).1 (model_weak F h) f.1 (tight_of F hj h (ih h)) g (fun l h => ?_) ?_
    --> l : ℕ;  h : l < k
    --> ⊢ alpha j (k + 1) l ≤ (1 - hp j k) * alpha j k l + (claim j (k + 1) 0 - claim j k 0 * (1 + hp j k * hK j k + hn j k * hg j k))
    · rw [alpha, if_neg (by omega), if_neg (by omega), older, Nat.add_sub_cancel]
    --> ⊢ alpha j (k + 1) k ≤ claim j (k + 1) 0 - claim j k 0 * hb j k
    · rw [alpha]; /-> ⊢ (if k + 1 ≤ k then 0 else if k + 1 = k + 1 then … else older j (k + 1 - 1) (alpha j (k + 1 - 1) k)) ≤ claim j (k + 1) 0 - claim j k 0 * hb j k -/ simp

end Numerics
end
end

section -- A.Moment


/-! The two-point function is a moment sequence on `[0, 1]`. This bounds the effect on the pressure of changing the couplings. -/

open Finset Filter Topology Problem Polynomial
noncomputable section
namespace IS

variable {G d j c l c' l' : ℕ → ℝ} {L A A' h ε χ : ℝ} {M M' : ℕ}

def mom (G : ℕ → ℝ) : ℝ[X] →ₗ[ℝ] ℝ := lsum fun n => .mulRight ℝ (G n)

@[simp] lemma mom_monomial (n : ℕ) (a : ℝ) : mom G (monomial n a) = a * G n := by simp [mom]
@[simp] lemma mom_X_pow (n : ℕ) : mom G (X ^ n) = G n := by simp [X_pow_eq_monomial]

lemma tendsto_mom (hL : Tendsto G atTop (𝓝 L)) (p : ℝ[X]) : Tendsto (fun N => mom G (X ^ N * p)) atTop (𝓝 (p.eval 1 * L)) := by
  induction p using Polynomial.induction_on' with
  --> q : ℝ[X];  a : Tendsto (fun N => (mom G) (X ^ N * p)) atTop (𝓝 (eval 1 p * L))
  --> b : Tendsto (fun N => (mom G) (X ^ N * q)) atTop (𝓝 (eval 1 q * L))
  --> ⊢ Tendsto (fun N => (mom G) (X ^ N * (p + q))) atTop (𝓝 (eval 1 (p + q) * L))
  | add p q a b => simpa [mul_add, add_mul] using a.add b
  --> n : ℕ;  a : ℝ
  --> ⊢ Tendsto (fun N => (mom G) (X ^ N * (monomial n) a)) atTop (𝓝 (eval 1 ((monomial n) a) * L))
  | monomial n a => simpa [add_comm] using ((tendsto_add_atTop_iff_nat n).2 hL).const_mul a

lemma nonneg_Icc {a b : ℝ} (hab : a < b) (p : ℝ[X]) (H : ∀ x, a < x → x < b → 0 ≤ p.eval x) : ∀ x ∈ Set.Icc a b, 0 ≤ p.eval x :=
  closure_Ioo hab.ne ▸ le_on_closure (fun x hx => H x hx.1 hx.2) continuousOn_const p.continuousOn

lemma mom_nonneg (hL : Tendsto G atTop (𝓝 L))
    (H : ∀ e ≤ 1, ∀ (s : Finset ℕ) (a : ℕ → ℝ), 0 ≤ ∑ x ∈ s, ∑ y ∈ s, a x * a y * G (e + (x + y)))
    (q : ℝ[X]) (hq : ∀ x ∈ Set.Icc 0 1, 0 ≤ q.eval x) : 0 ≤ mom G q := by
  have h1 k p : 0 ≤ mom G (X ^ k * p ^ 2) := by
    obtain ⟨e, he, r, hr⟩ : ∃ e ≤ 1, ∃ r, X ^ k * p ^ 2 = X ^ e * (r * r) :=
      ⟨k % 2, by omega, X ^ (k / 2) * p, by nth_rw 1 [← k.div_add_mod 2]; /-> ⊢ X ^ (2 * (k / 2) + k % 2) * p ^ 2 = X ^ (k % 2) * (X ^ (k / 2) * p * (X ^ (k / 2) * p)) -/ ring⟩
    rw [hr, r.as_sum_support, sum_mul_sum]
    --> ⊢ 0 ≤ (mom G) (X ^ e * ∑ i ∈ r.support, ∑ j ∈ r.support, (monomial i) (r.coeff i) * (monomial j) (r.coeff j))
    simpa [mul_sum, monomial_mul_monomial, add_comm e] using H e he r.support r.coeff
  have h2 k p : 0 ≤ mom G (X ^ k * ((1 - X) * p ^ 2)) := by
    refine le_trans (by simp) (Antitone.le_of_tendsto (antitone_nat_of_succ_le fun n => ?_) (tendsto_mom hL _) k)
    --> n : ℕ  ⊢ (mom G) (X ^ (n + 1) * ((1 - X) * p ^ 2)) ≤ (mom G) (X ^ n * ((1 - X) * p ^ 2))
    rw [← sub_nonneg, ← map_sub]
    --> ⊢ 0 ≤ (mom G) (X ^ n * ((1 - X) * p ^ 2) - X ^ (n + 1) * ((1 - X) * p ^ 2))
    exact (h1 n ((1 - X) * p)).trans_eq (congrArg _ (by ring))
  have h3 a b p : 0 ≤ mom G (X ^ a * (1 - X) ^ b * p ^ 2) := by
    generalize (1 - X : ℝ[X]) = Y at *
    --> Y : ℝ[X];  h2 : ∀ (k : ℕ) (p : ℝ[X]), 0 ≤ (mom G) (X ^ k * (Y * p ^ 2))
    --> ⊢ 0 ≤ (mom G) (X ^ a * Y ^ b * p ^ 2)
    obtain ⟨n, rfl | rfl⟩ := b.even_or_odd'
    --> n : ℕ  ⊢ 0 ≤ (mom G) (X ^ a * Y ^ (2 * n) * p ^ 2)
    · convert h1 a (Y ^ n * p) using 2; /-> ⊢ X ^ a * Y ^ (2 * n) * p ^ 2 = X ^ a * (Y ^ n * p) ^ 2 -/ ring
    --> n : ℕ  ⊢ 0 ≤ (mom G) (X ^ a * Y ^ (2 * n + 1) * p ^ 2)
    · convert h2 a (Y ^ n * p) using 2; /-> ⊢ X ^ a * Y ^ (2 * n + 1) * p ^ 2 = X ^ a * (Y * (Y ^ n * p) ^ 2) -/ ring
  suffices ∀ a b p, 0 ≤ mom G (q * (X ^ a * (1 - X) ^ b * p ^ 2)) by simpa using this 0 0 1
  induction hn : q.natDegree using Nat.strong_induction_on generalizing q with | h n ih =>
  --> n : ℕ
  --> ih : ∀ m < n, ∀ (q : ℝ[X]), (∀ x ∈ Set.Icc 0 1, 0 ≤ eval x q) → q.natDegree = m → ∀ (a b : ℕ) (p : ℝ[X]), 0 ≤ (mom G) (q * (X ^ a * (1 - X) ^ b * p ^ 2))
  --> hn : q.natDegree = n
  intro a b p
  --> a b : ℕ;  p : ℝ[X]
  obtain ⟨y, hy, hm⟩ := isCompact_Icc.exists_isMinOn (Set.nonempty_Icc.2 zero_le_one) q.continuousOn
  --> y : ℝ;  hy : y ∈ Set.Icc 0 1;  hm : IsMinOn (fun x => eval x q) (Set.Icc 0 1) y
  obtain ⟨r, hr⟩ := X_sub_C_dvd_sub_C_eval (p := q) (a := y)
  --> r : ℝ[X];  hr : q - C (eval y q) = (X - C y) * r
  have h4 x (h0 : 0 ≤ x) (h1 : x ≤ 1) : 0 ≤ (x - y) * r.eval x := by
    have := congrArg (eval x) hr; simp at this; /-> this : eval x q - eval y q = (x - y) * eval x r -/ linarith [isMinOn_iff.1 hm x ⟨h0, h1⟩]
  rw [eq_add_of_sub_eq hr, add_mul, map_add, C_mul', map_smul]
  --> ⊢ 0 ≤ (mom G) ((X - C y) * r * (X ^ a * (1 - X) ^ b * p ^ 2)) + eval y q • (mom G) (X ^ a * (1 - X) ^ b * p ^ 2)
  refine add_nonneg ?_ (mul_nonneg (hq y hy) (h3 ..))
  --> ⊢ 0 ≤ (mom G) ((X - C y) * r * (X ^ a * (1 - X) ^ b * p ^ 2))
  by_cases r0 : r = 0
  --> r0 : r = 0
  · simp [r0]
  --> r0 : ¬r = 0
  have h5 : r.natDegree < n := by
    rw [← hn, ← natDegree_sub_C (p := q), hr, natDegree_mul (X_sub_C_ne_zero y) r0]; /-> ⊢ r.natDegree < (X - C y).natDegree + r.natDegree -/ simp
  obtain ⟨y0, y1⟩ := hy
  --> y0 : 0 ≤ y;  y1 : y ≤ 1
  have h6 (h : y < 1) := nonneg_Icc h r fun x _ _ => by nlinarith [h4 x (by linarith) (by linarith)]
  --> h6 : y < 1 → ∀ x ∈ Set.Icc y 1, 0 ≤ eval x r
  have h7 (h : 0 < y) := nonneg_Icc h (-r) fun x _ _ => by rw [eval_neg]; /-> h : 0 < y;  x : ℝ;  x✝¹ : 0 < x;  x✝ : x < y  ⊢ 0 ≤ -eval x r -/ nlinarith [h4 x (by linarith) (by linarith)]
  --> h7 : 0 < y → ∀ x ∈ Set.Icc 0 y, 0 ≤ eval x (-r)
  rcases y0.eq_or_lt with rfl | y2
  --> hm : IsMinOn (fun x => eval x q) (Set.Icc 0 1) 0;  hr : q - C (eval 0 q) = (X - C 0) * r
  --> h4 : ∀ (x : ℝ), 0 ≤ x → x ≤ 1 → 0 ≤ (x - 0) * eval x r;  y0 : 0 ≤ 0;  y1 : 0 ≤ 1
  --> h6 : 0 < 1 → ∀ x ∈ Set.Icc 0 1, 0 ≤ eval x r;  h7 : 0 < 0 → ∀ x ∈ Set.Icc 0 0, 0 ≤ eval x (-r)
  --> ⊢ 0 ≤ (mom G) ((X - C 0) * r * (X ^ a * (1 - X) ^ b * p ^ 2))
  · exact (ih _ h5 r (h6 one_pos) rfl (a + 1) b p).trans_eq (congrArg _ (by rw [C_0]; /-> ⊢ r * (X ^ (a + 1) * (1 - X) ^ b * p ^ 2) = (X - 0) * r * (X ^ a * (1 - X) ^ b * p ^ 2) -/ ring))
  --> y2 : 0 < y
  rcases y1.eq_or_lt with rfl | y3
  --> hm : IsMinOn (fun x => eval x q) (Set.Icc 0 1) 1;  hr : q - C (eval 1 q) = (X - C 1) * r
  --> h4 : ∀ (x : ℝ), 0 ≤ x → x ≤ 1 → 0 ≤ (x - 1) * eval x r;  y0 : 0 ≤ 1;  y1 : 1 ≤ 1
  --> h6 : 1 < 1 → ∀ x ∈ Set.Icc 1 1, 0 ≤ eval x r;  h7 : 0 < 1 → ∀ x ∈ Set.Icc 0 1, 0 ≤ eval x (-r)
  --> y2 : 0 < 1  ⊢ 0 ≤ (mom G) ((X - C 1) * r * (X ^ a * (1 - X) ^ b * p ^ 2))
  · exact (ih _ h5 _ (h7 one_pos) (by simp) a (b + 1) p).trans_eq (congrArg _ (by rw [C_1, pow_succ]; /-> ⊢ -r * (X ^ a * ((1 - X) ^ b * (1 - X)) * p ^ 2) = (X - 1) * r * (X ^ a * (1 - X) ^ b * p ^ 2) -/ ring))
  --> y3 : y < 1
  obtain ⟨r, rfl⟩ : X - C y ∣ r := dvd_iff_isRoot.2 (le_antisymm (by simpa using h7 y2 y ⟨y0, le_rfl⟩) (h6 y3 y ⟨le_rfl, y1⟩))
  --> ⊢ 0 ≤ (mom G) ((X - C y) * ((X - C y) * r) * (X ^ a * (1 - X) ^ b * p ^ 2))
  have h8 x (h0 : 0 ≤ x) (h1 : x ≤ 1) (h : x ≠ y) : 0 ≤ r.eval x :=
    nonneg_of_mul_nonneg_right (by simpa [mul_assoc] using h4 x h0 h1) (mul_self_pos.2 (sub_ne_zero.2 h))
  refine (ih _ ((natDegree_le_of_dvd (by simp) r0).trans_lt h5) r (fun x hx => ?_) rfl a b ((X - C y) * p)).trans_eq
    (congrArg _ (by ring))
  --> x : ℝ;  hx : x ∈ Set.Icc 0 1  ⊢ 0 ≤ eval x r
  rcases le_total x y with h | h
  --> h : x ≤ y
  · exact nonneg_Icc y2 r (fun x a b => h8 x a.le (by linarith) b.ne) x ⟨hx.1, h⟩
  --> h : y ≤ x
  · exact nonneg_Icc y3 r (fun x a b => h8 x (by linarith) b.le a.ne') x ⟨h, hx.2⟩

lemma norm_mul_le_abs (H : |L| ≤ 1) : ‖A * L‖ ≤ |A| := (abs_mul ..).trans_le (mul_le_of_le_one_right (abs_nonneg _) H)

lemma summable_mul_le (hd : Summable d) (H : ∀ n, |G n| ≤ 1) : Summable fun n => d n * G n :=
  hd.abs.of_norm_bounded fun n => norm_mul_le_abs (H n)

lemma moment_bound (hL : Tendsto G atTop (𝓝 L)) (hG : ∀ q : ℝ[X], (∀ x ∈ Set.Icc 0 1, 0 ≤ q.eval x) → 0 ≤ mom G q)
    (h0 : ∀ n, |G n| ≤ 1) (hχ : ∀ N, ∑ n ∈ range N, (G n - G (n + N)) ≤ χ) (hd : Summable d)
    (h1 : ∀ x ∈ Set.Icc 0 1, (1 - x) * |∑' n, d n * x ^ n| ≤ ε) : 0 ≤ ∑' n, d n * G n + |∑' n, d n| + ε * χ := by
  have ε0 : 0 ≤ ε := by simpa using h1 1 (by simp)
  have h2 K : 0 ≤ ε * χ + (∑' n, |d (n + K)|) * G 0 + ∑ n ∈ range K, d n * G n - (∑ n ∈ range K, d n) * L := by
    set η := ∑' n, |d (n + K)|
    --> ⊢ 0 ≤ ε * χ + η * G 0 + ∑ n ∈ range K, d n * G n - (∑ n ∈ range K, d n) * L
    let D := ∑ n ∈ range K, monomial n (d n)
    have t := tendsto_mom hL D
    --> t : Tendsto (fun N => (mom G) (X ^ N * D)) atTop (𝓝 (eval 1 D * L))
    refine (ge_of_tendsto' (((t.comp (tendsto_id.atTop_add_atTop tendsto_id)).sub (t.const_mul 2)).const_add
      (ε * χ + η * G 0 + mom G D)) fun N => ?_).trans_eq (by simp [D, eval_finsetSum]; /-> ⊢ ε * χ + η * G 0 + ∑ x ∈ range K, d x * G x + ((∑ x ∈ range K, d x) * L - 2 * ((∑ x ∈ range K, d x) * L)) = ε * χ + η * G 0 + ∑ x ∈ range K, d x * G x - (∑ x ∈ range K, d x) * L -/ ring)
    --> N : ℕ
    --> ⊢ 0 ≤ ε * χ + η * G 0 + (mom G) D + (((fun N => (mom G) (X ^ N * D)) ∘ fun x => id x + id x) N - 2 * (mom G) (X ^ N * D))
    grw [← hχ N]
    --> ⊢ 0 ≤ ε * ∑ n ∈ range N, (G n - G (n + N)) + η * G 0 + (mom G) D + …
    refine (hG (ε • ∑ n ∈ range N, (X ^ n - X ^ (n + N)) + monomial 0 η + D + (X ^ (N + N) * D - (2 : ℝ) • (X ^ N * D)))
      fun x hx => ?_).trans_eq (by simp [-monomial_zero_left])
    --> x : ℝ;  hx : x ∈ Set.Icc 0 1
    --> ⊢ 0 ≤ eval x (ε • ∑ n ∈ range N, (X ^ n - X ^ (n + N)) + (monomial 0) η + D + (X ^ (N + N) * D - 2 • (X ^ N * D)))
    have ⟨x0, x1⟩ := hx
    --> x0 : 0 ≤ x;  x1 : x ≤ 1
    have h3 (n : ℕ) : |x ^ n| ≤ 1 := by rw [abs_pow, abs_of_nonneg x0]; /-> ⊢ x ^ n ≤ 1 -/ exact pow_le_one₀ x0 x1
    have h4 : |∑' n, d (n + K) * x ^ (n + K)| ≤ η :=
      tsum_of_norm_bounded ((summable_nat_add_iff K).2 hd.abs).hasSum fun n => by
        --> n : ℕ  ⊢ ‖?m.624 n‖ ≤ |d (n + K)|
        exact norm_mul_le_abs (h3 (n + K))
    have h5 : 0 ≤ D.eval x + η + |∑' n, d n * x ^ n| := by
      simp only [D, eval_finsetSum, eval_monomial]
      --> ⊢ 0 ≤ ∑ x_1 ∈ range K, d x_1 * x ^ x_1 + η + |∑' (n : ℕ), d n * x ^ n|
      linarith [(summable_mul_le hd h3).sum_add_tsum_nat_add K, le_of_abs_le h4, neg_abs_le (∑' n, d n * x ^ n)]
    have h6 := mul_le_mul_of_nonneg_right (h1 x hx) (by positivity : 0 ≤ ∑ n ∈ range N, x ^ n)
    --> h6 : (1 - x) * |∑' (n : ℕ), d n * x ^ n| * ∑ n ∈ range N, x ^ n ≤ ε * ∑ n ∈ range N, x ^ n
    rw [mul_right_comm, mul_neg_geom_sum] at h6
    --> h6 : (1 - x ^ N) * |∑' (n : ℕ), d n * x ^ n| ≤ ε * ∑ n ∈ range N, x ^ n
    have h7 := sub_nonneg.2 (le_of_abs_le (h3 N))
    --> h7 : 0 ≤ 1 - x ^ N
    have h8 : 0 ≤ η * x ^ N * (1 + (1 - x ^ N)) := by positivity
    simp [eval_finsetSum, pow_add, ← sum_mul]
    --> ⊢ 0 ≤ ε * (∑ x_1 ∈ range N, x ^ x_1 - (∑ x_1 ∈ range N, x ^ x_1) * x ^ N) + η + eval x D + (x ^ N * x ^ N * eval x D - 2 * (x ^ N * eval x D))
    linarith [mul_le_mul_of_nonneg_right h6 h7, mul_nonneg h5 (sq_nonneg (1 - x ^ N))]
  have h3 := ge_of_tendsto' (((((tendsto_sum_nat_add (|d ·|)).mul_const _).const_add _).add
    (summable_mul_le hd h0).hasSum.tendsto_sum_nat).sub (hd.hasSum.tendsto_sum_nat.mul_const L)) h2
  --> h3 : 0 ≤ ε * χ + 0 * G 0 + ∑' (b : ℕ), d b * G b - (∑' (b : ℕ), d b) * L
  have h4 : |(∑' n, d n) * L| ≤ |∑' n, d n| := by grw [abs_mul, le_of_tendsto' hL.abs h0, mul_one]
  linarith [neg_le_of_abs_le h4]

lemma Weak.cluster (W : Weak j A) (hh : 0 ≤ h) :
    ∃ L, (∀ n, 0 ≤ twoPt j h n - L) ∧ ∀ N, ∑ n ∈ range N, (twoPt j h n - L) ≤ 1 / (1 - A) := by
  have t l := (local_corr W.nonneg hh l).tendsto
  --> t : ∀ (l : List ℤ) (x : ℤ), Tendsto (fun x_1 => corr j h l x_1 x) atTop (𝓝 (top (corr j h l)))
  have h0 V x : 0 ≤ cov j h V (spin · x) (spin · 0) := PosPoly.cov_nonneg W.nonneg hh (.spin _) (.spin _)
  have hV (x : ℤ) : ∀ᶠ V : Finset ℤ in atTop, x ∈ V := (eventually_ge_atTop {x}).mono (by simp)
  have h1 (n : ℕ) : Tendsto (cov j h · (spin · (n + 1)) (spin · 0)) atTop (𝓝 (twoPt j h n - _)) :=
    ((t _ 0).sub ((t [0] (n + 1)).mul (t [0] 0))).congr' <| by
      --> n : ℕ
      --> ⊢ (fun x => corr j h [0, ↑n + 1] x 0 - corr j h [0] x (↑n + 1) * corr j h [0] x 0) =ᶠ[atTop] fun x => cov j h x (fun x => spin x (↑n + 1)) fun x => spin x 0
      filter_upwards [hV 0, hV (n + 1)] with V a b
      --> V : Finset ℤ;  a : 0 ∈ V;  b : ↑n + 1 ∈ V
      --> ⊢ corr j h [0, ↑n + 1] V 0 - corr j h [0] V (↑n + 1) * corr j h [0] V 0 = cov j h V (fun x => spin x (↑n + 1)) fun x => spin x 0
      simp [corr, cov, a, b, mul_comm]
  --> h1 : ∀ (n : ℕ), Tendsto (fun x => cov j h x (fun x => spin x (↑n + 1)) fun x => spin x 0) atTop (𝓝 (twoPt j h n - top (corr j h [0]) * top (corr j h [0])))
  refine ⟨_, fun n => ge_of_tendsto' (h1 n) (h0 · _), fun N => le_of_tendsto (tendsto_finsetSum _ fun n _ => h1 n) ?_⟩
  --> N : ℕ
  --> ⊢ ∀ᶠ (c : Finset ℤ) in atTop, (∑ c_1 ∈ range N, cov j h c (fun x => spin x (↑c_1 + 1)) fun x => spin x 0) ≤ 1 / (1 - A)
  filter_upwards [hV 0, eventually_ge_atTop ((range N).image fun n : ℕ => (n + 1 : ℤ))] with V a b
  --> V : Finset ℤ;  a : 0 ∈ V;  b : image (fun n => ↑n + 1) (range N) ⊆ V
  --> ⊢ (∑ c ∈ range N, cov j h V (fun x => spin x (↑c + 1)) fun x => spin x 0) ≤ 1 / (1 - A)
  grw [← W.cov_le h a, cov_comm, cov_total, ← sum_le_sum_of_subset_of_nonneg b fun _ _ _ => h0 ..]
  --> ⊢ … ≤ ∑ i ∈ image (fun n => ↑n + 1) (range N), cov j h V (fun x => spin x i) fun x => spin x 0
  simp

lemma Nodes.pr_le (H : Nodes M c l) (W : Weak (expSum M c l) A) (W' : Weak j A') (hh : 0 ≤ h)
    (h1 : ∀ x ∈ Set.Icc 0 1, (1 - x) * |∑' n, (j n - expSum M c l n) * x ^ n| ≤ ε) :
    pr (expSum M c l) h - pr j h ≤ |∑' n, (j n - expSum M c l n)| + ε * (1 / (1 - A)) := by
  obtain ⟨L, h2, h3⟩ := W.cluster hh
  --> L : ℝ;  h2 : ∀ (n : ℕ), 0 ≤ twoPt (expSum M c l) h n - L
  --> h3 : ∀ (N : ℕ), ∑ n ∈ range N, (twoPt (expSum M c l) h n - L) ≤ 1 / (1 - A)
  have hL := tendsto_sub_nhds_zero_iff.1 (summable_of_sum_range_le h2 h3).tendsto_atTop_zero
  --> hL : Tendsto (twoPt (expSum M c l) h) atTop (𝓝 L)
  linarith [W.jensen W' hh, moment_bound hL (mom_nonneg hL fun e => H.hankel hh) (W.abs_twoPt hh)
    (fun N => le_trans (sum_le_sum fun n _ => by linarith [h2 (n + N)]) (h3 N)) (W'.summable.sub W.summable) h1]

def poles (M : ℕ) (c l : ℕ → ℝ) (y : ℝ) (p : ℕ) : ℝ := ∑ i ∈ range M, c i / l i * (l i / (1 - l i * y)) ^ p

lemma Nodes.taylor (H : Nodes M c l) {x y : ℝ} (hx : x ≤ 1) (hy : y ≤ 1) (P : ℕ) :
    (1 - x) * |∑ i ∈ range M, c i / (1 - l i * x) - ∑ p ∈ range P, (x - y) ^ p * poles M c l y (p + 1)| ≤
      |x - y| ^ P * poles M c l y P := by
  have x1 := sub_nonneg.2 hx
  --> x1 : 0 ≤ 1 - x
  simp only [poles, mul_sum]
  --> ⊢ (1 - x) * |∑ i ∈ range M, c i / (1 - l i * x) - ∑ p ∈ range P, ∑ i ∈ range M, (x - y) ^ p * (c i / l i * (l i / (1 - l i * y)) ^ (p + 1))| ≤ ∑ i ∈ range M, |x - y| ^ P * (c i / l i * (l i / (1 - l i * y)) ^ P)
  grw [sum_comm, ← sum_sub_distrib, abs_sum_le_sum_abs, mul_sum]
  --> ⊢ ∑ i ∈ range M, (1 - x) * |c i / (1 - l i * x) - ∑ x_1 ∈ range P, (x - y) ^ x_1 * (c i / l i * (l i / (1 - l i * y)) ^ (x_1 + 1))| ≤ …
  refine sum_le_sum fun i hi => ?_
  --> i : ℕ;  hi : i ∈ range M
  --> ⊢ (1 - x) * |c i / (1 - l i * x) - ∑ x_1 ∈ range P, (x - y) ^ x_1 * (c i / l i * (l i / (1 - l i * y)) ^ (x_1 + 1))| ≤ |x - y| ^ P * (c i / l i * (l i / (1 - l i * y)) ^ P)
  obtain ⟨_, _, _⟩ := H i (mem_range.1 hi)
  --> left✝¹ : 0 ≤ c i;  left✝ : 0 < l i;  right✝ : l i < 1
  have h1 : 0 < 1 - l i * x := by nlinarith
  have h2 : 0 < 1 - l i * y := by nlinarith
  have e : ∑ p ∈ range P, (x - y) ^ p * (c i / l i * (l i / (1 - l i * y)) ^ (p + 1)) =
      c i / (1 - l i * x) - (x - y) ^ P * (c i * (l i / (1 - l i * y)) ^ P / (1 - l i * x)) := by
    induction P with
    --> ⊢ ∑ p ∈ range 0, … = c i / (1 - l i * x) - (x - y) ^ 0 * (c i * (l i / (1 - l i * y)) ^ 0 / (1 - l i * x))
    | zero => simp
    --> ih : ∑ p ∈ range P, (x - y) ^ p * (c i / l i * (l i / (1 - l i * y)) ^ (p + 1)) = c i / (1 - l i * x) - (x - y) ^ P * (c i * (l i / (1 - l i * y)) ^ P / (1 - l i * x))
    --> ⊢ ∑ p ∈ range (P + 1), … = c i / (1 - l i * x) - (x - y) ^ (P + 1) * (c i * (l i / (1 - l i * y)) ^ (P + 1) / (1 - l i * x))
    | succ P ih => rw [sum_range_succ, ih, pow_succ, pow_succ]; /-> ⊢ c i / (1 - l i * x) - (x - y) ^ P * (c i * (l i / (1 - l i * y)) ^ P / (1 - l i * x)) + (x - y) ^ P * (c i / l i * ((l i / (1 - l i * y)) ^ P * (l i / (1 - l i * y)))) = c i / (1 - l i * x) - (x - y) ^ P * (x - y) * (c i * ((l i / (1 - l i * y)) ^ P * (l i / (1 - l i * y))) / (1 - l i * x)) -/ field
  rw [e, sub_sub_cancel, abs_mul, abs_pow, abs_of_nonneg (a := _ / _) (by positivity)]
  --> ⊢ (1 - x) * (|x - y| ^ P * (c i * (l i / (1 - l i * y)) ^ P / (1 - l i * x))) ≤ …
  grw [show 1 - x ≤ (1 - l i * x) / l i by rw [le_div_iff₀ ‹_›]; /-> ⊢ (1 - x) * l i ≤ 1 - l i * x -/ linarith]
  --> ⊢ (1 - l i * x) / l i * … ≤ …
  apply le_of_eq; /-> ⊢ (1 - l i * x) / l i * (|x - y| ^ P * (c i * (l i / (1 - l i * y)) ^ P / (1 - l i * x))) = |x - y| ^ P * (c i / l i * (l i / (1 - l i * y)) ^ P) -/ field

lemma exists_between_steps {e : ℕ → ℝ} {n : ℕ} {x : ℝ} (h0 : e 0 ≤ x) (h1 : x < e n) : ∃ i < n, e i ≤ x ∧ x < e (i + 1) := by
  induction n with
  | zero => linarith
  | succ n ih => by_cases h : x < e n <;> grind

lemma Nodes.abs_pr_sub (H : Nodes M c l) (H' : Nodes M' c' l') (W : Weak (expSum M c l) A) (W' : Weak (expSum M' c' l') A)
    (hh : 0 ≤ h) (n P : ℕ) (e : ℕ → ℝ) (e0 : e 0 ≤ 0) (e1 : 1 < e n)
    (h1 : ∀ i < n, let y := 1 - (e i + e (i + 1)) / 2; let w := (e (i + 1) - e i) / 2
      0 ≤ e i ∧ e (i + 1) * ∑ p ∈ range P, w ^ p * |poles M c l y (p + 1) - poles M' c' l' y (p + 1)| +
        w ^ P * (poles M c l y P + poles M' c' l' y P) ≤ ε) :
    |pr (expSum M c l) h - pr (expSum M' c' l') h| ≤
      |∑ i ∈ range M, c i / (1 - l i) - ∑ i ∈ range M', c' i / (1 - l' i)| + ε * (1 / (1 - A)) := by
  have h2 x (hx : x ∈ Set.Icc 0 1) : (1 - x) * |∑' n, (expSum M c l n - expSum M' c' l' n) * x ^ n| ≤ ε := by
    have x1 := sub_nonneg.2 hx.2
    --> x1 : 0 ≤ 1 - x
    obtain ⟨i, hi, a, b⟩ := exists_between_steps (n := n) (e0.trans x1) (by linarith [hx.1])
    --> i : ℕ;  hi : i < n;  a : e i ≤ 1 - x;  b : 1 - x < e (i + 1)
    specialize h1 i hi
    --> h1 : let y := 1 - (e i + e (i + 1)) / 2; let w := (e (i + 1) - e i) / 2; 0 ≤ e i ∧ e (i + 1) * ∑ p ∈ range P, w ^ p * |poles M c l y (p + 1) - poles M' c' l' y (p + 1)| + w ^ P * (poles M c l y P + poles M' c' l' y P) ≤ ε
    extract_lets y w at h1
    --> y w : ℝ
    --> h1 : 0 ≤ e i ∧ e (i + 1) * ∑ p ∈ range P, w ^ p * |poles M c l y (p + 1) - poles M' c' l' y (p + 1)| + w ^ P * (poles M c l y P + poles M' c' l' y P) ≤ ε
    have hw : |x - y| ≤ w := by grind
    have hy : y ≤ 1 := by grind
    have t {M c l} (H : Nodes M c l) := (H.taylor hx.2 hy P).trans (mul_le_mul_of_nonneg_right
      (pow_le_pow_left₀ (abs_nonneg _) hw P) (sum_nonneg fun i hi => by
        --> H✝ : Nodes M✝ c✝ l✝;  W : Weak (expSum M✝ c✝ l✝) A;  hi✝ : i✝ < n;  a : e i✝ ≤ 1 - x
        --> b : 1 - x < e (i✝ + 1)
        --> h1 : 0 ≤ e i✝ ∧ e (i✝ + 1) * ∑ p ∈ range P, w ^ p * |poles M✝ c✝ l✝ y (p + 1) - poles M' c' l' y (p + 1)| + w ^ P * (poles M✝ c✝ l✝ y P + poles M' c' l' y P) ≤ ε
        --> hi : i ∈ range M  ⊢ 0 ≤ c i / l i * (l i / (1 - l i * y)) ^ P
        obtain ⟨_, _, _⟩ := H i (mem_range.1 hi)
        --> left✝¹ : 0 ≤ c i;  left✝ : 0 < l i;  right✝ : l i < 1
        have : 0 < 1 - l i * y := by nlinarith
        positivity))
    --> t : ∀ {M : ℕ} {c l : ℕ → ℝ}, Nodes M c l → (1 - x) * |∑ i ∈ range M, c i / (1 - l i * x) - ∑ p ∈ range P, (x - y) ^ p * poles M c l y (p + 1)| ≤ w ^ P * poles M c l y P
    have h3 : (1 - x) * |∑ p ∈ range P, (x - y) ^ p * (poles M c l y (p + 1) - poles M' c' l' y (p + 1))| ≤
        e (i + 1) * ∑ p ∈ range P, w ^ p * |poles M c l y (p + 1) - poles M' c' l' y (p + 1)| := by
      grw [abs_sum_le_sum_abs]; simp only [abs_mul, abs_pow]; gcongr; /-> ⊢ 0 ≤ e (i + 1) -/ linarith
    simp only [mul_sub, sum_sub_distrib] at h3
    --> h3 : (1 - x) * |∑ x_1 ∈ range P, (x - y) ^ x_1 * poles M c l y (x_1 + 1) - ∑ x_1 ∈ range P, (x - y) ^ x_1 * poles M' c' l' y (x_1 + 1)| ≤ …
    simp only [sub_mul _ _ (x ^ _)]
    --> ⊢ (1 - x) * |∑' (n : ℕ), (expSum M c l n * x ^ n - expSum M' c' l' n * x ^ n)| ≤ ε
    grw [((H.hasSum hx).sub (H'.hasSum hx)).tsum_eq, ← h1.2, ← h3, mul_add, ← t H, ← t H', ← mul_add, ← mul_add]
    --> ⊢ (1 - x) * |∑ i ∈ range M, c i / (1 - l i * x) - ∑ i ∈ range M', c' i / (1 - l' i * x)| ≤ (1 - x) * (|∑ x_1 ∈ range P, (x - y) ^ x_1 * poles M c l y (x_1 + 1) - ∑ x_1 ∈ range P, (x - y) ^ x_1 * poles M' c' l' y (x_1 + 1)| + (|∑ i ∈ range M, c i / (1 - l i * x) - ∑ p ∈ range P, (x - y) ^ p * poles M c l y (p + 1)| + |∑ i ∈ range M', c' i / (1 - l' i * x) - ∑ p ∈ range P, (x - y) ^ p * poles M' c' l' y (p + 1)|))
    gcongr
    --> ⊢ |∑ i ∈ range M, c i / (1 - l i * x) - ∑ i ∈ range M', c' i / (1 - l' i * x)| ≤ |∑ x_1 ∈ range P, (x - y) ^ x_1 * poles M c l y (x_1 + 1) - ∑ x_1 ∈ range P, (x - y) ^ x_1 * poles M' c' l' y (x_1 + 1)| + (|∑ i ∈ range M, c i / (1 - l i * x) - ∑ p ∈ range P, (x - y) ^ p * poles M c l y (p + 1)| + |∑ i ∈ range M', c' i / (1 - l' i * x) - ∑ p ∈ range P, (x - y) ^ p * poles M' c' l' y (p + 1)|)
    exact (by grind : ∀ a b c d : ℝ, |a - b| ≤ |c - d| + (|a - c| + |b - d|)) _ _ _ _
  rw [← (H.hasSum_one.sub H'.hasSum_one).tsum_eq, abs_sub_le_iff]
  --> ⊢ … ≤ |∑' (b : ℕ), (expSum M c l b - expSum M' c' l' b)| + ε * (1 / (1 - A)) ∧ pr (expSum M' c' l') h - pr (expSum M c l) h ≤ |∑' (b : ℕ), (expSum M c l b - expSum M' c' l' b)| + ε * (1 / (1 - A))
  refine ⟨?_, H'.pr_le W' W hh h2⟩
  --> ⊢ pr (expSum M c l) h - pr (expSum M' c' l') h ≤ |∑' (b : ℕ), (expSum M c l b - expSum M' c' l' b)| + ε * (1 / (1 - A))
  have := H.pr_le (ε := ε) W W' hh
  --> this : (∀ x ∈ Set.Icc 0 1, (1 - x) * |∑' (n : ℕ), (expSum M' c' l' n - expSum M c l n) * x ^ n| ≤ ε) → pr (expSum M c l) h - pr (expSum M' c' l') h ≤ |∑' (n : ℕ), (expSum M' c' l' n - expSum M c l n)| + ε * (1 / (1 - A))
  simp only [← neg_sub (expSum M c l _), neg_mul, tsum_neg, abs_neg] at this
  --> this : (∀ x ∈ Set.Icc 0 1, (1 - x) * |∑' (b : ℕ), (expSum M c l b - expSum M' c' l' b) * x ^ b| ≤ ε) → … ≤ |∑' (b : ℕ), (expSum M c l b - expSum M' c' l' b)| + ε * (1 / (1 - A))
  exact this h2

lemma Weak.abs_pr_sub (W : Weak j A) (W' : Weak d A') (hh : 0 ≤ h) : |pr j h - pr d h| ≤ ∑' n, |j n - d n| := by
  have h1 {j d A A'} (W : Weak j A) (W' : Weak d A') : pr j h - pr d h ≤ ∑' n, |d n - j n| := by
    have : |∑' n, (d n - j n) * twoPt j h n| ≤ _ := tsum_of_norm_bounded (W'.summable.sub W.summable).abs.hasSum fun n => by
      --> n : ℕ  ⊢ ‖?m.81 n‖ ≤ |d n - j n|
      exact norm_mul_le_abs (W.abs_twoPt hh n)
    --> this : |∑' (n : ℕ), (d n - j n) * twoPt j h n| ≤ ∑' (b : ℕ), |d b - j b|
    linarith [neg_le_of_abs_le this, W.jensen W' hh]
  exact abs_sub_le_iff.2 ⟨by simpa only [abs_sub_comm] using h1 W W', h1 W' W⟩

end IS
end
end

section -- A.Poisson


/-! The trapezoid rule for `r ^ (-3/2)` as a Laplace transform. -/

open Finset Filter Topology Problem FourierTransform
open Real (exp)
open scoped Real
noncomputable section
namespace IS

variable {δ q : ℝ}

lemma norm_Gamma_le (w : ℝ) : ‖Complex.Gamma (1 / 2 + w * Complex.I + 1)‖ ≤ 40 * exp (-(3 / 2 * |w|)) := by
  have h1 := congrArg norm (Complex.Gamma_mul_Gamma_one_sub (1 / 2 + w * Complex.I))
  --> h1 : ‖Complex.Gamma (1 / 2 + ↑w * Complex.I) * Complex.Gamma (1 - (1 / 2 + ↑w * Complex.I))‖ = ‖↑π / Complex.sin (↑π * (1 / 2 + ↑w * Complex.I))‖
  rw [show 1 - (1 / 2 + w * Complex.I) = starRingEnd ℂ (1 / 2 + w * Complex.I) by simp [map_ofNat]; /-> ⊢ 1 - (2⁻¹ + ↑w * Complex.I) = 2⁻¹ + -(↑w * Complex.I) -/ ring,
    show π * (1 / 2 + w * Complex.I) = (π * w : ℝ) * Complex.I + π / 2 by push_cast; ring, Complex.sin_add_pi_div_two,
    Complex.cos_mul_I, ← Complex.ofReal_cosh, ← Complex.ofReal_div, Complex.norm_of_nonneg (by positivity),
    Complex.Gamma_conj, norm_mul, Complex.norm_conj, ← sq] at h1
  --> h1 : ‖Complex.Gamma (1 / 2 + ↑w * Complex.I)‖ ^ 2 = π / Real.cosh (π * w)
  have h2 : exp (3 / 2 * |w|) ^ 2 * (1 + w ^ 2 / 128) / 2 ≤ Real.cosh (π * w) := by
    have := abs_nonneg w
    --> this : 0 ≤ |w|
    grw [← Real.cosh_abs, Real.cosh_eq, ← Real.exp_nonneg (-_), add_zero, abs_mul, abs_of_pos Real.pi_pos, ← Real.pi_gt_d2,
      show 1 + w ^ 2 / 128 ≤ exp (|w| / 8) by linarith [Real.quadratic_le_exp_of_nonneg (x := |w| / 8) (by positivity), sq_abs w],
      sq, ← Real.exp_add, ← Real.exp_add]
    --> ⊢ rexp (3 / 2 * |w| + 3 / 2 * |w| + |w| / 8) / 2 ≤ rexp (3.14 * |w|) / 2
    gcongr; /-> ⊢ 3 / 2 * |w| + 3 / 2 * |w| + |w| / 8 ≤ 3.14 * |w| -/ linarith
  apply le_of_sq_le_sq _ (by positivity)
  --> ⊢ ‖Complex.Gamma (1 / 2 + ↑w * Complex.I + 1)‖ ^ 2 ≤ (40 * rexp (-(3 / 2 * |w|))) ^ 2
  grw [Complex.Gamma_add_one _ (by simp [Complex.ext_iff]), norm_mul, mul_pow, h1, ← h2, Real.pi_le_four]
  --> ⊢ ‖1 / 2 + ↑w * Complex.I‖ ^ 2 * (4 / (rexp (3 / 2 * |w|) ^ 2 * (1 + w ^ 2 / 128) / 2)) ≤ (40 * rexp (-(3 / 2 * |w|))) ^ 2
  simp [Complex.sq_norm, Complex.normSq_apply, Real.exp_neg]
  --> ⊢ (2⁻¹ * 2⁻¹ + w * w) * … ≤ (40 * (rexp (3 / 2 * |w|))⁻¹) ^ 2
  field_simp; /-> ⊢ (1 + 2 ^ 2 * w ^ 2) * 4 * 128 ≤ 2 * (128 + w ^ 2) * 40 ^ 2 -/ linarith [sq_nonneg w]

def bump (u : ℝ) : ℝ := exp (-(3 / 2 * u)) * exp (-exp (-u))

lemma fourier_bump (h0 : 0 < δ) (w : ℝ) : 𝓕 (fun u : ℝ => (bump (δ * u) : ℂ)) w =
    Complex.Gamma (1 / 2 + (2 * π / δ * w : ℝ) * Complex.I + 1) / δ := by
  have := mellin_comp_rpow (fun x => (exp (-x) : ℂ)) (δ * (1 / 2 + (2 * π / δ * w : ℝ) * Complex.I + 1)) δ
  --> this : mellin (fun t => ↑(rexp (-t ^ δ))) (↑δ * (1 / 2 + ↑(2 * π / δ * w) * Complex.I + 1)) = |δ|⁻¹ • mellin (fun x => ↑(rexp (-x))) (↑δ * (1 / 2 + ↑(2 * π / δ * w) * Complex.I + 1) / ↑δ)
  rw [mul_div_cancel_left₀ _ (by simpa using h0.ne'), ← Complex.GammaIntegral_eq_mellin,
    ← Complex.Gamma_eq_integral (by norm_num), mellin_eq_fourier] at this
  --> this : 𝓕 (fun u => rexp (-….re * u) • ↑(rexp (-rexp (-u) ^ δ))) ((↑δ * …).im / (2 * π)) = |δ|⁻¹ • Complex.Gamma (1 / 2 + ↑(2 * π / δ * w) * Complex.I + 1)
  convert this using 2 with u
  --> ⊢ (fun u => ↑(bump (δ * u))) = fun u => rexp (-(↑δ * …).re * u) • ↑(rexp (-rexp (-u) ^ δ))
  · ext u; simp only [bump, Complex.real_smul, Complex.ofReal_mul, ← Real.exp_mul]
    --> u : ℝ
    --> ⊢ ↑(rexp (-(3 / 2 * (δ * u)))) * ↑(rexp (-rexp (-(δ * u)))) = ↑(rexp (-(↑δ * (1 / 2 + ↑(2 * π / δ) * ↑w * Complex.I + 1)).re * u)) * ↑(rexp (-rexp (-u * δ)))
    congr 3 <;> simp <;> ring
  --> ⊢ w = (↑δ * (1 / 2 + ↑(2 * π / δ * w) * Complex.I + 1)).im / (2 * π)
  · simp; /-> ⊢ w = δ * (2 * π / δ * w) / (2 * π) -/ field
  --> ⊢ … = |δ|⁻¹ • Complex.Gamma (1 / 2 + ↑(2 * π / δ * w) * Complex.I + 1)
  · simp [abs_of_pos h0, div_eq_inv_mul]

lemma bump_le (u : ℝ) : u ^ 2 * bump u ≤ 12 := by
  have h1 := Real.pow_div_factorial_le_exp _ (abs_nonneg u) 2
  --> h1 : |u| ^ 2 / ↑(Nat.factorial 2) ≤ rexp |u|
  have h2 := Real.pow_div_factorial_le_exp _ (Real.exp_nonneg (-u)) 3
  --> h2 : rexp (-u) ^ 3 / ↑(Nat.factorial 3) ≤ rexp (rexp (-u))
  simp [Nat.factorial, ← Real.exp_nat_mul] at h1 h2
  --> h1 : u ^ 2 / 2 ≤ rexp |u|;  h2 : rexp (-(3 * u)) / 6 ≤ rexp (rexp (-u))
  unfold bump
  --> ⊢ u ^ 2 * (rexp (-(3 / 2 * u)) * rexp (-rexp (-u))) ≤ 12
  grw [(div_le_iff₀' two_pos).1 h1, Real.exp_neg (exp _), ← mul_assoc, mul_inv_le_iff₀ (by positivity), mul_assoc, ← Real.exp_add]
  --> ⊢ 2 * rexp (|u| + -(3 / 2 * u)) ≤ 12 * rexp (rexp (-u))
  rcases abs_cases u with h | h
  --> h : |u| = u ∧ 0 ≤ u
  · grw [show |u| + -(3 / 2 * u) ≤ exp (-u) by linarith [Real.exp_pos (-u)]]; gcongr; /-> ⊢ 2 ≤ 12 -/ norm_num
  --> h : |u| = -u ∧ u < 0
  · grw [show |u| + -(3 / 2 * u) ≤ -(3 * u) by linarith]; /-> ⊢ 2 * rexp (-(3 * u)) ≤ 12 * rexp (rexp (-u)) -/ linarith

lemma poisson (h0 : 0 < δ) (h1 : exp (-(3 * π / δ)) ≤ q) (h2 : q ≤ 1 / 2) (x : ℝ) :
    ∃ s, HasSum (fun n : ℤ => bump (δ * (x + n))) s ∧ |s - √π / 2 / δ| ≤ 160 * q / δ := by
  let f (u : ℝ) : ℂ := bump (δ * u)
  have q0 := (Real.exp_nonneg _).trans h1
  --> q0 : 0 ≤ q
  have h3 : f =O[cocompact ℝ] fun x => |x| ^ (-2 : ℝ) := .of_bound (12 / δ ^ 2) <| by
    --> ⊢ ∀ᶠ (x : ℝ) in cocompact ℝ, ‖f x‖ ≤ 12 / δ ^ 2 * ‖|x| ^ (-2)‖
    filter_upwards [(isCompact_singleton (x := (0 : ℝ))).compl_mem_cocompact] with u (hu : u ≠ 0)
    --> u : ℝ;  hu : u ≠ 0  ⊢ ‖f u‖ ≤ 12 / δ ^ 2 * ‖|u| ^ (-2)‖
    rw [Complex.norm_of_nonneg (by unfold bump; /-> ⊢ 0 ≤ rexp (-(3 / 2 * (δ * u))) * rexp (-rexp (-(δ * u))) -/ positivity)]
    --> ⊢ bump (δ * u) ≤ 12 / δ ^ 2 * ‖|u| ^ (-2)‖
    have := bump_le (δ * u)
    --> this : (δ * u) ^ 2 * bump (δ * u) ≤ 12
    generalize bump _ = b at *
    --> b : ℝ;  this : (δ * u) ^ 2 * b ≤ 12  ⊢ b ≤ 12 / δ ^ 2 * ‖|u| ^ (-2)‖
    simp; field_simp; rw [le_div_iff₀ (by positivity)]; /-> ⊢ b * δ ^ 2 * u ^ 2 ≤ 12 -/ linarith
  have h4 (n : ℤ) : ‖𝓕 f n - if n = 0 then ((√π / 2 / δ : ℝ) : ℂ) else 0‖ ≤ cp (fun n => 40 * q / δ * (1 / 2) ^ n) n := by
    rw [fourier_bump h0, cp]
    --> ⊢ ‖Complex.Gamma (1 / 2 + ↑(2 * π / δ * ↑n) * Complex.I + 1) / ↑δ - if n = 0 then ↑(√π / 2 / δ) else 0‖ ≤ if n = 0 then 0 else 40 * q / δ * (1 / 2) ^ (n.natAbs - 1)
    split_ifs with h
    --> h : n = 0  ⊢ ‖Complex.Gamma (1 / 2 + ↑(2 * π / δ * ↑n) * Complex.I + 1) / ↑δ - ↑(√π / 2 / δ)‖ ≤ 0
    · rw [show (1 / 2 + (2 * π / δ * n : ℝ) * Complex.I + 1 : ℂ) = (1 / 2 + 1 : ℝ) by simp [h], Complex.Gamma_ofReal,
        Real.Gamma_add_one (by simp), Real.Gamma_one_half_eq]
      --> ⊢ ‖↑(1 / 2 * √π) / ↑δ - ↑(√π / 2 / δ)‖ ≤ 0
      simp; /-> ⊢ 2⁻¹ * ↑√π / ↑δ - ↑√π / 2 / ↑δ = 0 -/ ring
    --> h : ¬n = 0
    --> ⊢ ‖Complex.Gamma (1 / 2 + ↑(2 * π / δ * ↑n) * Complex.I + 1) / ↑δ - 0‖ ≤ 40 * q / δ * (1 / 2) ^ (n.natAbs - 1)
    obtain ⟨k, hk⟩ : ∃ k, n.natAbs = k + 1 := ⟨n.natAbs - 1, by omega⟩
    have : -(3 / 2 * |2 * π / δ * n|) = n.natAbs * -(3 * π / δ) := by
      rw [abs_mul, abs_of_pos (a := _ / _) (by positivity)]; simp [Nat.cast_natAbs]; /-> ⊢ 3 / 2 * (2 * π / δ * |↑n|) = |↑n| * (3 * π / δ) -/ ring
    grw [sub_zero, norm_div, norm_Gamma_le, this, Real.exp_nat_mul, h1, ← h2]
    --> ⊢ 40 * q ^ n.natAbs / ‖↑δ‖ ≤ 40 * q / δ * q ^ (n.natAbs - 1)
    apply le_of_eq; simp [hk, abs_of_pos h0]; /-> ⊢ 40 * q ^ (k + 1) / δ = 40 * q / δ * q ^ k -/ ring
  have h5 := hasSum_cp (hasSum_geometric_two.mul_left (40 * q / δ))
  --> h5 : HasSum (cp fun i => 40 * q / δ * (1 / 2) ^ i) (2 * (40 * q / δ * 2))
  have h6 := hasSum_ite_eq (0 : ℤ) ((√π / 2 / δ : ℝ) : ℂ)
  --> h6 : HasSum (fun b' => if b' = 0 then ↑(√π / 2 / δ) else 0) ↑(√π / 2 / δ)
  have h7 : Summable fun n : ℤ => 𝓕 f n := by simpa using (h5.summable.of_norm_bounded h4).add h6.summable
  have h8 := (h7.norm.of_norm_bounded (f := fun n : ℤ => 𝓕 f n * fourier n (x : UnitAddCircle)) (by simp [Circle.norm_coe, -fourier_coe_apply'])).hasSum
  --> h8 : HasSum (fun n => 𝓕 f ↑n * (_root_.fourier n) ↑x) (∑' (b : ℤ), 𝓕 f ↑b * (_root_.fourier b) ↑x)
  rw [← Real.tsum_eq_tsum_fourier_of_rpow_decay_of_summable (by unfold f bump; fun_prop) one_lt_two h3 h7, ← Complex.ofReal_tsum] at h8
  --> h8 : HasSum (fun n => 𝓕 f ↑n * (_root_.fourier n) ↑x) ↑(∑' (a : ℤ), bump (δ * (x + ↑a)))
  have h9 := (h8.sub h6).norm_le_of_bounded h5 fun n => le_of_eq_of_le (by split_ifs <;> simp [*, Circle.norm_coe, -fourier_coe_apply']) (h4 n)
  --> h9 : ‖↑(∑' (a : ℤ), bump (δ * (x + ↑a))) - ↑(√π / 2 / δ)‖ ≤ 2 * (40 * q / δ * 2)
  rw [← Complex.ofReal_sub, Complex.norm_real] at h9
  --> h9 : ‖∑' (a : ℤ), bump (δ * (x + ↑a)) - √π / 2 / δ‖ ≤ 2 * (40 * q / δ * 2)
  refine ⟨_, Summable.hasSum ?_, h9.trans_eq (by ring)⟩
  --> ⊢ Summable fun n => bump (δ * (x + ↑n))
  refine (summable_of_isBigO (Real.summable_abs_int_rpow one_lt_two) ((isBigO_norm_restrict_cocompact ⟨f, by unfold f bump; /-> ⊢ Continuous fun u => ↑(rexp (-(3 / 2 * (δ * u))) * rexp (-rexp (-(δ * u)))) -/ fun_prop⟩
    two_pos h3 {x}).comp_tendsto Int.tendsto_coe_cofinite)).of_norm_bounded fun n => ?_
  --> n : ℤ
  --> ⊢ ‖bump (δ * (x + ↑n))‖ ≤ ((fun x_1 => ‖ContinuousMap.restrict (↑{x}) ({ toFun := f, continuous_toFun := ⋯ }.comp (ContinuousMap.addRight x_1))‖) ∘ Int.cast) n
  exact le_trans (by simp [f]) (ContinuousMap.norm_coe_le_norm _ ⟨x, rfl⟩)

def fineC (δ u : ℝ) : ℝ := 19 / 50 / √π * δ * exp (-(3 / 2 * u)) * exp (-exp (-u))

lemma fine_sum_le (h0 : 0 < δ) (u : ℝ) (N p : ℕ) (hp : 0 < p) :
    ∑ n ∈ range N, fineC δ u * exp (-exp (-u)) ^ n ≤ δ * p.factorial * exp ((p - 3 / 2) * u) := by
  have h1 : exp (-u) ^ p / p.factorial ≤ exp (exp (-u)) - 1 := by
    grw [← Real.sum_le_exp_of_nonneg (Real.exp_nonneg _) (p + 1), sum_range_succ,
      ← single_le_sum (fun _ _ => by positivity) (mem_range.2 hp)]
    --> ⊢ rexp (-u) ^ p / ↑p.factorial ≤ rexp (-u) ^ 0 / ↑(Nat.factorial 0) + rexp (-u) ^ p / ↑p.factorial - 1
    simp
  have h2 := sum_le_hasSum (range N) (fun _ _ => by positivity)
    (hasSum_geometric_of_lt_one (Real.exp_nonneg (-exp (-u))) (by simp [Real.exp_pos]))
  --> h2 : ∑ i ∈ range N, rexp (-rexp (-u)) ^ i ≤ (1 - rexp (-rexp (-u)))⁻¹
  have h3 : 19 / 50 / √π ≤ 1 := by grw [← show 1 ≤ π by linarith [Real.two_le_pi]]; /-> ⊢ 19 / 50 / √1 ≤ 1 -/ norm_num
  have h4 t : exp (-t) * (1 - exp (-t))⁻¹ = 1 / (exp t - 1) := by rw [Real.exp_neg]; /-> ⊢ (rexp t)⁻¹ * (1 - (rexp t)⁻¹)⁻¹ = 1 / (rexp t - 1) -/ field
  unfold fineC
  --> ⊢ ∑ n ∈ range N, 19 / 50 / √π * δ * rexp (-(3 / 2 * u)) * rexp (-rexp (-u)) * rexp (-rexp (-u)) ^ n ≤ …
  grw [← mul_sum, h3, h2, mul_assoc, h4, ← h1, sub_mul, Real.exp_sub, Real.exp_nat_mul]
  --> ⊢ 1 * δ * rexp (-(3 / 2 * u)) * (1 / (rexp (-u) ^ p / ↑p.factorial)) ≤ δ * ↑p.factorial * (rexp u ^ p / rexp (3 / 2 * u))
  apply le_of_eq; simp [Real.exp_neg]; /-> ⊢ δ * (rexp (3 / 2 * u))⁻¹ * (↑p.factorial * rexp u ^ p) = δ * ↑p.factorial * (rexp u ^ p / rexp (3 / 2 * u)) -/ ring

def fineErr (δ q u : ℝ) (M p : ℕ) : ℝ :=
  320 * q + 2 * (δ * (exp (-(u + δ * M) / 2) + p.factorial * exp ((p - 3 / 2) * u)) / (1 - exp (-δ / 2)))

lemma fine_nodes (h0 : 0 < δ) (M : ℕ) (u : ℝ) : Nodes M (fun i => fineC δ (u + δ * i)) fun i => exp (-exp (-(u + δ * i))) :=
  fun _ _ => ⟨by unfold fineC; positivity, by simp [Real.exp_pos]⟩

lemma fine_rule (h0 : 0 < δ) (h1 : exp (-(3 * π / δ)) ≤ q) (h2 : q ≤ 1 / 640) (u : ℝ) (M p : ℕ) (hp : 2 ≤ p) {j : ℕ → ℝ} {a : ℝ}
    (hj : j = expSum M (fun i => fineC δ (u + δ * i)) fun i => exp (-exp (-(u + δ * i)))) (ha : HasSum j a) (a1 : a ≤ 1 / 2) (N : ℕ) :
    ∑ n ∈ range N, |jT n - j n| ≤ fineErr δ q u M p := by
  have q0 := (Real.exp_nonneg _).trans h1
  --> q0 : 0 ≤ q
  let F (n : ℕ) (i : ℤ) := fineC δ (u + δ * i) * exp (-exp (-(u + δ * i))) ^ n
  have h3 n : ∃ s, HasSum (F n) s ∧ |s - jT n| ≤ 320 * q * jT n := by
    obtain ⟨v, hv⟩ : ∃ v, (n : ℝ) + 1 = exp v := ⟨_, (Real.exp_log (by positivity)).symm⟩
    have e : jT n = 19 / 100 / exp (3 / 2 * v) := by rw [jT, coupling, hv, ← Real.exp_half, ← Real.exp_add]; /-> ⊢ 19 / 100 / rexp (v + v / 2) = 19 / 100 / rexp (3 / 2 * v) -/ ring_nf
    obtain ⟨s, a, b⟩ := poisson h0 h1 (by linarith) ((u - v) / δ)
    --> ha : HasSum j a✝;  a1 : a✝ ≤ 1 / 2;  s : ℝ;  a : HasSum (fun n => bump (δ * ((u - v) / δ + ↑n))) s
    --> b : |s - √π / 2 / δ| ≤ 160 * q / δ
    have j0 : 0 < jT n := by rw [e]; /-> ⊢ 0 < 19 / 100 / rexp (3 / 2 * v) -/ positivity
    refine ⟨_, (a.mul_left (jT n * 2 * δ / √π)).congr_fun fun i => ?_, ?_⟩
    --> i : ℤ  ⊢ F n i = jT n * 2 * δ / √π * bump (δ * ((u - v) / δ + ↑i))
    · rw [show δ * ((u - v) / δ + i) = u + δ * i - v by field, bump, neg_sub, sub_eq_add_neg v, Real.exp_add, ← hv]
      --> ⊢ F n i = jT n * 2 * δ / √π * (rexp (-(3 / 2 * (u + δ * ↑i - v))) * rexp (-((↑n + 1) * rexp (-(u + δ * ↑i)))))
      simp only [F, fineC, e, mul_sub, neg_sub, Real.exp_sub, add_mul, one_mul, Real.exp_neg, Real.exp_add, Real.exp_nat_mul, inv_pow]
      --> ⊢ 19 / 50 / √π * δ * (rexp (3 / 2 * (u + δ * ↑i)))⁻¹ * (rexp (rexp u * rexp (δ * ↑i))⁻¹)⁻¹ * (rexp (rexp u * rexp (δ * ↑i))⁻¹ ^ n)⁻¹ = 19 / 100 / rexp (3 / 2 * v) * 2 * δ / √π * (rexp (3 / 2 * v) / rexp (3 / 2 * (u + δ * ↑i)) * (rexp (rexp u * rexp (δ * ↑i))⁻¹ ^ n * rexp (rexp u * rexp (δ * ↑i))⁻¹)⁻¹)
      field
    --> ⊢ |jT n * 2 * δ / √π * s - jT n| ≤ 320 * q * jT n
    rw [show jT n * 2 * δ / √π * s - jT n = jT n * 2 * δ / √π * (s - √π / 2 / δ) by field]
    --> ⊢ |jT n * 2 * δ / √π * (s - √π / 2 / δ)| ≤ 320 * q * jT n
    grw [abs_mul, b, abs_of_pos (by positivity), ← show 1 ≤ π by linarith [Real.two_le_pi], Real.sqrt_one]
    --> ⊢ jT n * 2 * δ / 1 * (160 * q / δ) ≤ 320 * q * jT n
    apply le_of_eq; /-> ⊢ jT n * 2 * δ / 1 * (160 * q / δ) = 320 * q * jT n -/ field
  choose s hs h3 using h3
  --> s : ℕ → ℝ;  hs : ∀ (n : ℕ), HasSum (F n) (s n);  h3 : ∀ (n : ℕ), |s n - jT n| ≤ 320 * q * jT n
  have s1 n : HasSum (fun i : ℕ => F n i) _ := ((hs n).summable.comp_injective Nat.cast_injective).hasSum
  --> s1 : ∀ (n : ℕ), HasSum (fun i => F n ↑i) (∑' (b : ℕ), (F n ∘ Nat.cast) b)
  have s2 n : HasSum (fun i : ℕ => F n (-(i + 1))) _ := ((hs n).summable.comp_injective @Int.negSucc.inj).hasSum
  --> s2 : ∀ (n : ℕ), HasSum (fun i => F n (-(↑i + 1))) (∑' (b : ℕ), (F n ∘ Int.negSucc) b)
  have h4 n : HasSum (fun i : ℕ => F n (i + M : ℕ) + F n (-(i + 1))) (s n - j n) := by
    rw [(hs n).unique ((s1 n).of_nat_of_neg_add_one (s2 n)), add_sub_right_comm, hj]
    --> ⊢ HasSum … (∑' (b : ℕ), (F n ∘ Nat.cast) b - expSum M (fun i => fineC δ (u + δ * ↑i)) (fun i => rexp (-rexp (-(u + δ * ↑i)))) n + ∑' (b : ℕ), (F n ∘ Int.negSucc) b)
    exact ((hasSum_nat_add_iff' M).2 (s1 n)).add (s2 n)
  have h5 n : 0 ≤ s n - j n := (h4 n).nonneg fun _ => by unfold F fineC; /-> n : ℕ  ⊢ 0 ≤ 19 / 50 / √π * δ * rexp (-(3 / 2 * (u + δ * ↑↑(x✝ + M)))) * rexp (-rexp (-(u + δ * ↑↑(x✝ + M)))) * rexp (-rexp (-(u + δ * ↑↑(x✝ + M)))) ^ n + 19 / 50 / √π * δ * rexp (-(3 / 2 * (u + δ * ↑(-(↑x✝ + 1))))) * rexp (-rexp (-(u + δ * ↑(-(↑x✝ + 1))))) * rexp (-rexp (-(u + δ * ↑(-(↑x✝ + 1))))) ^ n -/ positivity
  have h6 : ∑ n ∈ range N, (s n - j n) ≤ δ * (exp (-(u + δ * M) / 2) + p.factorial * exp ((p - 3 / 2) * u)) / (1 - exp (-δ / 2)) := by
    refine hasSum_le (fun i => ?_) (hasSum_sum fun n _ => h4 n)
      ((hasSum_geometric_of_lt_one (Real.exp_nonneg _) (by simp; linarith)).mul_left _)
    --> i : ℕ  ⊢ ∑ i_1 ∈ range N, (F i_1 ↑(i + M) + F i_1 (-(↑i + 1))) ≤ … * rexp (-δ / 2) ^ i
    unfold F
    --> ⊢ ∑ i_1 ∈ range N, (fineC δ (u + δ * ↑↑(i + M)) * rexp (-rexp (-(u + δ * ↑↑(i + M)))) ^ i_1 + fineC δ (u + δ * ↑(-(↑i + 1))) * rexp (-rexp (-(u + δ * ↑(-(↑i + 1))))) ^ i_1) ≤ …
    grw [sum_add_distrib, fine_sum_le h0 (u + δ * ((i + M : ℕ) : ℤ)) N 1 one_pos, fine_sum_le h0 _ N p (by omega)]
    --> ⊢ δ * ↑(Nat.factorial 1) * rexp ((↑1 - 3 / 2) * (u + δ * ↑↑(i + M))) + δ * ↑p.factorial * rexp ((↑p - 3 / 2) * (u + δ * ↑(-(↑i + 1)))) ≤ …
    have : (2 : ℝ) ≤ p := by exact_mod_cast hp
    simp only [mul_add δ, add_mul (δ * _), mul_assoc, ← Real.exp_nat_mul, ← Real.exp_add, Nat.factorial_one, Nat.cast_one, one_mul]
    --> ⊢ δ * rexp ((1 - 3 / 2) * (u + δ * ↑↑(i + M))) + δ * (↑p.factorial * …) ≤ δ * rexp (-(u + δ * ↑M) / 2 + ↑i * (-δ / 2)) + δ * (↑p.factorial * rexp ((↑p - 3 / 2) * u + ↑i * (-δ / 2)))
    gcongr δ * exp ?_ + δ * (_ * exp ?_) <;> push_cast <;> nlinarith [mul_nonneg h0.le i.cast_nonneg]
  have h7 n : |jT n - j n| ≤ 640 * q * j n + 2 * (s n - j n) := by
    have := abs_sub_le (jT n) (s n) (j n)
    --> this : |jT n - j n| ≤ |jT n - s n| + |s n - j n|
    rw [abs_of_nonneg (h5 n), abs_sub_comm _ (s n)] at this
    --> this : |jT n - j n| ≤ |s n - jT n| + (s n - j n)
    nlinarith [h3 n, le_abs_self (jT n - j n), abs_nonneg (jT n - j n)]
  grw [sum_le_sum fun n _ => h7 n, sum_add_distrib, ← mul_sum, ← mul_sum, h6,
    sum_le_hasSum _ (fun n _ => hj ▸ (fine_nodes h0 M u).nonneg n) ha, a1, fineErr]
  --> ⊢ 640 * q * (1 / 2) + 2 * (δ * (rexp (-(u + δ * ↑M) / 2) + ↑p.factorial * rexp ((↑p - 3 / 2) * u)) / (1 - rexp (-δ / 2))) ≤ 320 * q + 2 * (δ * (rexp (-(u + δ * ↑M) / 2) + ↑p.factorial * rexp ((↑p - 3 / 2) * u)) / (1 - rexp (-δ / 2)))
  linarith

end IS
end
end

section -- A.LeeYang


/-! The Lee-Yang theorem, and bounds on the susceptibility from the pressure at a few fields. -/

open Finset Filter Topology Problem
noncomputable section
namespace IS

variable {j : ℕ → ℝ} {A θ φ κ : ℝ} {V : Finset ℤ}

lemma quadratic_ne {a b d : ℂ} (H : ∀ z : ℂ, ‖z‖ ≤ 1 → a + b * z + d * z ^ 2 ≠ 0) (h1 : θ ^ 2 ≤ 1) :
    a + θ * b + d ≠ 0 := by
  have ha : a ≠ 0 := by simpa using H 0
  obtain ⟨s, hs⟩ := IsAlgClosed.exists_pow_nat_eq (b ^ 2 - 4 * a * d) two_pos
  --> s : ℂ;  hs : s ^ 2 = b ^ 2 - 4 * a * d
  obtain ⟨x, y, rfl, rfl⟩ : ∃ x y, b = a * (x + y) ∧ d = a * (x * y) :=
    ⟨(b + s) / (2 * a), (b - s) / (2 * a), by field, by field_simp; /-> ⊢ d * a * 2 ^ 2 = (b + s) * (b - s) -/ linear_combination hs⟩
  --> ⊢ a + ↑θ * (a * (x + y)) + a * (x * y) ≠ 0
  have h2 z (hz : z = x ∨ z = y) : ‖z‖ < 1 := by
    by_contra! h
    --> h : 1 ≤ ‖z‖  ⊢ False
    have : z ≠ 0 := norm_pos_iff.1 (by linarith)
    exact H (-z⁻¹) (by simpa using inv_le_one_of_one_le₀ h) (by rcases hz with rfl | rfl <;> field)
  have hx := h2 x (.inl rfl)
  --> hx : ‖x‖ < 1
  have hy := h2 y (.inr rfl)
  --> hy : ‖y‖ < 1
  have h3 : ‖θ + x‖ ≤ ‖1 + θ * x‖ := by
    have : ‖x‖ ^ 2 ≤ 1 := pow_le_one₀ (norm_nonneg _) hx.le
    apply le_of_sq_le_sq _ (norm_nonneg _)
    --> ⊢ ‖↑θ + x‖ ^ 2 ≤ ‖1 + ↑θ * x‖ ^ 2
    simp [Complex.sq_norm, Complex.normSq_apply] at this ⊢
    --> this : x.re * x.re + x.im * x.im ≤ 1
    --> ⊢ (θ + x.re) * (θ + x.re) + x.im * x.im ≤ (1 + θ * x.re) * (1 + θ * x.re) + θ * x.im * (θ * x.im)
    nlinarith [mul_nonneg (sub_nonneg.2 h1) (sub_nonneg.2 this)]
  intro h
  --> h : a + ↑θ * (a * (x + y)) + a * (x * y) = 0  ⊢ False
  have h4 : 1 + θ * x = -y * (θ + x) := mul_left_cancel₀ ha (by linear_combination h)
  have h5 : θ + x = 0 := by
    rw [h4, norm_mul, norm_neg] at h3
    --> h3 : ‖↑θ + x‖ ≤ ‖y‖ * ‖↑θ + x‖
    exact norm_le_zero_iff.1 (by nlinarith)
  have h6 : ‖θ * x‖ = 1 := by rw [show θ * x = -1 by linear_combination h4 - y * h5]; /-> ⊢ ‖-1‖ = 1 -/ simp
  simp at h6 h1
  --> h6 : |θ| * ‖x‖ = 1;  h1 : |θ| ≤ 1
  nlinarith [norm_nonneg x]

def Stable (V : Finset ℤ) (e : Finset ℤ → ℝ) : Prop :=
  ∀ z : ℤ → ℂ, (∀ x, ‖z x‖ < 1) → ∑ S ∈ V.powerset, Complex.exp (e S) * ∏ x ∈ S, z x ≠ 0

lemma Stable.edge {e : Finset ℤ → ℝ} (H : Stable V e) {x y : ℤ} (hxy : x ≠ y) {J : ℝ} (hJ : 0 ≤ J) :
    Stable V fun S => J * (spin S x * spin S y) + e S := fun z hz => by
  --> ⊢ ∑ S ∈ V.powerset, Complex.exp ↑((fun S => J * (spin S x * spin S y) + e S) S) * ∏ x ∈ S, z x ≠ 0
  let c (n : ℕ) := ∑ S ∈ V.powerset,
    if (if x ∈ S then 1 else 0) + (if y ∈ S then 1 else 0) = n then Complex.exp (e S) * ∏ x ∈ S, z x else 0
  refine ne_of_eq_of_ne ?_ (mul_ne_zero (Complex.exp_ne_zero J) (quadratic_ne (a := c 0) (b := c 1) (d := c 2)
    (θ := Real.exp (-J - J)) (fun w hw => ne_of_eq_of_ne ?_
      (H (fun u => z u * (if u = x then w else 1) * if u = y then w else 1) fun u => ?_)) (by simpa)))
  --> ⊢ … = Complex.exp ↑J * (c 0 + ↑(Real.exp (-J - J)) * c 1 + c 2)
  · simp only [c, mul_sum, ← sum_add_distrib]
    refine sum_congr rfl fun S _ => ?_
    --> S : Finset ℤ;  x✝ : S ∈ V.powerset  ⊢ (long)
    by_cases hx : x ∈ S <;> by_cases hy : y ∈ S <;>
      simp [spin, hx, hy, Complex.exp_add, Complex.exp_sub] <;> field
  --> w : ℂ;  hw : ‖w‖ ≤ 1
  --> ⊢ c 0 + c 1 * w + c 2 * w ^ 2 = ∑ S ∈ V.powerset, Complex.exp ↑(e S) * ∏ x_1 ∈ S, (z x_1 * if x_1 = x then w else 1) * if x_1 = y then w else 1
  · simp only [c, sum_mul, ← sum_add_distrib, prod_mul_distrib, prod_ite_eq']
    refine sum_congr rfl fun S _ => ?_
    --> S : Finset ℤ;  x✝ : S ∈ V.powerset  ⊢ (long)
    by_cases hx : x ∈ S <;> by_cases hy : y ∈ S <;> simp [hx, hy] <;> ring
  --> w : ℂ;  hw : ‖w‖ ≤ 1;  u : ℤ  ⊢ ‖(z u * if u = x then w else 1) * if u = y then w else 1‖ < 1
  · have := (mul_le_of_le_one_right (norm_nonneg _) hw).trans_lt (hz u)
    --> this : ‖z u‖ * ‖w‖ < 1
    split_ifs <;> first | omega | simp [this, hz u]

lemma stable (hj : ∀ n, 0 ≤ j n) : Stable V (pairE j V) := by
  suffices ∀ E : Finset (ℤ × ℤ), Stable V fun S => ∑ p ∈ E, cp j (p.1 - p.2) / 2 * (spin S p.1 * spin S p.2) by
    --> this : ∀ (E : Finset (ℤ × ℤ)), Stable V fun S => ∑ p ∈ E, cp j (p.1 - p.2) / 2 * (spin S p.1 * spin S p.2)
    convert this (V ×ˢ V) using 2
    --> ⊢ pairE j V x✝ = ∑ p ∈ V ×ˢ V, cp j (p.1 - p.2) / 2 * (spin x✝ p.1 * spin x✝ p.2)
    simp only [pairE, sum_product, sum_div, div_mul_eq_mul_div]
  intro E
  --> E : Finset (ℤ × ℤ)
  induction E using Finset.induction_on with
  | empty =>
    --> ⊢ Stable V fun S => ∑ p ∈ ∅, cp j (p.1 - p.2) / 2 * (spin S p.1 * spin S p.2)
    intro z hz
    --> z : ℤ → ℂ;  hz : ∀ (x : ℤ), ‖z x‖ < 1
    --> ⊢ ∑ S ∈ V.powerset, Complex.exp ↑((fun S => …) S) * ∏ x ∈ S, z x ≠ 0
    simp only [sum_empty, Complex.ofReal_zero, Complex.exp_zero, one_mul, ← prod_one_add]
    --> ⊢ ∏ i ∈ V, (1 + z i) ≠ 0
    exact prod_ne_zero_iff.2 fun x _ h => by simpa [eq_neg_of_add_eq_zero_right h] using hz x
  | insert p E hp ih =>
    --> p : ℤ × ℤ;  hp : p ∉ E
    --> ih : Stable V fun S => ∑ p ∈ E, cp j (p.1 - p.2) / 2 * (spin S p.1 * spin S p.2)
    --> ⊢ Stable V fun S => ∑ p ∈ insert p E, cp j (p.1 - p.2) / 2 * (spin S p.1 * spin S p.2)
    simp only [sum_insert hp]
    --> ⊢ Stable V fun S => … + ∑ p ∈ E, cp j (p.1 - p.2) / 2 * (spin S p.1 * spin S p.2)
    by_cases h : p.1 = p.2
    --> h : p.1 = p.2
    · simpa [h]
    --> h : ¬p.1 = p.2
    exact ih.edge h (div_nonneg (cp_nonneg hj _) zero_le_two)

open Polynomial in
lemma exists_roots (hj : ∀ n, 0 ≤ j n) (V : Finset ℤ) : ∃ (c : ℂ) (r : Fin #V → ℂ), (∀ i, ‖r i‖ = 1) ∧
    ∀ h, Zc j V (fun _ => h) = c * ∏ i, (Complex.exp (-h) - r i * Complex.exp h) := by
  let P : ℂ[X] := ∑ S ∈ V.powerset, monomial #S (Complex.exp (pairE j V S))
  have h1 : P.coeff #V = Complex.exp (pairE j V ∅) := by
    rw [finsetSum_coeff, sum_eq_single_of_mem V (by simp)]
    --> ⊢ ((monomial #V) (Complex.exp ↑(pairE j V V))).coeff #V = Complex.exp ↑(pairE j V ∅)
    · simp +contextual [pairE, spin]
    --> ⊢ ∀ b ∈ V.powerset, b ≠ V → ((monomial #b) (Complex.exp ↑(pairE j V b))).coeff #V = 0
    exact fun S hS h => coeff_monomial_of_ne _ fun e => h (eq_of_subset_of_card_le (by simpa using hS) e.le)
  have h2 : P.natDegree = #V := natDegree_eq_of_le_of_coeff_ne_zero
    (natDegree_sum_le_of_forall_le _ _ fun S hS => (natDegree_monomial_le _).trans (card_le_card (by simpa using hS)))
    (by simp [h1])
  obtain ⟨r, hr⟩ : ∃ r : Fin #V → ℂ, ∀ z, P.eval z = P.coeff #V * ∏ i, (z - r i) := by
    have s := IsAlgClosed.splits P
    --> s : P.Splits
    obtain ⟨l, hl⟩ := Quot.exists_rep P.roots
    --> l : List ℂ;  hl : Quot.mk (⇑(List.isSetoid ℂ)) l = P.roots
    rw [← h2, ← leadingCoeff, s.natDegree_eq_card_roots, ← hl]
    --> ⊢ ∃ r, ∀ (z : ℂ), eval z P = P.leadingCoeff * ∏ i, (z - r i)
    exact ⟨fun i : Fin l.length => l[i.1], fun z => by
      --> z : ℂ  ⊢ eval z P = P.leadingCoeff * ∏ i, (z - (fun i => l[↑i]) i)
      rw [s.eval_eq_prod_roots, ← hl]; /-> ⊢ P.leadingCoeff * (Multiset.map (fun x => z - x) (Quot.mk (⇑(List.isSetoid ℂ)) l)).prod = … -/ exact congrArg _ (Fin.prod_univ_fun_getElem l _).symm⟩
  simp only [h1] at hr
  --> hr : ∀ (z : ℂ), eval z P = Complex.exp ↑(pairE j V ∅) * ∏ i, (z - r i)
  simp only [P, eval_finsetSum, eval_monomial] at hr
  --> hr : ∀ (z : ℂ), ∑ x ∈ V.powerset, Complex.exp ↑(pairE j V x) * z ^ #x = Complex.exp ↑(pairE j V ∅) * ∏ i, (z - r i)
  have h3 i : 1 ≤ ‖r i‖ := not_lt.1 fun h => stable (V := V) hj _ (fun _ => h) (by
    --> i : Fin #V;  h : ‖r i‖ < 1  ⊢ ∑ S ∈ V.powerset, Complex.exp ↑(pairE j V S) * ∏ x ∈ S, r i = 0
    simp only [prod_const, hr]; /-> ⊢ Complex.exp ↑(pairE j V ∅) * ∏ i_1, (r i - r i_1) = 0 -/ rw [prod_eq_zero (mem_univ i) (sub_self _), mul_zero])
  have h4 : ∏ i, ‖r i‖ = 1 := by simpa [zero_pow_eq] using congrArg norm (hr 0)
  refine ⟨Complex.exp (pairE j V ∅), r, fun i => le_antisymm ?_ (h3 i), fun h => ?_⟩
  --> i : Fin #V  ⊢ ‖r i‖ ≤ 1
  · rw [← h4, ← mul_prod_erase _ _ (mem_univ i)]
    --> ⊢ ‖r i‖ ≤ ‖r i‖ * ∏ x ∈ univ.erase i, ‖r x‖
    exact le_mul_of_one_le_right (norm_nonneg _) (one_le_prod fun i _ => h3 i)
  --> h : ℂ
  --> ⊢ (Zc j V fun x => h) = Complex.exp ↑(pairE j V ∅) * ∏ i, (Complex.exp (-h) - r i * Complex.exp h)
  have e i : Complex.exp (-h) - r i * Complex.exp h = (Complex.exp (-2 * h) - r i) * Complex.exp h := by
    rw [sub_mul, ← Complex.exp_add]; /-> ⊢ Complex.exp (-h) - r i * Complex.exp h = Complex.exp (-2 * h + h) - r i * Complex.exp h -/ ring_nf
  simp only [e, prod_mul_distrib, ← mul_assoc, ← hr, sum_mul]
  --> ⊢ (Zc j V fun x => h) = ∑ i ∈ V.powerset, Complex.exp ↑(pairE j V i) * Complex.exp (-2 * h) ^ #i * ∏ x, Complex.exp h
  refine sum_congr rfl fun S hS => ?_
  --> S : Finset ℤ;  hS : S ∈ V.powerset
  --> ⊢ Complex.exp (↑(pairE j V S) + ∑ x ∈ V, (fun x => h) x * ↑(spin S x)) = Complex.exp ↑(pairE j V S) * Complex.exp (-2 * h) ^ #S * ∏ x, Complex.exp h
  have e x : h * spin S x = (if x ∈ S then -2 * h else 0) + h := by unfold spin; /-> ⊢ h * ↑(if x ∈ S then -1 else 1) = (if x ∈ S then -2 * h else 0) + h -/ split_ifs <;> push_cast <;> ring
  simp [e, sum_add_distrib, inter_eq_right.2 (mem_powerset.1 hS), ← Complex.exp_nat_mul, Complex.exp_add, mul_assoc]

lemma Weak.lee_yang (W : Weak j A) (H : Strip A θ φ κ) (h0 : 0 ≤ θ) {X : ℝ} (hX : 2 ≤ X * (1 - Real.cos (2 * θ)))
    (V : Finset ℤ) : ∃ x : Fin #V → ℝ, (∀ i, 0 ≤ x i ∧ x i ≤ X) ∧
    ∀ h, 2 * (Real.log (Zr j h V) - Real.log (Zr j 0 V)) = ∑ i, Real.log (1 + x i * Real.sinh h ^ 2) := by
  obtain ⟨c, r, h1, e⟩ := exists_roots W.nonneg V
  --> c : ℂ;  r : Fin #V → ℂ;  h1 : ∀ (i : Fin #V), ‖r i‖ = 1
  --> e : ∀ (h : ℂ), (Zc j V fun x => h) = c * ∏ i, (Complex.exp (-h) - r i * Complex.exp h)
  have X0 : 0 < X := by nlinarith [Real.cos_le_one (2 * θ)]
  have h2 i : 2 ≤ X * (1 - (r i).re) := by
    have r0 : r i ≠ 0 := norm_pos_iff.1 (by simp [h1])
    suffices 2 * θ ≤ |(r i).arg| by
      --> this : 2 * θ ≤ |(r i).arg|
      have := Real.cos_le_cos_of_nonneg_of_le_pi (by positivity) (Complex.abs_arg_le_pi _) this
      --> this : Real.cos |(r i).arg| ≤ Real.cos (2 * θ)
      rw [Real.cos_abs, Complex.cos_arg r0, h1] at this
      --> this : (r i).re / 1 ≤ Real.cos (2 * θ)
      nlinarith
    by_contra! h
    --> h : |(r i).arg| < 2 * θ  ⊢ False
    refine W.zero_free (V := V) (h := -Complex.log (r i) / 2) H (by simp [abs_div, Complex.log_im]; linarith) ?_
    --> ⊢ (Zc j V fun x => -Complex.log (r i) / 2) = 0
    rw [e, prod_eq_zero (mem_univ i), mul_zero]
    --> ⊢ Complex.exp (-(-Complex.log (r i) / 2)) - r i * Complex.exp (-Complex.log (r i) / 2) = 0
    nth_rw 2 [← Complex.exp_log r0]
    --> ⊢ … - Complex.exp (Complex.log (r i)) * … = 0
    rw [← Complex.exp_add]; /-> ⊢ Complex.exp (-(-Complex.log (r i) / 2)) - Complex.exp (Complex.log (r i) + -Complex.log (r i) / 2) = 0 -/ ring_nf
  have h3 i : 0 < 1 - (r i).re := by nlinarith [h2 i]
  refine ⟨fun i => 2 / (1 - (r i).re), fun i => ⟨(div_pos two_pos (h3 i)).le, (div_le_iff₀ (h3 i)).2 (h2 i)⟩, fun h => ?_⟩
  --> h : ℝ  ⊢ … = ∑ i, Real.log (1 + (fun i => 2 / (1 - (r i).re)) i * Real.sinh h ^ 2)
  have e2 h : Zr j h V ^ 2 = (‖c‖ ^ 2 * ∏ i, 2 * (1 - (r i).re)) * ∏ i, (1 + 2 / (1 - (r i).re) * Real.sinh h ^ 2) := by
    rw [← Complex.norm_of_nonneg Zr_pos.le, ← Zc_real, e, norm_mul, norm_prod, mul_pow, ← prod_pow, mul_assoc, ← prod_mul_distrib]
    --> ⊢ ‖c‖ ^ 2 * ∏ x, ‖Complex.exp (-↑h) - r x * Complex.exp ↑h‖ ^ 2 = ‖c‖ ^ 2 * ∏ x, 2 * (1 - (r x).re) * (1 + 2 / (1 - (r x).re) * Real.sinh h ^ 2)
    congr! 2 with i
    --> i : Fin #V;  a✝ : i ∈ univ
    --> ⊢ ‖Complex.exp (-↑h) - r i * Complex.exp ↑h‖ ^ 2 = 2 * (1 - (r i).re) * (1 + 2 / (1 - (r i).re) * Real.sinh h ^ 2)
    have h4 : (r i).im ^ 2 = 1 - (r i).re ^ 2 := by rw [← Complex.sq_norm_sub_sq_re, h1, one_pow]
    have := h3 i
    --> this : 0 < 1 - (r i).re
    rw [← Complex.ofReal_neg, ← Complex.ofReal_exp, ← Complex.ofReal_exp, Complex.sq_norm, Complex.normSq_apply]
    --> ⊢ (↑(Real.exp (-h)) - r i * ↑(Real.exp h)).re * (↑(Real.exp (-h)) - r i * ↑(Real.exp h)).re + (↑(Real.exp (-h)) - r i * ↑(Real.exp h)).im * (↑(Real.exp (-h)) - r i * ↑(Real.exp h)).im = …
    simp [-Complex.ofReal_exp, ← sq, mul_pow, h4, Real.sinh_eq]
    --> ⊢ (Real.exp (-h) - (r i).re * Real.exp h) ^ 2 + (1 - (r i).re ^ 2) * Real.exp h ^ 2 = 2 * (1 - (r i).re) * (1 + 2 / (1 - (r i).re) * ((Real.exp h - Real.exp (-h)) / 2) ^ 2)
    rw [Real.exp_neg]; /-> ⊢ ((Real.exp h)⁻¹ - (r i).re * Real.exp h) ^ 2 + (1 - (r i).re ^ 2) * Real.exp h ^ 2 = 2 * (1 - (r i).re) * (1 + 2 / (1 - (r i).re) * ((Real.exp h - (Real.exp h)⁻¹) / 2) ^ 2) -/ field
  have e3 := e2 0
  --> e3 : Zr j 0 V ^ 2 = (‖c‖ ^ 2 * ∏ i, 2 * (1 - (r i).re)) * ∏ i, (1 + 2 / (1 - (r i).re) * Real.sinh 0 ^ 2)
  simp only [Real.sinh_zero, zero_pow two_ne_zero, mul_zero, add_zero, prod_const_one, mul_one] at e3
  --> e3 : Zr j 0 V ^ 2 = ‖c‖ ^ 2 * ∏ i, 2 * (1 - (r i).re)
  have h5 i : 1 + 2 / (1 - (r i).re) * Real.sinh h ^ 2 ≠ 0 := by have := h3 i; /-> this : 0 < 1 - (r i).re -/ positivity
  have := congrArg Real.log (e2 h)
  --> this : Real.log (Zr j h V ^ 2) = Real.log ((‖c‖ ^ 2 * ∏ i, 2 * (1 - (r i).re)) * ∏ i, (1 + 2 / (1 - (r i).re) * Real.sinh h ^ 2))
  rw [← e3, Real.log_mul (pow_pos Zr_pos 2).ne' (prod_ne_zero_iff.2 fun i _ => h5 i), Real.log_prod fun i _ => h5 i] at this
  --> this : Real.log (Zr j h V ^ 2) = Real.log (Zr j 0 V ^ 2) + ∑ i, Real.log (1 + 2 / (1 - (r i).re) * Real.sinh h ^ 2)
  simp at this; /-> this : 2 * Real.log (Zr j h V) = 2 * Real.log (Zr j 0 V) + ∑ i, Real.log (1 + 2 / (1 - (r i).re) * Real.sinh h ^ 2) -/ linarith

lemma var_eq_sum {n : ℕ} {x : Fin n → ℝ} (h0 : ∀ i, 0 ≤ x i)
    (e : ∀ h, 2 * (Real.log (Zr j h V) - Real.log (Zr j 0 V)) = ∑ i, Real.log (1 + x i * Real.sinh h ^ 2)) :
    cov j 0 V (total V) (total V) = ∑ i, x i := by
  have h1 i h : 1 + x i * Real.sinh h ^ 2 ≠ 0 := by have := h0 i; /-> this : 0 ≤ x i -/ positivity
  have d i h := (((Real.hasDerivAt_sinh h).fun_pow 2).const_mul (x i)).const_add 1
  --> d : ∀ (i : Fin n) (h : ℝ), HasDerivAt (fun x_1 => 1 + x i * Real.sinh x_1 ^ 2) (x i * (↑2 * Real.sinh h ^ (2 - 1) * Real.cosh h)) h
  have e1 h : av j h V (total V) = ∑ i, x i * (Real.sinh h * Real.cosh h) / (1 + x i * Real.sinh h ^ 2) := by
    have := ((@hasDerivAt_logZ j h V).sub_const (Real.log (Zr j 0 V))).const_mul 2
    --> this : HasDerivAt (fun y => 2 * (Real.log (Zr j y V) - Real.log (Zr j 0 V))) (2 * av j h V (total V)) h
    simp only [e] at this
    --> this : HasDerivAt (fun y => ∑ i, Real.log (1 + x i * Real.sinh y ^ 2)) (2 * av j h V (total V)) h
    apply mul_left_cancel₀ two_ne_zero
    --> ⊢ 2 * av j h V (total V) = 2 * ∑ i, x i * (Real.sinh h * Real.cosh h) / (1 + x i * Real.sinh h ^ 2)
    rw [mul_sum]
    --> ⊢ 2 * av j h V (total V) = ∑ i, 2 * (x i * (Real.sinh h * Real.cosh h) / (1 + x i * Real.sinh h ^ 2))
    exact this.unique (.fun_sum fun i _ => ((d i h).log (h1 i h)).congr_deriv (by ring))
  refine (hasDerivAt_av _).unique ?_
  --> ⊢ HasDerivAt (fun x => av j x V (total V)) (∑ i, x i) 0
  simp only [e1]
  --> ⊢ HasDerivAt (fun x_1 => ∑ i, x i * (Real.sinh x_1 * Real.cosh x_1) / (1 + x i * Real.sinh x_1 ^ 2)) (∑ i, x i) 0
  exact .fun_sum fun i _ =>
    ((((Real.hasDerivAt_sinh 0).mul (Real.hasDerivAt_cosh 0)).const_mul _).div (d i 0) (h1 i 0)).congr_deriv (by simp)

/-- `s` is the sign of the bound. -/
lemma value_le (W : Weak jT A) (H : Strip A θ φ κ) (h0 : 0 ≤ θ) {X : ℝ} (hX : 2 ≤ X * (1 - Real.cos (2 * θ)))
    (s : ℝ) (I : Finset ℕ) (c h : ℕ → ℝ)
    (hc : ∀ x, 0 ≤ x → x ≤ X → s ≤ ∑ k ∈ I, c k * (Real.sinh (h k) ^ 2 / (1 + x * Real.sinh (h k) ^ 2))) :
    s * value ≤ ∑ k ∈ I, c k * (2 * (pr jT (h k) - pr jT 0)) := by
  have h1 x (hx : 0 ≤ x ∧ x ≤ X) : s * x ≤ ∑ k ∈ I, c k * Real.log (1 + x * Real.sinh (h k) ^ 2) := by
    have d x (hx : 0 ≤ x) := HasDerivAt.fun_sum (u := I) (x := x) fun k _ =>
      (((hasDerivAt_mul_const (Real.sinh (h k) ^ 2)).const_add 1).log (by positivity)).const_mul (c k)
    --> d : ∀ (x : ℝ), 0 ≤ x → HasDerivAt (fun y => ∑ i ∈ I, c i * Real.log (1 + y * Real.sinh (h i) ^ 2)) (∑ i ∈ I, c i * (Real.sinh (h i) ^ 2 / (1 + x * Real.sinh (h i) ^ 2))) x
    rcases hx.1.eq_or_lt with rfl | h1
    --> hx : 0 ≤ 0 ∧ 0 ≤ X  ⊢ s * 0 ≤ ∑ k ∈ I, c k * Real.log (1 + 0 * Real.sinh (h k) ^ 2)
    · simp
    --> h1 : 0 < x
    obtain ⟨y, hy, e⟩ := exists_hasDerivAt_eq_slope _ _ h1 (fun y hy => (d y hy.1).continuousAt.continuousWithinAt)
      fun y hy => d y hy.1.le
    --> y : ℝ;  hy : y ∈ Set.Ioo 0 x
    --> e : ∑ i ∈ I, c i * (Real.sinh (h i) ^ 2 / (1 + y * Real.sinh (h i) ^ 2)) = (∑ i ∈ I, c i * Real.log (1 + x * Real.sinh (h i) ^ 2) - ∑ i ∈ I, c i * Real.log (1 + 0 * Real.sinh (h i) ^ 2)) / (x - 0)
    simpa [le_div_iff₀ h1] using (hc y hy.1.le (hy.2.le.trans hx.2)).trans_eq e
  refine le_of_tendsto_of_tendsto' (((tendsto_value W).mono_left ult_le).const_mul s)
    (tendsto_finsetSum _ fun k _ => (((W.tendsto _).sub (W.tendsto 0)).const_mul 2).const_mul _) fun N => ?_
  --> N : ℕ
  --> ⊢ s * (cov jT 0 (seg N) (total (seg N)) (total (seg N)) / ↑N) ≤ ∑ c_1 ∈ I, c c_1 * (2 * (Real.log (Zr jT (h c_1) (seg N)) / ↑N - Real.log (Zr jT 0 (seg N)) / ↑N))
  obtain ⟨x, hx, e⟩ := W.lee_yang H h0 hX (seg N)
  --> x : Fin #(seg N) → ℝ;  hx : ∀ (i : Fin #(seg N)), 0 ≤ x i ∧ x i ≤ X
  --> e : ∀ (h : ℝ), 2 * (Real.log (Zr jT h (seg N)) - Real.log (Zr jT 0 (seg N))) = ∑ i, Real.log (1 + x i * Real.sinh h ^ 2)
  simp only [← sub_div, ← mul_div_assoc, ← sum_div, e, var_eq_sum (hx · |>.1) e, mul_sum]
  --> ⊢ (∑ i, s * x i) / ↑N ≤ (∑ i ∈ I, ∑ i_1, c i * Real.log (1 + x i_1 * Real.sinh (h i) ^ 2)) / ↑N
  rw [sum_comm]
  --> ⊢ (∑ i, s * x i) / ↑N ≤ (∑ y, ∑ x_1 ∈ I, c x_1 * Real.log (1 + x y * Real.sinh (h x_1) ^ 2)) / ↑N
  gcongr with i
  --> i : Fin #(seg N);  a✝ : i ∈ univ
  --> ⊢ s * x i ≤ ∑ x_1 ∈ I, c x_1 * Real.log (1 + x i * Real.sinh (h x_1) ^ 2)
  exact h1 _ (hx i)

def residue (k : ℕ) (y r : ℕ → ℝ) (i : ℕ) : ℝ :=
  -(∏ l ∈ range k, (-(1 / y i) - r l)) / ∏ l ∈ range k, if l = i then 1 else 1 / y l - 1 / y i

open Polynomial Lagrange in
lemma partial_fractions {k : ℕ} {y : ℕ → ℝ} (r : ℕ → ℝ) (h0 : ∀ i < k, 0 < y i) (h1 : ∀ i < k, ∀ l < i, y l < y i)
    {x : ℝ} (hx : 0 ≤ x) : ∑ i ∈ range k, residue k y r i * (y i / (1 + x * y i)) =
      1 - (∏ l ∈ range k, (x - r l)) / ∏ l ∈ range k, (x + 1 / y l) := by
  let v i := -(1 / y i)
  have inj : Set.InjOn v (range k) := fun i hi l hl e => by
    --> i : ℕ;  hi : i ∈ ↑(range k);  l : ℕ;  hl : l ∈ ↑(range k);  e : v i = v l  ⊢ i = l
    simp [v] at hi hl e
    --> hi : i < k;  hl : l < k;  e : y i = y l
    rcases lt_trichotomy i l with h | h | h
    --> h : i < l
    exacts [absurd e (h1 l hl i h).ne, h, absurd e (h1 i hi l h).ne']
  have h2 i (hi : i ∈ range k) : 0 < x + 1 / y i := by have := h0 i (mem_range.1 hi); /-> this : 0 < y i -/ positivity
  have e := congrArg (eval x) (eq_interpolate (f := nodal (range k) v - nodal (range k) r) inj
    ((degree_sub_lt_left (by simp) nodal_ne_zero (by rw [nodal_monic, nodal_monic])).trans_eq degree_nodal))
  --> e : eval x (nodal (range k) v - nodal (range k) r) = eval x ((interpolate (range k) v) fun i => eval (v i) (nodal (range k) v - nodal (range k) r))
  rw [eval_interpolate_not_at_node _ fun i hi e => (h2 i hi).ne' (by simp [e, v]), eval_sub, eval_nodal, eval_nodal] at e
  --> e : ∏ i ∈ range k, (x - v i) - ∏ i ∈ range k, (x - r i) = (∏ i ∈ range k, (x - v i)) * ∑ i ∈ range k, nodalWeight (range k) v i * (x - v i)⁻¹ * …
  simp +contextual only [eval_sub, eval_nodal_at_node] at e
  --> e : … = (∏ i ∈ range k, (x - v i)) * ∑ x_1 ∈ range k, nodalWeight (range k) v x_1 * (x - v x_1)⁻¹ * (0 - eval (v x_1) (nodal (range k) r))
  simp only [v, sub_neg_eq_add] at e
  --> e : ∏ x_1 ∈ range k, (x + 1 / y x_1) - ∏ i ∈ range k, (x - r i) = (∏ x_1 ∈ range k, (x + 1 / y x_1)) * ∑ x_1 ∈ range k, nodalWeight (range k) (fun i => -(1 / y i)) x_1 * (x + 1 / y x_1)⁻¹ * (0 - eval (-(1 / y x_1)) (nodal (range k) r))
  rw [one_sub_div (prod_pos h2).ne', e, mul_div_cancel_left₀ _ (prod_pos h2).ne']
  --> ⊢ … = ∑ x_1 ∈ range k, nodalWeight (range k) (fun i => -(1 / y i)) x_1 * (x + 1 / y x_1)⁻¹ * (0 - eval (-(1 / y x_1)) (nodal (range k) r))
  refine sum_congr rfl fun i hi => ?_
  --> i : ℕ;  hi : i ∈ range k
  --> ⊢ … = nodalWeight (range k) (fun i => -(1 / y i)) i * (x + 1 / y i)⁻¹ * (0 - eval (-(1 / y i)) (nodal (range k) r))
  have := h0 i (mem_range.1 hi)
  --> this : 0 < y i
  rw [residue, nodalWeight, prod_inv_distrib, eval_nodal, ← filter_ne', prod_filter]
  --> ⊢ ((-∏ l ∈ range k, (-(1 / y i) - r l)) / ∏ l ∈ range k, if l = i then 1 else 1 / y l - 1 / y i) * (y i / (1 + x * y i)) = (∏ a ∈ range k, if a ≠ i then -(1 / y i) - -(1 / y a) else 1)⁻¹ * (x + 1 / y i)⁻¹ * (0 - ∏ i_1 ∈ range k, (-(1 / y i) - r i_1))
  simp only [ite_not, neg_sub_neg]
  --> ⊢ … = (∏ x ∈ range k, if x = i then 1 else 1 / y x - 1 / y i)⁻¹ * (x + 1 / y i)⁻¹ * …
  generalize ∏ l ∈ range k, (if l = i then 1 else 1 / y l - 1 / y i) = a
  --> a : ℝ  ⊢ … / a * (y i / (1 + x * y i)) = a⁻¹ * (x + 1 / y i)⁻¹ * …
  field

end IS
end
end

section -- A.Result





/-! From the pressures of the models to the susceptibility. -/

open Finset
open IS (pr jT Weak expSum)
noncomputable section
namespace Numerics

variable {j u : ℕ} {h : ℝ} (F : Facts)

lemma fine_eq (i : ℕ) : fc2 (NM + i) = IS.fineC fd (fu + fd * i) ∧ fl2 (NM + i) = Real.exp (-Real.exp (-(fu + fd * i))) := by
  simp [fc2, fl2, IS.fineC]

lemma term_eq (r : ℕ → ℝ) (p i : ℕ) : taylor.term r p i = fc2 i / fl2 i * r i ^ p := by
  induction p <;> rw [taylor.term] <;> simp [*, pow_succ, mul_assoc]

lemma le_worst (h : j < u) : taylor j ≤ worst u := by induction h <;> rw [worst] <;> simp [*]

lemma roots_sign (u n : ℕ) {x : ℝ} (hu : u < 2) (h0 : 0 ≤ x) (h1 : x ≤ 5900) (hn : doubles u ≤ n) :
    0 ≤ ∏ l ∈ range n, (1 - root u l) * (x - root u l) := by
  obtain ⟨k, rfl⟩ := exists_add_of_le hn
  --> k : ℕ;  hn : doubles u ≤ doubles u + k
  --> ⊢ 0 ≤ ∏ l ∈ range (doubles u + k), (1 - root u l) * (x - root u l)
  rw [prod_range_add]
  --> ⊢ 0 ≤ (∏ x_1 ∈ range (doubles u), (1 - root u x_1) * (x - root u x_1)) * ∏ x_1 ∈ range k, (1 - root u (doubles u + x_1)) * (x - root u (doubles u + x_1))
  refine mul_nonneg ?_ (prod_nonneg fun l _ => by interval_cases u <;> simp [root, h0]; /-> l : ℕ;  x✝ : l ∈ range k;  hu : 1 < 2;  hn : doubles 1 ≤ doubles 1 + k  ⊢ 0 ≤ (1 - if l = 0 then 5900 else 0) * (x - if l = 0 then 5900 else 0) -/ split <;> linarith)
  --> ⊢ 0 ≤ ∏ x_1 ∈ range (doubles u), (1 - root u x_1) * (x - root u x_1)
  suffices ∀ m, m * 2 ≤ doubles u → 0 ≤ ∏ l ∈ range (m * 2), (1 - root u l) * (x - root u l) by rw [doubles] at this ⊢; /-> this : ∀ (m : ℕ), m * 2 ≤ (NJ - 1 - u) / 2 * 2 → 0 ≤ ∏ l ∈ range (m * 2), (1 - root u l) * (x - root u l)  ⊢ 0 ≤ ∏ x_1 ∈ range ((NJ - 1 - u) / 2 * 2), (1 - root u x_1) * (x - root u x_1) -/ exact this _ le_rfl
  intro m h
  --> m : ℕ;  h : m * 2 ≤ doubles u
  induction m with
  --> h : 0 * 2 ≤ doubles u  ⊢ 0 ≤ ∏ l ∈ range (0 * 2), (1 - root u l) * (x - root u l)
  | zero => simp
  | succ m ih =>
    --> ih : m * 2 ≤ doubles u → 0 ≤ ∏ l ∈ range (m * 2), (1 - root u l) * (x - root u l)
    --> h : (m + 1) * 2 ≤ doubles u  ⊢ 0 ≤ ∏ l ∈ range ((m + 1) * 2), (1 - root u l) * (x - root u l)
    rw [Nat.succ_mul, prod_range_succ, prod_range_succ, mul_assoc, show root u (m * 2 + 1) = root u (m * 2) by
      rw [root, root, if_pos (by omega), if_pos (by omega)]; /-> ⊢ num (2 * NM + (2 + u) * NJ + (m * 2 + 1) / 2) = num (2 * NM + (2 + u) * NJ + m * 2 / 2) -/ exact congrArg _ (by omega)]
    --> ⊢ 0 ≤ (∏ x_1 ∈ range (m * 2), (1 - root u x_1) * (x - root u x_1)) * ((1 - root u (m * 2)) * (x - root u (m * 2)) * ((1 - root u (m * 2)) * (x - root u (m * 2))))
    exact mul_nonneg (ih (by omega)) (mul_self_nonneg _)

include F

lemma couplings : Weak jT 0.9183 ∧ ∀ h ≥ 0, |pr jT h - pr (expSum NM (gg · ^ 2) lam) h| ≤ jerror := by
  obtain ⟨f0, f1, f2, f3, f4⟩ := F.fine
  --> f0 : 0 < fd;  f1 : fq ≤ 1 / 640;  f2 : mass NM MF ≤ 1 / 2;  f3 : weak NM MF ≤ 0.9183
  --> f4 : 2 * (mass NM MF + ferror - ∑ n ∈ range 30, excess (19 / 100 / ((↑n + 1) * √(↑n + 1)))) ≤ 0.9183
  have N := IS.fine_nodes f0 MF fu
  --> N : IS.Nodes MF (fun i => IS.fineC fd (fu + fd * ↑i)) fun i => Real.exp (-Real.exp (-(fu + fd * ↑i)))
  have W := weak_of N (fun i _ => fine_eq i) f3 (by norm_num)
  --> W : Weak (expSum MF (fun i => IS.fineC fd (fu + fd * ↑i)) fun i => Real.exp (-Real.exp (-(fu + fd * ↑i)))) 0.9183
  have N' : IS.Nodes NM (gg · ^ 2) lam := model_ok (j := 0) F le_rfl
  simp only [mass, fine_eq, excess] at f2 f4
  --> f2 : ∑ x ∈ range MF, IS.fineC fd (fu + fd * ↑x) / (1 - Real.exp (-Real.exp (-(fu + fd * ↑x)))) ≤ 1 / 2
  --> f4 : 2 * (∑ x ∈ range MF, IS.fineC fd (fu + fd * ↑x) / (1 - Real.exp (-Real.exp (-(fu + fd * ↑x)))) + ferror - ∑ x ∈ range 30, (19 / 100 / ((↑x + 1) * √(↑x + 1))) ^ 2 / (1 + 19 / 100 / ((↑x + 1) * √(↑x + 1)))) ≤ 0.9183
  have e := IS.fine_rule f0 fq.eq_1.ge f1 fu MF 100 (by simp) rfl N.hasSum_one f2
  --> e : ∀ (N : ℕ), ∑ n ∈ range N, |jT n - expSum MF (fun i => IS.fineC fd (fu + fd * ↑i)) (fun i => Real.exp (-Real.exp (-(fu + fd * ↑i)))) n| ≤ IS.fineErr fd fq fu MF 100
  rw [IS.fineErr, Nat.cast_ofNat, ← ferror] at e
  --> e : ∀ (N : ℕ), … ≤ ferror
  have a h hh := N'.abs_pr_sub (h := h) (ε := worst NI) N (weak_of N' (mode_eq le_rfl) (wk.eq_1 _ ▸ F.modes.2 NM (by simp)) (by norm_num)) W hh NI NP edge
    (by simp [edge]) (by norm_num [edge, NI]) fun i hi => ⟨by unfold edge; /-> h : ℝ;  hh : 0 ≤ h;  i : ℕ;  hi : i < NI  ⊢ 0 ≤ if i = 0 then 0 else 4.00001 / (Real.exp ((2e-2 + (↑(NI - i) / 1750) ^ 5) * ↑(NI - i)) + Real.exp (-(2e-2 + (↑(NI - i) / 1750) ^ 5) * ↑(NI - i))) ^ 2 -/ positivity,
      by simpa +contextual only [taylor, term_eq, fine_eq, mode_eq le_rfl, IS.poles] using le_worst hi⟩
  --> a : ∀ (h : ℝ), 0 ≤ h → |pr (expSum NM (fun x => gg x ^ 2) lam) h - pr (expSum MF (fun i => IS.fineC fd (fu + fd * ↑i)) fun i => Real.exp (-Real.exp (-(fu + fd * ↑i)))) h| ≤ |∑ i ∈ range NM, gg i ^ 2 / (1 - lam i) - ∑ i ∈ range MF, IS.fineC fd (fu + fd * ↑i) / (1 - Real.exp (-Real.exp (-(fu + fd * ↑i))))| + worst NI * (1 / (1 - 0.9183))
  replace N := N.hasSum_one
  --> N : HasSum (expSum MF … …) (∑ i ∈ range MF, IS.fineC fd (fu + fd * ↑i) / (1 - Real.exp (-Real.exp (-(fu + fd * ↑i)))))
  generalize expSum MF _ _ = d at *
  --> d : ℕ → ℝ;  W : Weak d 0.9183;  e : ∀ (N : ℕ), ∑ n ∈ range N, |jT n - d n| ≤ ferror
  --> a : ∀ (h : ℝ), 0 ≤ h → |… - pr d h| ≤ …
  --> N : HasSum d (∑ i ∈ range MF, IS.fineC fd (fu + fd * ↑i) / (1 - Real.exp (-Real.exp (-(fu + fd * ↑i)))))
  have s := (summable_of_sum_range_le (by simp) e).of_abs
  --> s : Summable fun i => jT i - d i
  replace e := Real.tsum_le_of_sum_range_le (by simp) e
  --> e : ∑' (n : ℕ), |jT n - d n| ≤ ferror
  have T : Weak jT 0.9183 := by
    refine .of_hasSum (fun n => by unfold jT Problem.coupling; positivity) ((N.add s.hasSum).congr_fun (by simp)) 30 (by norm_num) ?_
    --> ⊢ 2 * (∑ i ∈ range MF, IS.fineC fd (fu + fd * ↑i) / (1 - Real.exp (-Real.exp (-(fu + fd * ↑i)))) + ∑' (b : ℕ), (jT b - d b) - ∑ n ∈ range 30, jT n ^ 2 / (1 + jT n)) ≤ 0.9183
    grw [s.tsum_le_tsum (fun _ => le_abs_self _) s.abs, e]; /-> ⊢ 2 * (… + ferror - …) ≤ 0.9183 -/ exact f4
  refine ⟨T, fun h hh => ?_⟩
  --> h : ℝ;  hh : h ≥ 0
  grw [abs_sub_le _ (pr d h), T.abs_pr_sub W hh, e, abs_sub_comm, a h hh, add_comm]
  --> ⊢ |∑ i ∈ range NM, gg i ^ 2 / (1 - lam i) - ∑ i ∈ range MF, IS.fineC fd (fu + fd * ↑i) / (1 - Real.exp (-Real.exp (-(fu + fd * ↑i))))| + worst NI * (1 / (1 - 0.9183)) + ferror ≤ jerror
  simp +contextual only [jerror, mass, fine_eq, mode_eq le_rfl, le_rfl]

lemma pressure (hj : j < NJ) : |pr jT (field j) - middle j| ≤ radius j := by
  obtain ⟨a, _, -, b⟩ := tight_of F hj le_rfl (hardy F hj le_rfl)
  --> a : (model j).P NM (bias j) ≤ Real.log (claim j NM 0);  w✝ : ℝ
  --> b : ∀ (u : ℝ), Real.log (claim j NM 0) - width j NM + w✝ * u ≤ (model j).P NM (bias j + u)
  have c := (couplings F).2 _ (F.fields.2.1 j hj)
  --> c : |pr jT (field j) - pr (expSum NM (fun x => gg x ^ 2) lam) (field j)| ≤ jerror
  specialize b 0
  --> b : Real.log (claim j NM 0) - width j NM + w✝ * 0 ≤ (model j).P NM (bias j + 0)
  simp only [IS.Model.P, IS.Model.J, IS.Model.field, IS.Model.offset, IS.Model.xi, model, middle, radius, field, xi, add_zero, abs_le] at *
  --> a : pr (expSum NM (fun x => gg x ^ 2) lam) (bias j - ∑ i ∈ range NM, 2 * gg i * (moved j i * gg i / (1 - lam i))) + ∑ i ∈ range NM, moved j i * gg i * (moved j i * gg i / (1 - lam i)) ≤ Real.log (claim j NM 0)
  --> b : … ≤ pr (expSum NM (fun x => gg x ^ 2) lam) (bias j - ∑ i ∈ range NM, 2 * gg i * (moved j i * gg i / (1 - lam i))) + ∑ i ∈ range NM, moved j i * gg i * (moved j i * gg i / (1 - lam i))
  --> c : -jerror ≤ pr jT (bias j - ∑ x ∈ range NM, 2 * gg x * (moved j x * gg x / (1 - lam x))) - pr (expSum NM (fun x => gg x ^ 2) lam) (bias j - ∑ x ∈ range NM, 2 * gg x * (moved j x * gg x / (1 - lam x))) ∧ pr jT (bias j - ∑ x ∈ range NM, 2 * gg x * (moved j x * gg x / (1 - lam x))) - pr (expSum NM (fun x => gg x ^ 2) lam) (bias j - ∑ x ∈ range NM, 2 * gg x * (moved j x * gg x / (1 - lam x))) ≤ jerror
  --> ⊢ (long)
  constructor <;> linarith

theorem signed_le (hu : u < 2) : (2 * u - 1) * value ≤ bound u := by
  obtain ⟨f0, -, f1, f2⟩ := F.fields
  --> f0 : field 0 = 0;  f1 : ∀ i < NJ - 1, 0 < node i ∧ ∀ l < i, node l < node i
  --> f2 : ∀ u < 2, (2 * ↑u - 1) * ∏ l ∈ range (NJ - 1), (1 - root u l) < 0
  have n i : Real.sinh (field (i + 1)) ^ 2 = node i := by rw [node, Real.sinh_eq]
  have S : IS.Strip 0.9183 0.01306 0.24 1.0297 := by constructor <;> norm_num
  refine (IS.value_le (couplings F).1 S (by norm_num) (X := 5900) ?_ _ (range (NJ - 1)) (weight u) (fun i => field (i + 1)) fun x h0 h1 => ?_).trans ?_
  --> ⊢ 2 ≤ 5900 * (1 - Real.cos (2 * 1306e-5))
  · have := le_of_abs_le (@Real.cos_bound (2 * 0.01306) (by norm_num)); norm_num at this ⊢; /-> this : Real.cos (653 / 25000) ≤ 7497441727824635281 / 7500000000000000000  ⊢ 2 ≤ 5900 * (1 - Real.cos (653 / 25000)) -/ linarith
  --> x : ℝ;  h0 : 0 ≤ x;  h1 : x ≤ 5900
  --> ⊢ 2 * ↑u - 1 ≤ ∑ k ∈ range (NJ - 1), weight u k * (Real.sinh (field (k + 1)) ^ 2 / (1 + x * Real.sinh (field (k + 1)) ^ 2))
  · simp only [n, weight, ← IS.residue.eq_1, mul_assoc, ← mul_sum]
    --> ⊢ 2 * ↑u - 1 ≤ (2 * ↑u - 1) * ∑ i ∈ range (NJ - 1), IS.residue (NJ - 1) node (root u) i * (node i / (1 + x * node i))
    rw [IS.partial_fractions _ (f1 · · |>.1) (f1 · · |>.2) h0, mul_one_sub, le_sub_self_iff, ← mul_div_assoc]
    --> ⊢ ((2 * ↑u - 1) * ∏ l ∈ range (NJ - 1), (x - root u l)) / ∏ l ∈ range (NJ - 1), (x + 1 / node l) ≤ 0
    refine div_nonpos_of_nonpos_of_nonneg ?_ (prod_nonneg fun l h => by have := (f1 l (mem_range.1 h)).1; /-> l : ℕ;  h : l ∈ range (NJ - 1);  this : 0 < node l  ⊢ 0 ≤ x + 1 / node l -/ positivity)
    --> ⊢ (2 * ↑u - 1) * ∏ l ∈ range (NJ - 1), (x - root u l) ≤ 0
    have a := roots_sign u (NJ - 1) hu h0 h1 (by unfold doubles; /-> ⊢ (NJ - 1 - u) / 2 * 2 ≤ NJ - 1 -/ omega)
    --> a : 0 ≤ ∏ l ∈ range (NJ - 1), (1 - root u l) * (x - root u l)
    rw [prod_mul_distrib] at a; specialize f2 u hu
    --> f2 : (2 * ↑u - 1) * ∏ l ∈ range (NJ - 1), (1 - root u l) < 0
    --> a : 0 ≤ (∏ x ∈ range (NJ - 1), (1 - root u x)) * ∏ x_1 ∈ range (NJ - 1), (x - root u x_1)
    interval_cases u <;> push_cast at f2 ⊢ <;> nlinarith only [a, f2]
  --> ⊢ ∑ k ∈ range (NJ - 1), weight u k * (2 * (pr jT (field (k + 1)) - pr jT 0)) ≤ bound u
  grw [bound, ← pressure F F.sites.2.1, ← abs_mul, ← neg_le_abs (_ * _), sum_mul, ← sub_eq_add_neg, ← sum_sub_distrib, mul_sum]
  --> ⊢ … ≤ ∑ i ∈ range (NJ - 1), 2 * (weight u i * (middle (i + 1) - middle 0) + |weight u i| * radius (i + 1) - weight u i * (pr jT (field 0) - middle 0))
  refine le_below fun i hi => ?_
  --> i : ℕ;  hi : i < NJ - 1  ⊢ weight u i * (2 * (pr jT (field (i + 1)) - pr jT 0)) ≤ …
  grw [← pressure F (by omega), ← abs_mul, ← le_abs_self, f0]; /-> ⊢ … ≤ 2 * (… + weight u i * (pr jT (field (i + 1)) - middle (i + 1)) - weight u i * (pr jT 0 - middle 0)) -/ linarith

theorem le_upper (e : bound 1 ≤ h) : Upper h := by have := signed_le F one_lt_two; norm_num at this; /-> this : value ≤ bound 1 -/ exact this.trans e
theorem lower_le (e : h ≤ -bound 0) : Lower h := by have := signed_le F two_pos; norm_num at this; /-> this : -value ≤ bound 0 -/ exact e.trans (neg_le.1 this)

end Numerics
end
end
theorem main : Facts → Lower (8.022749711574140401463996039475142739232200455) := fun F => Numerics.lower_le F F.result.1
```

## Numerical facts for the upper bound

The proof assumes some finite numerical facts, as the proposition `Facts`, with their definitions in the namespace `Numerics`. They were checked in ball arithmetic by a generated program, which isn't shown.

## Proof for the upper bound

What is the same as in the lower bound's proof, or nearly so, is left out.

```lean
-- Left out here: 536 repetitive declarations (caps, zero, xa, …, lower_le).
theorem main : Facts → Upper (8.022749711574140401463996039478679018652811416) := fun F => Numerics.le_upper F F.result.2
```
